# BeH₂⁺: compton profile: bounds proved in Lean

## Problem

I want rigorous lower and upper bounds on the Fourier transform of the Compton profile in the ground state of the cluster BeH₂⁺ in a distorted geometry. That is the mean of Σ cos(pᵢ · s), where pᵢ is electron i's momentum in atomic units and s = (0, 1.5, 0) bohr. The Hamiltonian is the nonrelativistic Coulomb one, with fixed point nuclei, whose positions the Lean file below gives in bohr. If the lowest level is degenerate, I want the least value over its real wave functions.

## Result

The exact value is between 2.027345 and 2.515156. The bounds differ by 19% of the upper one.

## The claim in Lean 4

```lean
import Mathlib

open MeasureTheory

abbrev Space := EuclideanSpace ℝ (Fin 3)

/-- `N` quantum particles: their masses, their potential energy, and a condition on their wave function. -/
structure Particles (N : ℕ) where
  mass : Fin N → ℝ
  potential : (Fin N → Space) → ℝ
  Allowed : ((Fin N → Space) → ℝ) → Prop

def Particles.IsState {N : ℕ} (S : Particles N) (ψ : (Fin N → Space) → ℝ) : Prop :=
  ContDiff ℝ (⊤ : ℕ∞) ψ ∧ HasCompactSupport ψ ∧ S.Allowed ψ ∧ ∫ x, ψ x ^ 2 = 1

noncomputable def kinetic {N : ℕ} (mass : Fin N → ℝ) (ψ : (Fin N → Space) → ℝ)
    (x : Fin N → Space) : ℝ :=
  ∑ i, ∑ k, fderiv ℝ ψ x (Pi.single i (EuclideanSpace.single k 1)) ^ 2 / (2 * mass i)

noncomputable def Particles.energy {N : ℕ} (S : Particles N) (ψ : (Fin N → Space) → ℝ) : ℝ :=
  ∫ x, (kinetic S.mass ψ x + S.potential x * ψ x ^ 2)

noncomputable def Particles.groundEnergy {N : ℕ} (S : Particles N) : ℝ :=
  sInf (S.energy '' {ψ | S.IsState ψ})

/-- The Pauli principle for electrons, of which the first `up` have spin up and the rest spin down. -/
def Pauli {N : ℕ} (up : ℕ) (ψ : (Fin N → Space) → ℝ) : Prop :=
  ∀ i j : Fin N, i ≠ j → (i.val < up ↔ j.val < up) → ∀ x, ψ (x ∘ Equiv.swap i j) = -ψ x

/-- The Coulomb energy of electrons at `x`, among nuclei given as (charge, position). -/
noncomputable def coulomb {N : ℕ} (nuclei : List (ℝ × Space)) (x : Fin N → Space) : ℝ :=
  ∑ i, ((∑ j ∈ Finset.Iio i, 1 / ‖x i - x j‖) - (nuclei.map fun n => n.1 / ‖x i - n.2‖).sum)

/-- The Coulomb repulsion of the nuclei, with each pair counted once. -/
noncomputable def nuclearRepulsion : List (ℝ × Space) → ℝ
  | [] => 0
  | n :: rest => (rest.map fun m => n.1 * m.1 / ‖n.2 - m.2‖).sum + nuclearRepulsion rest

/-- `N` electrons, `up` of them with spin up, among fixed nuclei. -/
noncomputable def molecule (N up : ℕ) (nuclei : List (ℝ × Space)) : Particles N where
  mass _ := 1
  potential x := coulomb nuclei x + nuclearRepulsion nuclei
  Allowed := Pauli up

/-- The same particles, with a further condition on their wave function. -/
def Particles.restrict {N : ℕ} (S : Particles N) (P : ((Fin N → Space) → ℝ) → Prop) : Particles N :=
  { S with Allowed := fun ψ => S.Allowed ψ ∧ P ψ }

/-- The same particles, with `V` added to their potential energy. -/
def Particles.perturb {N : ℕ} (S : Particles N) (V : (Fin N → Space) → ℝ) : Particles N :=
  { S with potential := fun x => S.potential x + V x }

/-- The energy levels, by the min-max principle. They are counted from 0, with multiplicity. -/
noncomputable def Particles.level {N : ℕ} (S : Particles N) (k : ℕ) : ℝ :=
  sInf {E | ∃ ψ : Fin (k + 1) → (Fin N → Space) → ℝ, ∀ c : Fin (k + 1) → ℝ, ∑ a, c a ^ 2 = 1 →
    S.IsState (∑ a, c a • ψ a) ∧ S.energy (∑ a, c a • ψ a) ≤ E}

noncomputable def mean {N : ℕ} (f ψ : (Fin N → Space) → ℝ) : ℝ :=
  ∫ x, f x * ψ x ^ 2

/-- The value of `A` in the ground state, or its least value if there are several: the lower limit of
`A ψ` as the energy of `ψ` tends to the lowest. -/
noncomputable def Particles.groundValue {N : ℕ} (S : Particles N) (A : ((Fin N → Space) → ℝ) → ℝ) : ℝ :=
  sSup {a | ∃ ε > 0, ∀ ψ, S.IsState ψ → S.energy ψ ≤ S.groundEnergy + ε → a ≤ A ψ}

/-- The overlap of `ψ` with itself when one electron is moved by `s`, summed over the electrons. -/
noncomputable def autocorrelation {N : ℕ} (s : Space) (ψ : (Fin N → Space) → ℝ) : ℝ :=
  ∑ i, ∫ x, ψ x * ψ (Function.update x i (x i + s))

noncomputable def nuclei : List (ℝ × Space) :=
  [(4, !₂[-1.017, -0.018, 0]), (1, !₂[1.865, 0.666, 0]), (1, !₂[2.204, -0.596, 0])]

noncomputable def quantity : ℝ :=
  (molecule 5 3 nuclei).groundValue (autocorrelation !₂[0, 1.5, 0])

def Claim (bound : ℝ) : Prop :=
  bound ≤ quantity
```

## Numerical facts

These assertions were checked in ball arithmetic. The proof assumes them, as the proposition `Facts` about exact real numbers, with their definitions in the namespace `Numerics`. A body of `...` stands for an array in the certificate.

```python
bits = 100
zPI = pi
def dM() -> Nat: ...
def dP() -> Nat: ...
def dN() -> Nat: ...
def dG() -> Nat: ...
def dK() -> Nat: ...
def dL() -> Nat: ...
def dQ() -> Nat: ...
def dE() -> Nat: ...
zM = dM()
zP = dP()
zN = dN()
zng = dL()
zPP = zP * (zP + 1) // 2
assert 8 <= zM and zM <= zN and zP <= zN
def zig(n: Nat) -> Real:
    return real(n // 2) if n % 2 == 0 else -real(n // 2 + 1)
def zp32(x: Real) -> Real:
    return x * sqrt(x)
def zkg(t: Real, s: Real, d: Real) -> Real:
    v1 = 1 + t * s
    return exp(-(t * d / v1)) / zp32(v1)
zSP = sqrt(pi) / 2
def zbz(x: Real) -> Real:
    v2 = sqrt(x)
    return boys(0,x) if x < 0.001 else zSP * erf(v2) / v2
def zcou(s: Real, d: Real) -> Real:
    return 2 / sqrt(zPI * s) * zbz(d / s)
def zrad(s: Real, d: Real) -> Real:
    return (d + s / 2) * zcou(s,d) + exp(-(d / s)) * sqrt(s / zPI)
def zE1(a: Real, x: Real) -> Real:
    return zSP * erf(sqrt(a) * x) / sqrt(a)
def zE2(a: Real, x: Real) -> Real:
    return x * zE1(a,x) + exp(-a * x**2) / (2 * a)
def zov(gk: Real, ga: Real, gx: Real, gy: Real, gz: Real, hk: Real, ha: Real, hx: Real, hy: Real, hz: Real) -> Real:
    return ((gk * hk * exp(-(ga * ha / (ga + ha) * ((gx - hx)**2 + (gy - hy)**2 + (gz - hz)**2)))) * zp32(zPI / (ga + ha)))
@table(3)
def znuk(n: Nat) -> Real:
    return real(4) if n == 0 else real(1)
@table(3)
def znua(n: Nat) -> Real:
    return 0
@table(3)
def znux(n: Nat) -> Real:
    return -1.017 if n == 0 else 1.865 if n == 1 else 2.204
@table(3)
def znuy(n: Nat) -> Real:
    return -0.018 if n == 0 else 0.666 if n == 1 else -0.596
@table(3)
def znuz(n: Nat) -> Real:
    return 0

# The upper bound on the energy, from correlated Gaussians.
def zeA0(k: Nat, i: Nat, j: Nat) -> Real: ...
def zeb(k: Nat, d: Nat, i: Nat) -> Real: ...
def zec0(k: Nat) -> Real: ...
def zec1(k: Nat) -> Real: ...
def zEu() -> Real: ...
@table(dE())
def zec(k: Nat) -> Real:
    return zec0(k) * exp(-zec1(k))
def zeA(k: Nat, i: Nat, j: Nat) -> Real:
    return zeA0(k,max(i,j),min(i,j))
def zpm(p: Nat, i: Nat) -> Nat:
    return (p + (1 + p // 3 % 2) * i) % 3 if i < 3 else i if p < 6 else 7 - i
def zel(m: Nat, l: Nat, t: Nat) -> Real:
    @table(5,5)
    def A(i: Nat, j: Nat) -> Real: return zeA(m,i,j)
    @table(5,5)
    def B(i: Nat, j: Nat) -> Real: return zeA(l,zpm(t,i),zpm(t,j))
    @table(5,5)
    def C(i: Nat, j: Nat) -> Real: return A(i,j) + B(i,j)
    def det4(a: Nat, b: Nat, c: Nat, d: Nat, p: Nat, q: Nat, r: Nat, s: Nat) -> Real: return (C(a,p) * C(b,q) - C(a,q) * C(b,p)) * (C(c,r) * C(d,s) - C(c,s) * C(d,r)) - (C(a,p) * C(b,r) - C(a,r) * C(b,p)) * (C(c,q) * C(d,s) - C(c,s) * C(d,q)) + (C(a,p) * C(b,s) - C(a,s) * C(b,p)) * (C(c,q) * C(d,r) - C(c,r) * C(d,q)) + (C(a,q) * C(b,r) - C(a,r) * C(b,q)) * (C(c,p) * C(d,s) - C(c,s) * C(d,p)) - (C(a,q) * C(b,s) - C(a,s) * C(b,q)) * (C(c,p) * C(d,r) - C(c,r) * C(d,p)) + (C(a,r) * C(b,s) - C(a,s) * C(b,r)) * (C(c,p) * C(d,q) - C(c,q) * C(d,p))
    @table(5,5)
    def cof(i: Nat, j: Nat) -> Real: return det4((i+1)%5,(i+2)%5,(i+3)%5,(i+4)%5,(j+1)%5,(j+2)%5,(j+3)%5,(j+4)%5) if j <= i else 0
    det = sum(C(4,j) * cof(4,j) for j in range(5))
    @table(5,5)
    def I(i: Nat, j: Nat) -> Real: return cof(max(i,j),min(i,j)) / det
    @table(3,5)
    def mu(d: Nat, i: Nat) -> Real: return sum(I(i,j) * (zeb(m,d,j) + zeb(l,d,zpm(t,j))) for j in range(5))
    return exp(sum(mu(d,i) * (zeb(m,d,i) + zeb(l,d,zpm(t,i))) for d in range(3) for i in range(5))) / zp32(det) * (sum(3 * sum(A(i,j) * sum(I(j,k) * B(i,k) for k in range(5)) for j in range(5)) + 2 * sum((sum(A(i,j) * mu(d,j) for j in range(5)) - zeb(m,d,i)) * (sum(B(i,j) * mu(d,j) for j in range(5)) - zeb(l,d,zpm(t,i))) for d in range(3)) - sum(znuk(n) * zcou(I(i,i),(mu(0,i) - znux(n))**2 + (mu(1,i) - znuy(n))**2 + mu(2,i)**2) for n in range(3)) + sum(zcou(I(j,j) - I(j,i) - (I(i,j) - I(i,i)),sum((mu(d,j) - mu(d,i))**2 for d in range(3))) for j in range(i)) for i in range(5)) - zEu())
def zeH(k: Nat, l: Nat) -> Real:
    return zec(k) * zec(l) * sum((real(1) if (p // 3 + p // 6) % 2 == 0 else -1) * zel(k,l,p) for p in range(12))
@table(dE())
def zeR(k: Nat) -> Real:
    return zeH(k,k) + 2 * sum(zeH(k,l) for l in range(k))
assert all(psd(5,lambda i,j: zeA(k,i,j) - (0.0001 if i == j else 0)) for k in range(dE()))
assert show(sum(zeR(k) for k in range(dE()))) < 0 and zEu() < -9

# Parameters. The side s is 0 for the lower bound and 1 for the upper bound.
def zlam(s: Nat) -> Real: ...
def zlO(s: Nat) -> Real: ...
def zeps(s: Nat) -> Real: ...
def zkU(s: Nat) -> Real: ...
def zeta(s: Nat) -> Real: ...
def ztT() -> Real: ...
def ztU() -> Real: ...
def zcL() -> Real: ...
def zk2() -> Real: ...
def zaH() -> Real: ...
def zq() -> Real: ...
def zk0() -> Real: ...
def zc1() -> Real: ...
def ztg() -> Real: ...
def zah() -> Real: ...
def zG0(m: Nat) -> Real: ...
def zGw(m: Nat, j: Nat) -> Real: ...
def zGt(m: Nat, j: Nat) -> Real: ...
def zkc(k: Nat, l: Nat) -> Real: ...
def zkt(k: Nat, l: Nat) -> Real: ...
def zGn(m: Nat) -> Nat: ...
def zkn(k: Nat) -> Nat: ...
def dR(k: Nat) -> Nat: ...
assert 0 < ztT() and 0 < ztU() and 0 < zcL() and 0 < zaH() and 0 < zk0() and 0 < ztg() and 0 < zah() and 0 < zk2()
assert all(0 < zG0(m) and all(0 <= zGw(m,j) and 0 < zGt(min(m,3),j) for j in range(zGn(min(m,3)))) for m in range(7))
@table(7,zGn(0))
def zGc(m: Nat, j: Nat) -> Real:
    return zGw(m,j) * zp32(zPI / zGt(min(m,3),j))
def zGv(m: Nat, x: Real) -> Real:
    return zG0(m) + sum(zGc(m,j) * exp(-(x / (4 * zGt(min(m,3),j)))) for j in range(zGn(min(m,3))))
def zGd(m: Nat, x: Real) -> Real:
    return sum(zGc(m,j) * exp(-(x / (4 * zGt(min(m,3),j)))) / (4 * zGt(min(m,3),j)) for j in range(zGn(min(m,3))))
def zgg(m: Nat, gk: Real, ga: Real, gx: Real, gy: Real, gz: Real, hk: Real, ha: Real, hx: Real, hy: Real, hz: Real) -> Real:
    v3 = 1 / ga + 1 / ha
    v4 = ((gx - hx)**2 + (gy - hy)**2 + (gz - hz)**2)
    return zG0(m) * zov(gk,ga,gx,gy,gz,hk,ha,hx,hy,hz) + (gk * zp32(zPI / ga)) * (hk * zp32(zPI / ha)) * sum(zGw(m,j) * zkg(zGt(min(m,3),j),v3,v4) for j in range(zGn(min(m,3))))

# Inequalities between Fourier multipliers.
@table(dR(0) + 1)
def zx(i: Nat) -> Real:
    return exp(i / 4000) - 1
@table(dR(1) + 1)
def zy(i: Nat) -> Real:
    return exp(i / 40000) - 1
assert all(1 <= (zGv(0,zx(i)) - zGd(0,zx(i)) * (zx(i + e) - zx(i))) * (zx(i + e) / 2 + zk2()) for i in range(dR(0)) for e in range(2))
assert 1 / zG0(0) <= zx(dR(0)) / 2
def zgm(s: Nat, m: Nat) -> Nat:
    return 3 + (2 * s + m)
def zma(s: Nat) -> Real:
    return 1 - ztT() - zeta(s) - 12 * (1 + ztU()) * zaH()
def zmk(s: Nat) -> Real:
    return -zeps(s) - zcL() - ztT() * zk2() - zkU(s)
assert all(0 <= zma(s) and 1 / zG0(1 + s) + 1 / zG0(zgm(s,0)) + 1 / zG0(zgm(s,1)) <= zma(s) * (zy(dR(1))**2 / 2) - abs(zlam(s)) + zmk(s) and all(1 / zGv(1 + s,zy(i + 1)**2) + 1 / zGv(zgm(s,0),zy(i + 1)**2) + 1 / zGv(zgm(s,1),zy(i + 1)**2) <= zma(s) * (zy(i)**2 / 2) + min(zlam(s),zlam(s) * cos(min(1.5 * zy(i + 1),pi))) + zmk(s) for i in range(dR(1))) for s in range(2))

# Inequalities between functions of the distance between two electrons.
assert all(0 <= zkt(k,l) for k in range(4) for l in range(zkn(k)))
assert zkn(3) == 3 and all(0 < zkt(3,l) and 0 <= zkc(3,l) for l in range(3))
@table(dR(2) + 2)
def zr(i: Nat) -> Real:
    return (exp(i / 100000) - 1) / 500
@table(4,dR(2) + 1)
def zkv(k: Nat, i: Nat) -> Real:
    return sum(zkc(k,l) * exp(-zkt(k,l) * zr(i)**2) for l in range(zkn(k)))
@table(4,dR(2) + 1)
def zka(k: Nat, i: Nat) -> Real:
    return sum((0 if zkt(k,l) == 0 else abs(zkc(k,l))) * exp(-zkt(k,l) * zr(i)**2) for l in range(zkn(k)))
def zke(k: Nat, i: Nat) -> Real:
    return zka(k,i) - (zka(k,i + 1) if i < dR(2) else 0)
@table(dR(2) + 1)
def zb(i: Nat) -> Real:
    return zkv(3,i) + zke(3,i) - zq() + (abs(zkv(3,i) - zc1()) + zke(3,i))**2 / zk0()
@table(dR(2) + 1)
def zs(i: Nat) -> Real:
    return (1 / zr(i + 1) if i < dR(2) else 0) - zb(i)
def ze0(i: Nat) -> Real:
    return zkv(0,i) - zke(0,i) - 1 / zs(i)
assert all(0 < zs(i) and 0 < ze0(i) and (abs(zkv(1,i) - zb(i) / zs(i)) + zke(1,i))**2 <= ze0(i) * (zkv(2,i) - zke(2,i) - zb(i)**2 / zs(i) - zb(i)) for i in range(dR(2) + 1))
def zw0() -> Real:
    return sum(zkc(3,l) for l in range(zkn(3)))
def ztau() -> Real:
    return 1 + 1 / ztg()
def zkk() -> Real:
    return ztau() * zq() + zk0() + zw0() - 2 * zc1()
assert 0 <= zkk()

# One-electron integrals.
def zgk(a: Nat) -> Real: ...
def zga(a: Nat) -> Real: ...
def zgx(a: Nat) -> Real: ...
def zgy(a: Nat) -> Real: ...
def zgz(a: Nat) -> Real: ...
def zok(k: Nat, l: Nat) -> Real: ...
def zoa(k: Nat, l: Nat) -> Real: ...
def zox(k: Nat, l: Nat) -> Real: ...
def zoy(k: Nat, l: Nat) -> Real: ...
def zoz(k: Nat, l: Nat) -> Real: ...
assert all(0 < zga(a) for a in range(zN))
assert all(0 < zoa(k,l) and 0 <= zok(0,l) for k in range(4) for l in range(6))
@table(zN,zN)
def zPGk(a: Nat, b: Nat) -> Real:
    return (zgk(a) * zgk(b) * exp(-(zga(a) * zga(b) / (zga(a) + zga(b)) * ((zgx(a) - zgx(b))**2 + (zgy(a) - zgy(b))**2 + (zgz(a) - zgz(b))**2))))
@table(zN,zN)
def zPGa(a: Nat, b: Nat) -> Real:
    return (zga(a) + zga(b))
@table(zN,zN)
def zPGx(a: Nat, b: Nat) -> Real:
    return ((zga(a) * zgx(a) + zga(b) * zgx(b)) / (zga(a) + zga(b)))
@table(zN,zN)
def zPGy(a: Nat, b: Nat) -> Real:
    return ((zga(a) * zgy(a) + zga(b) * zgy(b)) / (zga(a) + zga(b)))
@table(zN,zN)
def zPGz(a: Nat, b: Nat) -> Real:
    return ((zga(a) * zgz(a) + zga(b) * zgz(b)) / (zga(a) + zga(b)))
@table(zN,zN)
def zS(a: Nat, b: Nat) -> Real:
    return zov(zgk(a),zga(a),zgx(a),zgy(a),zgz(a),zgk(b),zga(b),zgx(b),zgy(b),zgz(b))
@table(zN,zN)
def zT(a: Nat, b: Nat) -> Real:
    return zS(a,b) * (zga(a) * zga(b) / (zga(a) + zga(b))) * (3 - 2 * (zga(a) * zga(b) / (zga(a) + zga(b))) * ((zgx(a) - zgx(b))**2 + (zgy(a) - zgy(b))**2 + (zgz(a) - zgz(b))**2))
@table(3,zN,zN)
def zU(n: Nat, a: Nat, b: Nat) -> Real:
    return (zPGk(a,b) * zp32(zPI / zPGa(a,b))) * zcou(1 / zPGa(a,b),((zPGx(a,b) - znux(n))**2 + (zPGy(a,b) - znuy(n))**2 + (zPGz(a,b) - znuz(n))**2))
@table(3,zN,zN)
def zR(n: Nat, a: Nat, b: Nat) -> Real:
    return (zPGk(a,b) * zp32(zPI / zPGa(a,b))) * zrad(1 / zPGa(a,b),((zPGx(a,b) - znux(n))**2 + (zPGy(a,b) - znuy(n))**2 + (zPGz(a,b) - znuz(n))**2))
@table(zN,zN)
def zA(a: Nat, b: Nat) -> Real:
    return 1 / 2 * (zov(zgk(a),zga(a),zgx(a),zgy(a),zgz(a),zgk(b),zga(b),zgx(b),(zgy(b) + -1.5),zgz(b)) + zov(zgk(a),zga(a),zgx(a),zgy(a),zgz(a),zgk(b),zga(b),zgx(b),(zgy(b) + 1.5),zgz(b)))
@table(7,zN,zN)
def zG(m: Nat, a: Nat, b: Nat) -> Real:
    return zgg(m,zgk(a),zga(a),zgx(a),zgy(a),zgz(a),zgk(b),zga(b),zgx(b),zgy(b),zgz(b))
@table(zN,zN)
def zGL(a: Nat, b: Nat) -> Real:
    return 1 / 2 * (zgg(0,zgk(a),zga(a),zgx(a),zgy(a),zgz(a),zgk(b),zga(b),zgx(b),(zgy(b) + -1.5),zgz(b)) + zgg(0,zgk(a),zga(a),zgx(a),zgy(a),zgz(a),zgk(b),zga(b),zgx(b),(zgy(b) + 1.5),zgz(b)))
@table(zN,zN)
def zGLL(a: Nat, b: Nat) -> Real:
    return 1 / 2 * (1 / 2 * (zgg(0,zgk(a),zga(a),zgx(a),(zgy(a) + -1.5),zgz(a),zgk(b),zga(b),zgx(b),(zgy(b) + -1.5),zgz(b)) + zgg(0,zgk(a),zga(a),zgx(a),(zgy(a) + -1.5),zgz(a),zgk(b),zga(b),zgx(b),(zgy(b) + 1.5),zgz(b))) + 1 / 2 * (zgg(0,zgk(a),zga(a),zgx(a),(zgy(a) + 1.5),zgz(a),zgk(b),zga(b),zgx(b),(zgy(b) + -1.5),zgz(b)) + zgg(0,zgk(a),zga(a),zgx(a),(zgy(a) + 1.5),zgz(a),zgk(b),zga(b),zgx(b),(zgy(b) + 1.5),zgz(b))))
@table(3)
def zom(m: Nat) -> Real:
    return zkc(3,m) / zp32(zPI / (2 * zkt(3,m) + 2 * zkt(3,m)))
@table(4,6)
def zPhk(k: Nat, l: Nat) -> Real:
    return (zok(k,l) * zp32(zPI / (zoa(k,l) + (2 * zkt(3,l // 2)))))
@table(4,6)
def zPha(k: Nat, l: Nat) -> Real:
    return (zoa(k,l) * (2 * zkt(3,l // 2)) / (zoa(k,l) + (2 * zkt(3,l // 2))))
@table(4,6)
def zPhx(k: Nat, l: Nat) -> Real:
    return zox(k,l)
@table(4,6)
def zPhy(k: Nat, l: Nat) -> Real:
    return zoy(k,l)
@table(4,6)
def zPhz(k: Nat, l: Nat) -> Real:
    return zoz(k,l)
@table(4,6,4,6)
def zPQk(k: Nat, l: Nat, m: Nat, n: Nat) -> Real:
    return (zPhk(k,l) * zPhk(m,n) * exp(-(zPha(k,l) * zPha(m,n) / (zPha(k,l) + zPha(m,n)) * ((zPhx(k,l) - zPhx(m,n))**2 + (zPhy(k,l) - zPhy(m,n))**2 + (zPhz(k,l) - zPhz(m,n))**2))))
@table(4,6,4,6)
def zPQa(k: Nat, l: Nat, m: Nat, n: Nat) -> Real:
    return (zPha(k,l) + zPha(m,n))
@table(4,6,4,6)
def zPQx(k: Nat, l: Nat, m: Nat, n: Nat) -> Real:
    return ((zPha(k,l) * zPhx(k,l) + zPha(m,n) * zPhx(m,n)) / (zPha(k,l) + zPha(m,n)))
@table(4,6,4,6)
def zPQy(k: Nat, l: Nat, m: Nat, n: Nat) -> Real:
    return ((zPha(k,l) * zPhy(k,l) + zPha(m,n) * zPhy(m,n)) / (zPha(k,l) + zPha(m,n)))
@table(4,6,4,6)
def zPQz(k: Nat, l: Nat, m: Nat, n: Nat) -> Real:
    return ((zPha(k,l) * zPhz(k,l) + zPha(m,n) * zPhz(m,n)) / (zPha(k,l) + zPha(m,n)))
@table(4,zN,zN)
def zF(k: Nat, a: Nat, b: Nat) -> Real:
    return sum(zom(l // 2) * zov(zPGk(a,b),zPGa(a,b),zPGx(a,b),zPGy(a,b),zPGz(a,b),zPhk(k,l),zPha(k,l),zPhx(k,l),zPhy(k,l),zPhz(k,l)) for l in range(6))
@table(4,4,zN,zN)
def zFF0(k: Nat, m: Nat, a: Nat, b: Nat) -> Real:
    return sum(zom(l // 2) * sum(zom(n // 2) * zov(zPGk(a,b),zPGa(a,b),zPGx(a,b),zPGy(a,b),zPGz(a,b),zPQk(k,l,m,n),zPQa(k,l,m,n),zPQx(k,l,m,n),zPQy(k,l,m,n),zPQz(k,l,m,n)) for n in range(6)) for l in range(6)) if b <= a and m <= k else 0
@table(4,4,zN,zN)
def zFF(k: Nat, m: Nat, a: Nat, b: Nat) -> Real:
    return zFF0(max(k,m),min(k,m),max(a,b),min(a,b))
@table(4,4)
def zNk(k: Nat, l: Nat) -> Real:
    return sum(zom(m) * sum(zov(zok(k,2 * m + i),zoa(k,2 * m + i),zox(k,2 * m + i),zoy(k,2 * m + i),zoz(k,2 * m + i),zok(l,2 * m + j),zoa(l,2 * m + j),zox(l,2 * m + j),zoy(l,2 * m + j),zoz(l,2 * m + j)) for j in range(2) for i in range(2)) for m in range(3))

# Orthonormal orbitals.
def zC0(a: Nat, i: Nat) -> Real: ...
def zOd(a: Nat, b: Nat) -> Real: ...
def zJd(s: Nat, k: Nat, a: Nat, b: Nat) -> Real: ...
def zh(s: Nat, a: Nat, b: Nat) -> Real: ...
def zwS(s: Nat, m: Nat, i: Nat) -> Real: ...
def zDr(s: Nat, k: Nat, i: Nat) -> Real: ...
def zDc(s: Nat, j: Nat) -> Real: ...
def zBd(s: Nat, j: Nat, i: Nat) -> Real: ...
def zn1(s: Nat) -> Nat: ...
def dRep(a: Nat) -> Nat: ...
def dPar(s: Nat, i: Nat) -> Nat: ...
@table(zP,zM)
def zSC(a: Nat, j: Nat) -> Real:
    return sum(zS(a,b) * zC0(b,j) for b in range(zP))
@table(zM,zM)
def zS0(i: Nat, j: Nat) -> Real:
    return sum(zC0(a,i) * zSC(a,j) for a in range(zP))
@table(zM,zM)
def zGS(i: Nat, k: Nat) -> Real:
    return (real(1) if k == i else 0) - sum(sum(zS0(i,l) * zGS(j,l) for l in range(zM)) / sum(zS0(j,l) * zGS(j,l) for l in range(zM)) * zGS(j,k) for j in range(i))
@table(zM)
def znr(i: Nat) -> Real:
    return sum(zS0(i,l) * zGS(i,l) for l in range(zM))
assert all(0 < znr(i) for i in range(zM))
@table(zP,zM)
def zC(a: Nat, i: Nat) -> Real:
    return 1 / sqrt(znr(i)) * sum(zC0(a,k) * zGS(i,k) for k in range(zM))
@table(zM,zM)
def zO1(a: Nat, b: Nat) -> Real:
    return zOd(a,b) - zOd(b,a) if a < 8 and b < 8 else 0
@table(2,zM,zM)
def zO(s: Nat, a: Nat, b: Nat) -> Real:
    return zlO(s) * zO1(a,b)
@table(2,3,zM,zM)
def zJ(s: Nat, k: Nat, a: Nat, b: Nat) -> Real:
    return zJd(s,k,a,b) - zJd(s,k,b,a)

# The one-electron inequality.
def zCdB(t: Nat, s: Nat, a: Nat, i: Nat) -> Nat: ...
def zCd(s: Nat, a: Nat, i: Nat) -> Real:
    return zig(sum(zCdB(t,s,a,i) * 256**t for t in range(6))) / 2**33
@table(2,zN,zN)
def zCe(s: Nat, a: Nat, i: Nat) -> Real:
    return (zC(a,i) if a < zP else 0) if i < zM else zCd(s,dRep(a),i) * (-1 if dRep(a) != a and dPar(s,i) == 1 else 1)
def zDB(t: Nat, s: Nat, k: Nat, i: Nat, j: Nat) -> Nat: ...
@table(2,6,zN,zN)
def zD(s: Nat, k: Nat, i: Nat, j: Nat) -> Real:
    return zig(sum(zDB(t,s,k,i,j) * 256**t for t in range(4))) * zDr(s,k,i) * zDc(s,j)
@table(2,6,zN,zN)
def zY(s: Nat, k: Nat, a: Nat, j: Nat) -> Real:
    return sum(zCe(s,a,i) * zD(s,k,i,j) for i in range(zN))
@table(2,zN,zM)
def zPO(s: Nat, a: Nat, j: Nat) -> Real:
    return sum(zCe(s,a,i) * zO(s,i,j) for i in range(zM))
@table(2,3,zN,zM)
def zPJ(s: Nat, k: Nat, a: Nat, j: Nat) -> Real:
    return sum(zCe(s,a,i) * zJ(s,k,i,j) for i in range(zM))
@table(2,zN,zN)
def zV2(s: Nat, a: Nat, j: Nat) -> Real:
    return zY(s,0,a,j) + (zPO(s,a,j) if j < zM else 0)
@table(2,zN,zN)
def zfA(s: Nat, a: Nat, j: Nat) -> Real:
    return sum(znuk(n) * zY(s,3 + n,a,j) for n in range(3))
@table(2,zN,zN)
def zfT(s: Nat, a: Nat, j: Nat) -> Real:
    return zY(s,1,a,j) - zY(s,2,a,j) + zfA(s,a,j) + zk2() * zV2(s,a,j) + zeps(s) * zY(s,0,a,j)
@table(zN,zN)
def zUU(a: Nat, b: Nat) -> Real:
    return sum(znuk(n) * zU(n,a,b) for n in range(3))
@table(zN,zN)
def zH0(a: Nat, b: Nat) -> Real:
    return zT(a,b) - zUU(a,b)
@table(2,zN,zN)
def zM0(s: Nat, a: Nat, b: Nat) -> Real:
    return zH0(a,b) + zlam(s) * zA(a,b) + zF(0,a,b) - zeps(s) * zS(a,b) - zlam(s)**2 / ztT() * zGLL(a,b) - 1 / zcL() * zFF(0,0,a,b)
@table(zN,zN)
def zM2(a: Nat, b: Nat) -> Real:
    return 1 / ztT() * (zT(a,b) + zk2() * zS(a,b)) + 1 / ztU() * zUU(a,b)
@table(2,zN,zN)
def zSV(s: Nat, a: Nat, j: Nat) -> Real:
    return sum(zS(a,b) * zY(s,0,b,j) for b in range(zN))
@table(2,zN,zM)
def zFJ(s: Nat, a: Nat, j: Nat) -> Real:
    return sum(sum(zF(k + 1,a,b) * zPJ(s,k,b,j) for b in range(zN)) for k in range(3))
@table(2,zN,zN)
def zf2(s: Nat, a: Nat, j: Nat) -> Real:
    return 2 / ztT() * zfT(s,a,j) + 2 / ztU() * zfA(s,a,j)
@table(2,zN,zN)
def zR0(s: Nat, a: Nat, j: Nat) -> Real:
    return sum(zM0(s,a,b) * zY(s,0,b,j) for b in range(zN)) + (2 * sum(zH0(a,b) * zPO(s,b,j) for b in range(zN)) + zFJ(s,a,j) - 1 / zcL() * sum(sum(zFF(0,k + 1,a,b) * zPJ(s,k,b,j) for b in range(zN)) for k in range(3)) if j < zM else 0)
@table(2,zN,zN)
def zR2(s: Nat, a: Nat, j: Nat) -> Real:
    return sum(zS(a,b) * zf2(s,b,j) for b in range(zN)) - sum(zM2(a,b) * zV2(s,b,j) for b in range(zN)) - 2 * zlam(s) / ztT() * sum(zA(a,b) * zY(s,0,b,j) for b in range(zN))
@table(2,zN,zN)
def zRT(s: Nat, a: Nat, j: Nat) -> Real:
    return 2 * zlam(s) * sum(zGL(a,b) * zY(s,0,b,j) for b in range(zN)) - sum(zG(0,a,b) * zfT(s,b,j) for b in range(zN))
@table(2,3,zN,zN)
def zRA(s: Nat, n: Nat, a: Nat, j: Nat) -> Real:
    return sum(zR(n,a,b) * zY(s,3 + n,b,j) for b in range(zN))
@table(2,zN,zN)
def zRL(s: Nat, a: Nat, j: Nat) -> Real:
    return 2 * sum(zF(0,a,b) * zY(s,0,b,j) for b in range(zN)) - sum(zS(a,b) * zY(s,2,b,j) for b in range(zN)) + (zFJ(s,a,j) if j < zM else 0)
@table(2,3,zN,zM)
def zRJ(s: Nat, k: Nat, a: Nat, j: Nat) -> Real:
    return sum(sum(zFF(k + 1,l + 1,a,b) * zPJ(s,l,b,j) for b in range(zN)) for l in range(3))
@table(2,zN,dQ())
def zBp(s: Nat, a: Nat, j: Nat) -> Real:
    return sum(zCe(s,a,i) * zBd(s,j,i) for i in range(zN))
@table(2,dQ(),zN)
def zBx(s: Nat, i: Nat, j: Nat) -> Real:
    return zBd(s,i,j) - sum(zBp(s,a,i) * zSV(s,a,j) for a in range(zN))
@table(2,zN,zN)
def zHq(s: Nat, i: Nat, j: Nat) -> Real:
    return sum(zY(s,0,a,i) * zR0(s,a,j) for a in range(zN)) + sum(zV2(s,a,i) * zR2(s,a,j) for a in range(zN)) + 1 / ztT() * sum(zfT(s,a,i) * zRT(s,a,j) for a in range(zN)) - 1 / ztU() * sum(znuk(n) * sum(zY(s,3 + n,a,i) * zRA(s,n,a,j) for a in range(zN)) for n in range(3)) + 1 / zcL() * sum(zY(s,2,a,i) * zRL(s,a,j) for a in range(zN)) - 1 / (4 * zcL()) * ((sum(sum(zPJ(s,k,a,i) * zRJ(s,k,a,j) for a in range(zN)) for k in range(3)) if j < zM else 0) if i < zM else 0) + 2 * (zD(s,1,i,j) - sum(zY(s,1,a,i) * zSV(s,a,j) for a in range(zN))) - sum(zBx(s,a,i) * zBx(s,a,j) for a in range(zn1(s)))
assert all(all(0 < zwS(s,m,i) for m in range(2) for i in range(zN)) and psd(zN,lambda i,j: zHq(s,i,j) - ((zh(s,i,j) if j < zM else 0) if i < zM else 0) - (1 / zwS(s,0,i)**2 + 1 / zwS(s,1,i)**2 if i == j else 0)) for s in range(2))
@table(2,zN,zM)
def zCq(s: Nat, a: Nat, j: Nat) -> Real:
    return 2 * ztau() * (zah() * 2) * sum(zT(a,b) * zPO(s,b,j) for b in range(zN)) + (2 * ztau() * (1 / (4 * zah())) + 2 * zkk()) * sum(zS(a,b) * zPO(s,b,j) for b in range(zN))
@table(2,zM,zM)
def zCp(s: Nat, i: Nat, j: Nat) -> Real:
    return sum(zPO(s,a,i) * zCq(s,a,j) for a in range(zN))

# A partition of space into boxes, which bounds the attraction by an operator of finite rank.
def zbp(s: Nat, d: Nat, u: Nat) -> Real: ...
def zbc(s: Nat, i: Nat) -> Real: ...
def zil(s: Nat, i: Nat, d: Nat) -> Nat: ...
def zih(s: Nat, i: Nat, d: Nat) -> Nat: ...
def zn0(s: Nat) -> Nat: ...
def znl(s: Nat) -> Nat: ...
def zroot(s: Nat) -> Nat: ...
def zst(s: Nat, i: Nat) -> Nat: ...
def zen(s: Nat, i: Nat) -> Nat: ...
def zax(s: Nat, i: Nat) -> Nat: ...
def zcl(s: Nat, i: Nat) -> Nat: ...
def zcr(s: Nat, i: Nat) -> Nat: ...
def dU() -> Nat: ...
def dJ() -> Nat: ...
def dB() -> Nat: ...
def zl(s: Nat, i: Nat, d: Nat) -> Real:
    return zbp(s,d,zil(s,i,d))
def zu(s: Nat, i: Nat, d: Nat) -> Real:
    return zbp(s,d,zih(s,i,d))
def zsub(s: Nat, i: Nat, d: Nat, t: Nat) -> Real:
    return zl(s,i,d) + (zu(s,i,d) - zl(s,i,d)) / 6 * t
def zpot(s: Nat, i: Nat, a: Nat, b: Nat, c: Nat) -> Real:
    @table(3)
    def lo(d: Nat) -> Real: return zsub(s,i,d,a if d == 0 else b if d == 1 else c)
    @table(3)
    def hi(d: Nat) -> Real: return zsub(s,i,d,(a if d == 0 else b if d == 1 else c) + 1)
    return (1 + ztU()) * sum(znuk(n) / max(sqrt(sum(max(0,max(lo(d) - (znux(n) if d == 0 else znuy(n) if d == 1 else znuz(n)),(znux(n) if d == 0 else znuy(n) if d == 1 else znuz(n)) - hi(d)))**2 for d in range(3))),zaH()) for n in range(3)) - sum(zom(l // 2) * (zPhk(0,l) * exp(-zPha(0,l) * sum(max((zPhx(0,l) if d == 0 else zPhy(0,l) if d == 1 else zPhz(0,l)) - lo(d),hi(d) - (zPhx(0,l) if d == 0 else zPhy(0,l) if d == 1 else zPhz(0,l)))**2 for d in range(3)))) for l in range(6)) - zkU(s)
def zcw(s: Nat, i: Nat) -> Real:
    return zbc(s,i) / prod(zu(s,i,d) - zl(s,i,d) for d in range(3))
assert all(0 <= zbc(s,i) and all(zl(s,i,d) < zu(s,i,d) and zbc(s,i) * (zu(s,i,d) - zl(s,i,d))**2 <= 4 * zeta(s) for d in range(3)) and ((zst(s,i) == i and zen(s,i) == i + 1) or (zbc(s,i) == 0 and zst(s,i) == zen(s,i))) and all(zpot(s,i,a,b,c) <= zbc(s,i) for a in range(6) for b in range(6) for c in range(6)) for s in range(2) for i in range(znl(s)))
assert all(i < znl(s) or (zcl(s,i) < i and zcr(s,i) < i and zax(s,i) < 3 and zst(s,zcl(s,i)) == zst(s,i) and zen(s,zcl(s,i)) == zst(s,zcr(s,i)) and zen(s,zcr(s,i)) == zen(s,i) and zl(s,i,zax(s,i)) <= zu(s,zcl(s,i),zax(s,i)) and zu(s,zcl(s,i),zax(s,i)) <= zu(s,i,zax(s,i)) and zl(s,zcr(s,i),zax(s,i)) == zu(s,zcl(s,i),zax(s,i)) and all(zl(s,zcl(s,i),d) == zl(s,i,d) and zu(s,zcr(s,i),d) == zu(s,i,d) and (d == zax(s,i) or (zu(s,zcl(s,i),d) == zu(s,i,d) and zl(s,zcr(s,i),d) == zl(s,i,d))) for d in range(3))) for s in range(2) for i in range(zroot(s) + 1))
assert all(zn0(s) <= znl(s) and zst(s,zroot(s)) == 0 and zen(s,zroot(s)) == zn0(s) and 0 <= zeta(s) and (1 + ztU()) / 20 <= zkU(s) and all(zl(s,zroot(s),d) <= -125 and 125 <= zu(s,zroot(s),d) for d in range(3)) for s in range(2))
@table(2,3,dU(),dU(),dJ())
def zB2(s: Nat, d: Nat, u: Nat, v: Nat, j: Nat) -> Real:
    return zE2(zGt(min(1 + s,3),j),zbp(s,d,u) - zbp(s,d,v))
@table(2,dJ(),zN)
def zBgk(s: Nat, j: Nat, a: Nat) -> Real:
    return (zgk(a) * zp32(zPI / (zga(a) + zGt(min(1 + s,3),j))))
@table(2,dJ(),zN)
def zBga(s: Nat, j: Nat, a: Nat) -> Real:
    return (zga(a) * zGt(min(1 + s,3),j) / (zga(a) + zGt(min(1 + s,3),j)))
@table(2,dJ(),zN)
def zBgx(s: Nat, j: Nat, a: Nat) -> Real:
    return zgx(a)
@table(2,dJ(),zN)
def zBgy(s: Nat, j: Nat, a: Nat) -> Real:
    return zgy(a)
@table(2,dJ(),zN)
def zBgz(s: Nat, j: Nat, a: Nat) -> Real:
    return zgz(a)
@table(2,3,dU(),zN)
def zB0(s: Nat, d: Nat, u: Nat, a: Nat) -> Real:
    return zE1(zga(a),zbp(s,d,u) - (zgx(a) if d == 0 else zgy(a) if d == 1 else zgz(a)))
@table(2,3,dU(),zN,dJ())
def zB1(s: Nat, d: Nat, u: Nat, a: Nat, j: Nat) -> Real:
    return zE1(zBga(s,j,a),zbp(s,d,u) - (zgx(a) if d == 0 else zgy(a) if d == 1 else zgz(a)))
def zG00(s: Nat, k: Nat, l: Nat) -> Real:
    return zG0(1 + s) * prod(max(min(zu(s,k,d),zu(s,l,d)) - max(zl(s,k,d),zl(s,l,d)),0) for d in range(3)) + sum(zGw(1 + s,j) * prod(zB2(s,d,zil(s,l,d),zih(s,k,d),j) - zB2(s,d,zih(s,l,d),zih(s,k,d),j) - (zB2(s,d,zil(s,l,d),zil(s,k,d),j) - zB2(s,d,zih(s,l,d),zil(s,k,d),j)) for d in range(3)) for j in range(zGn(min(1 + s,3))))
@table(2,dB(),zN)
def zG0b(s: Nat, k: Nat, a: Nat) -> Real:
    return zG0(1 + s) * (zgk(a) * prod(zB0(s,d,zih(s,k,d),a) - zB0(s,d,zil(s,k,d),a) for d in range(3))) + sum(zGw(1 + s,j) * (zBgk(s,j,a) * prod(zB1(s,d,zih(s,k,d),a,j) - zB1(s,d,zil(s,k,d),a,j) for d in range(3))) for j in range(zGn(min(1 + s,3))))
def zEs(s: Nat, k: Nat) -> Real: ...
def zEt(s: Nat, j: Nat) -> Real: ...
def zEEB(t: Nat, s: Nat, k: Nat, j: Nat) -> Nat: ...
@table(2,dB(),dQ())
def zEE(s: Nat, k: Nat, j: Nat) -> Real:
    return zig(sum(zEEB(t,s,k,j) * 256**t for t in range(2))) * zEs(s,k) * zEt(s,j)
@table(2,zN,dQ())
def zGB(s: Nat, a: Nat, j: Nat) -> Real:
    return sum(zG(1 + s,a,b) * zBp(s,b,j) for b in range(zN))
@table(2,dQ(),dQ())
def zG11(s: Nat, i: Nat, j: Nat) -> Real:
    return sum(zBp(s,a,i) * zGB(s,a,j) for a in range(zN))
@table(2,dB(),dQ())
def zER(s: Nat, k: Nat, j: Nat) -> Real:
    return 2 * sum(zG0b(s,k,b) * zBp(s,b,j) for b in range(zN)) - sum(zEE(s,k,i) * zG11(s,i,j) for i in range(zn1(s))) - zEE(s,k,j)
assert all(psd(zn0(s),lambda k,l: (1 / zcw(s,k) if k == l else 0) - (zG00(s,k,l) if k == l else 2 * zG00(s,k,l) if l < k else 0) + sum(zER(s,k,j) * zEE(s,l,j) for j in range(zn1(s)))) for s in range(2))

# The cost in kinetic energy of two correlated test functions.
def zck(m: Nat, l: Nat) -> Real: ...
def zca(m: Nat, l: Nat) -> Real: ...
def zcx(m: Nat, l: Nat) -> Real: ...
def zcy(m: Nat, l: Nat) -> Real: ...
def zcz(m: Nat, l: Nat) -> Real: ...
def zct(m: Nat, l: Nat) -> Real: ...
assert all(0 < zca(m,l) and 0 <= zct(m,l) for m in range(2) for l in range(zng))
@table(2,zng,zN)
def zSGk(m: Nat, l: Nat, a: Nat) -> Real:
    v5 = (real(1) * zgk(a) * exp(-(zca(m,l) * zga(a) / (zca(m,l) + zga(a)) * ((zcx(m,l) - zgx(a))**2 + (zcy(m,l) - zgy(a))**2 + (zcz(m,l) - zgz(a))**2))))
    v6 = (zca(m,l) + zga(a))
    v7 = ((zca(m,l) * zcx(m,l) + zga(a) * zgx(a)) / (zca(m,l) + zga(a)))
    v8 = ((zca(m,l) * zcy(m,l) + zga(a) * zgy(a)) / (zca(m,l) + zga(a)))
    v9 = ((zca(m,l) * zcz(m,l) + zga(a) * zgz(a)) / (zca(m,l) + zga(a)))
    v10 = (v5 * zp32(zPI / (v6 + zct(m,l))))
    v11 = (v6 * zct(m,l) / (v6 + zct(m,l)))
    v12 = v7
    v13 = v8
    v14 = v9
    return (zck(m,l) * v10 * exp(-(zca(m,l) * v11 / (zca(m,l) + v11) * ((zcx(m,l) - v12)**2 + (zcy(m,l) - v13)**2 + (zcz(m,l) - v14)**2))))
# Left out here: 52 repetitive lines, which define zSGa, zSGx, zSGy, zSGz.

@table(zGn(3),2,zng,zN)
def zSJk(j: Nat, m: Nat, l: Nat, a: Nat) -> Real:
    v55 = (zgk(a) * zp32(zPI / (zga(a) + zGt(3,j))))
    v56 = (zga(a) * zGt(3,j) / (zga(a) + zGt(3,j)))
    v57 = zgx(a)
    v58 = zgy(a)
    v59 = zgz(a)
    v60 = (real(1) * v55 * exp(-(zca(m,l) * v56 / (zca(m,l) + v56) * ((zcx(m,l) - v57)**2 + (zcy(m,l) - v58)**2 + (zcz(m,l) - v59)**2))))
    v61 = (zca(m,l) + v56)
    v62 = ((zca(m,l) * zcx(m,l) + v56 * v57) / (zca(m,l) + v56))
    v63 = ((zca(m,l) * zcy(m,l) + v56 * v58) / (zca(m,l) + v56))
    v64 = ((zca(m,l) * zcz(m,l) + v56 * v59) / (zca(m,l) + v56))
    v65 = (v60 * zp32(zPI / (v61 + zct(m,l))))
    v66 = (v61 * zct(m,l) / (v61 + zct(m,l)))
    v67 = v62
    v68 = v63
    v69 = v64
    return (zck(m,l) * v65 * exp(-(zca(m,l) * v66 / (zca(m,l) + v66) * ((zcx(m,l) - v67)**2 + (zcy(m,l) - v68)**2 + (zcz(m,l) - v69)**2))))
# Left out here: 72 repetitive lines, which define zSJa, zSJx, zSJy, zSJz.

@table(2,zN,zN)
def zCS(m: Nat, a: Nat, b: Nat) -> Real:
    return sum(zov(zSGk(m,l,a),zSGa(m,l,a),zSGx(m,l,a),zSGy(m,l,a),zSGz(m,l,a),zgk(b),zga(b),zgx(b),zgy(b),zgz(b)) for l in range(zng))
@table(zGn(3),2,zN,zN)
def zCJ(j: Nat, m: Nat, a: Nat, b: Nat) -> Real:
    return sum(zov(zSJk(j,m,l,a),zSJa(j,m,l,a),zSJx(j,m,l,a),zSJy(j,m,l,a),zSJz(j,m,l,a),zgk(b),zga(b),zgx(b),zgy(b),zgz(b)) for l in range(zng))
def zGC(s: Nat, m: Nat, a: Nat, b: Nat) -> Real:
    return zG0(zgm(s,m)) * zCS(m,a,b) + sum(zGw(zgm(s,m),j) * zCJ(j,m,a,b) for j in range(zGn(3)))
@table(2,zN,zN)
def zSS0(m: Nat, a: Nat, b: Nat) -> Real:
    return sum(zov(zSGk(m,l,a),zSGa(m,l,a),zSGx(m,l,a),zSGy(m,l,a),zSGz(m,l,a),zSGk(m,k,b),zSGa(m,k,b),zSGx(m,k,b),zSGy(m,k,b),zSGz(m,k,b)) for k in range(zng) for l in range(zng)) if b <= a else 0
def zSS(m: Nat, a: Nat, b: Nat) -> Real:
    return zSS0(m,max(a,b),min(a,b))
def zqq(m: Nat, l: Nat, n: Nat, k: Nat, t: Real) -> Real:
    v130 = (real(1) * zp32(zPI / (zca(m,l) + zct(m,l))))
    v131 = (zca(m,l) * zct(m,l) / (zca(m,l) + zct(m,l)))
    v132 = zcx(m,l)
    v133 = zcy(m,l)
    v134 = zcz(m,l)
    v135 = (zck(m,l) * v130 * exp(-(zca(m,l) * v131 / (zca(m,l) + v131) * ((zcx(m,l) - v132)**2 + (zcy(m,l) - v133)**2 + (zcz(m,l) - v134)**2))))
    v136 = (zca(m,l) + v131)
    v137 = ((zca(m,l) * zcx(m,l) + v131 * v132) / (zca(m,l) + v131))
    v138 = ((zca(m,l) * zcy(m,l) + v131 * v133) / (zca(m,l) + v131))
    v139 = ((zca(m,l) * zcz(m,l) + v131 * v134) / (zca(m,l) + v131))
    v140 = (real(1) * zp32(zPI / (zca(n,k) + zct(n,k))))
    v141 = (zca(n,k) * zct(n,k) / (zca(n,k) + zct(n,k)))
    v142 = zcx(n,k)
    v143 = zcy(n,k)
    v144 = zcz(n,k)
    v145 = (zck(n,k) * v140 * exp(-(zca(n,k) * v141 / (zca(n,k) + v141) * ((zcx(n,k) - v142)**2 + (zcy(n,k) - v143)**2 + (zcz(n,k) - v144)**2))))
    v146 = (zca(n,k) + v141)
    v147 = ((zca(n,k) * zcx(n,k) + v141 * v142) / (zca(n,k) + v141))
    v148 = ((zca(n,k) * zcy(n,k) + v141 * v143) / (zca(n,k) + v141))
    v149 = ((zca(n,k) * zcz(n,k) + v141 * v144) / (zca(n,k) + v141))
    v150 = (v135 * v145 * exp(-(v136 * v146 / (v136 + v146) * ((v137 - v147)**2 + (v138 - v148)**2 + (v139 - v149)**2))))
    v151 = (v136 + v146)
    v152 = ((v136 * v137 + v146 * v147) / (v136 + v146))
    v153 = ((v136 * v138 + v146 * v148) / (v136 + v146))
    v154 = ((v136 * v139 + v146 * v149) / (v136 + v146))
    v155 = (real(1) * real(1) * exp(-(zca(m,l) * zct(m,l) / (zca(m,l) + zct(m,l)) * ((zcx(m,l) - v152)**2 + (zcy(m,l) - v153)**2 + (zcz(m,l) - v154)**2))))
    v156 = (zca(m,l) + zct(m,l))
    v157 = ((zca(m,l) * zcx(m,l) + zct(m,l) * v152) / (zca(m,l) + zct(m,l)))
    v158 = ((zca(m,l) * zcy(m,l) + zct(m,l) * v153) / (zca(m,l) + zct(m,l)))
    v159 = ((zca(m,l) * zcz(m,l) + zct(m,l) * v154) / (zca(m,l) + zct(m,l)))
    v160 = (real(1) * real(1) * exp(-(zca(n,k) * zct(n,k) / (zca(n,k) + zct(n,k)) * ((zcx(n,k) - v152)**2 + (zcy(n,k) - v153)**2 + (zcz(n,k) - v154)**2))))
    v161 = (zca(n,k) + zct(n,k))
    v162 = ((zca(n,k) * zcx(n,k) + zct(n,k) * v152) / (zca(n,k) + zct(n,k)))
    v163 = ((zca(n,k) * zcy(n,k) + zct(n,k) * v153) / (zca(n,k) + zct(n,k)))
    v164 = ((zca(n,k) * zcz(n,k) + zct(n,k) * v154) / (zca(n,k) + zct(n,k)))
    return (v150 * zp32(zPI / v151)) * zkg(t,(zct(m,l) / (zca(m,l) + zct(m,l)) - zct(n,k) / (zca(n,k) + zct(n,k)))**2 / v151,((v157 - v162)**2 + (v158 - v163)**2 + (v159 - v164)**2))
@table(2,2,2)
def zGCC(s: Nat, m: Nat, n: Nat) -> Real:
    return sum(zG0(zgm(s,m)) / zp32(zPI * (1 / (zca(m,l) + zct(m,l)) + 1 / (zca(n,k) + zct(n,k)))) * zqq(m,l,n,k,1 / (1 / (zca(m,l) + zct(m,l)) + 1 / (zca(n,k) + zct(n,k)))) + sum(zGw(zgm(s,m),j) / zp32(1 + zGt(3,j) * (1 / (zca(m,l) + zct(m,l)) + 1 / (zca(n,k) + zct(n,k)))) * zqq(m,l,n,k,zGt(3,j) / (1 + zGt(3,j) * (1 / (zca(m,l) + zct(m,l)) + 1 / (zca(n,k) + zct(n,k))))) for j in range(zGn(3))) for k in range(zng) for l in range(zng))
def zdEB(t: Nat, s: Nat, m: Nat, i: Nat, j: Nat) -> Nat: ...
@table(2,2,zN,zN)
def zdE(s: Nat, m: Nat, i: Nat, j: Nat) -> Real:
    return zig(sum(zdEB(t,s,m,i,j) * 256**t for t in range(4))) / 2**22
def zpaB(t: Nat, s: Nat, m: Nat, i: Nat, j: Nat) -> Nat: ...
def zpa(s: Nat, m: Nat, i: Nat, j: Nat) -> Real:
    return zig(sum(zpaB(t,s,m,i,j) * 256**t for t in range(4))) / 2**22
def zpp(s: Nat, m: Nat, i: Nat, j: Nat) -> Real: ...
def zZ0(s: Nat, m: Nat, a: Nat, b: Nat) -> Real: ...
def zZ(s: Nat, m: Nat, a: Nat, b: Nat) -> Real:
    return zZ0(s,m,max(a,b),min(a,b))
@table(2,2,zN,zN)
def zpi(s: Nat, m: Nat, i: Nat, j: Nat) -> Real:
    return zpa(s,m,i,j) - zpa(s,m,j,i) - ((zpp(s,m,i,j) if j < zM else 0) if i < zM else 0)
@table(2,2,zN,zN)
def zde(s: Nat, m: Nat, i: Nat, b: Nat) -> Real:
    return sum(zdE(s,m,i,j) * zCe(s,b,j) for j in range(zN))
@table(2,2,zN,zN)
def zd(s: Nat, m: Nat, a: Nat, b: Nat) -> Real:
    return sum(zCe(s,a,i) * zde(s,m,i,b) for i in range(zN))
@table(2,2,zN,zN)
def zW(s: Nat, m: Nat, i: Nat, a: Nat) -> Real:
    return zwS(s,m,i) * (zV2(s,a,i) - 1 / 2 * zY(s,0,a,i))
@table(2,2,zN,zN)
def zXi(s: Nat, m: Nat, i: Nat, b: Nat) -> Real:
    return zwS(s,m,i) * (sum(zSV(s,a,i) * zd(s,m,a,b) for a in range(zN)) - zde(s,m,i,b) + 1 / 2 * sum(zpi(s,m,i,j) * zCe(s,b,j) for j in range(zN)))
@table(2,2,zN,zN)
def zWW(s: Nat, m: Nat, a: Nat, b: Nat) -> Real:
    return sum(zW(s,m,i,a) * zW(s,m,i,b) for i in range(zN))
@table(2,2,zN,zN)
def zGD(s: Nat, m: Nat, a: Nat, j: Nat) -> Real:
    return sum(zG(zgm(s,m),a,b) * zd(s,m,b,j) for b in range(zN))
@table(2,2,zN,zN)
def zdS(s: Nat, m: Nat, i: Nat, b: Nat) -> Real:
    return sum(zd(s,m,i,a) * zS(a,b) for a in range(zN))
@table(2,2,zN,zN)
def zXS(s: Nat, m: Nat, i: Nat, b: Nat) -> Real:
    return sum(zXi(s,m,i,a) * zS(a,b) for a in range(zN))
@table(2,2,zN,zN)
def zWC(s: Nat, m: Nat, i: Nat, b: Nat) -> Real:
    return sum(zW(s,m,i,a) * zCS(m,a,b) for a in range(zN))
@table(2,2)
def zNT(s: Nat, m: Nat) -> Real:
    return 1 / 4 * zGCC(s,m,m) + sum(zd(s,m,a,b) * zGC(s,m,a,b) for a in range(zN) for b in range(zN)) + sum(zGD(s,m,a,b) * zdS(s,m,a,b) for a in range(zN) for b in range(zN)) + sum(zWW(s,m,a,b) * zSS(m,a,b) for a in range(zN) for b in range(zN)) + 2 * sum(zXi(s,m,a,b) * zWC(s,m,a,b) for a in range(zN) for b in range(zN)) + sum(zXi(s,m,a,b) * zXS(s,m,a,b) for a in range(zN) for b in range(zN))
assert all(0 < show(zNT(s,m)) for s in range(2) for m in range(2))

# Two-electron integrals.
def zk2e(k: Nat, t: Real, gk: Real, ga: Real, gx: Real, gy: Real, gz: Real, hk: Real, ha: Real, hx: Real, hy: Real, hz: Real) -> Real:
    v165 = 1 / ga + 1 / ha
    v166 = ((gx - hx)**2 + (gy - hy)**2 + (gz - hz)**2)
    return (gk * zp32(zPI / ga)) * (hk * zp32(zPI / ha)) * sum(zkc(k,l) * zkg(t + zkt(k,l),v165,v166) for l in range(zkn(k)))
def zia(p: Nat) -> Nat: ...
def zib(p: Nat) -> Nat: ...
def zix(a: Nat, b: Nat) -> Nat:
    return max(a,b) * (max(a,b) + 1) // 2 + min(a,b)
assert all(zia(zix(a,b)) == max(a,b) and zib(zix(a,b)) == min(a,b) for a in range(zP) for b in range(zP))
@table(zPP)
def zQk(p: Nat) -> Real:
    return zPGk(zia(p),zib(p))
@table(zPP)
def zQa(p: Nat) -> Real:
    return zPGa(zia(p),zib(p))
@table(zPP)
def zQx(p: Nat) -> Real:
    return zPGx(zia(p),zib(p))
@table(zPP)
def zQy(p: Nat) -> Real:
    return zPGy(zia(p),zib(p))
@table(zPP)
def zQz(p: Nat) -> Real:
    return zPGz(zia(p),zib(p))
@table(zPP)
def zQm(p: Nat) -> Real:
    return (zQk(p) * zp32(zPI / zQa(p)))
@table(zPP)
def zQs(p: Nat) -> Real:
    return 1 / zQa(p)
def zIf0(p: Nat, q: Nat) -> Real:
    v167 = zQs(p) + zQs(q)
    v168 = ((zQx(p) - zQx(q))**2 + (zQy(p) - zQy(q))**2 + (zQz(p) - zQz(q))**2)
    return zQm(p) * zQm(q) * sum(zkc(0,l) * zkg(zkt(0,l),v167,v168) for l in range(zkn(0)))
@table(zPP,zPP)
def zI0(p: Nat, q: Nat) -> Real:
    return zIf0(p,q) if q <= p else 0
@table(zPP,zP,zM)
def zT10(p: Nat, b: Nat, i: Nat) -> Real:
    return sum(zC(a,i) * zI0(max(zix(a,b),p),min(zix(a,b),p)) for a in range(zP))
@table(zPP,zM,zM)
def zT20(p: Nat, i: Nat, j: Nat) -> Real:
    return sum(zC(b,j) * zT10(p,b,i) for b in range(zP)) if i <= j else 0
@table(zM,zM,zP,zM)
def zT30(i: Nat, j: Nat, b: Nat, m: Nat) -> Real:
    return sum(zC(a,m) * zT20(zix(a,b),i,j) for a in range(zP)) if i <= j else 0
@table(zM,zM,zM,zM)
def zT40(i: Nat, j: Nat, m: Nat, n: Nat) -> Real:
    return sum(zC(b,n) * zT30(i,j,b,m) for b in range(zP)) if i <= j and m <= n else 0
def zK0(a: Nat, b: Nat, c: Nat, d: Nat) -> Real:
    return zT40(min(a,c),max(a,c),min(b,d),max(b,d))
def zIf1(p: Nat, q: Nat) -> Real:
    v169 = zQs(p) + zQs(q)
    v170 = ((zQx(p) - zQx(q))**2 + (zQy(p) - zQy(q))**2 + (zQz(p) - zQz(q))**2)
    return zQm(p) * zQm(q) * sum(zkc(1,l) * zkg(zkt(1,l),v169,v170) for l in range(zkn(1)))
@table(zPP,zPP)
def zI1(p: Nat, q: Nat) -> Real:
    return zIf1(p,q) if q <= p else 0
@table(zPP,zP,8)
def zT11(p: Nat, b: Nat, i: Nat) -> Real:
    return sum(zC(a,i) * zI1(max(zix(a,b),p),min(zix(a,b),p)) for a in range(zP))
@table(zPP,8,zM)
def zT21(p: Nat, i: Nat, j: Nat) -> Real:
    return sum(zC(b,j) * zT11(p,b,i) for b in range(zP)) if i <= j else 0
@table(8,zM,zP,zM)
def zT31(i: Nat, j: Nat, b: Nat, m: Nat) -> Real:
    return sum(zC(a,m) * zT21(zix(a,b),i,j) for a in range(zP)) if i <= j else 0
@table(8,zM,zM,zM)
def zT41(i: Nat, j: Nat, m: Nat, n: Nat) -> Real:
    return sum(zC(b,n) * zT31(i,j,b,m) for b in range(zP)) if i <= j and m <= n else 0
def zK1(a: Nat, b: Nat, c: Nat, d: Nat) -> Real:
    return zT41(min(a,c),max(a,c),min(b,d),max(b,d))
def zIf2(p: Nat, q: Nat) -> Real:
    v171 = zQs(p) + zQs(q)
    v172 = ((zQx(p) - zQx(q))**2 + (zQy(p) - zQy(q))**2 + (zQz(p) - zQz(q))**2)
    return zQm(p) * zQm(q) * sum(zkc(2,l) * zkg(zkt(2,l),v171,v172) for l in range(zkn(2))) + zQm(p) * zQm(q) * zcou(v171,v172)
@table(zPP,zPP)
def zI2(p: Nat, q: Nat) -> Real:
    return zIf2(p,q) if q <= p else 0
@table(zPP,zP,8)
def zT12(p: Nat, b: Nat, i: Nat) -> Real:
    return sum(zC(a,i) * zI2(max(zix(a,b),p),min(zix(a,b),p)) for a in range(zP))
@table(zPP,8,zM)
def zT22(p: Nat, i: Nat, j: Nat) -> Real:
    return sum(zC(b,j) * zT12(p,b,i) for b in range(zP)) if i <= j else 0
@table(8,zM,zP,zM)
def zT32(i: Nat, j: Nat, b: Nat, m: Nat) -> Real:
    return sum(zC(a,m) * zT22(zix(a,b),i,j) for a in range(zP)) if i <= j else 0
@table(8,zM,zM,zM)
def zT42(i: Nat, j: Nat, m: Nat, n: Nat) -> Real:
    return sum(zC(b,n) * zT32(i,j,b,m) for b in range(zP)) if i <= j and m <= n else 0
def zK2(a: Nat, b: Nat, c: Nat, d: Nat) -> Real:
    return zT42(min(a,c),max(a,c),min(b,d),max(b,d))
def zCKl(k: Nat, m: Nat, l: Nat, a: Nat, b: Nat) -> Real:
    v173 = (real(1) * zgk(a) * exp(-(zca(m,l) * zga(a) / (zca(m,l) + zga(a)) * ((zcx(m,l) - zgx(a))**2 + (zcy(m,l) - zgy(a))**2 + (zcz(m,l) - zgz(a))**2))))
    v174 = (zca(m,l) + zga(a))
    v175 = ((zca(m,l) * zcx(m,l) + zga(a) * zgx(a)) / (zca(m,l) + zga(a)))
    v176 = ((zca(m,l) * zcy(m,l) + zga(a) * zgy(a)) / (zca(m,l) + zga(a)))
    v177 = ((zca(m,l) * zcz(m,l) + zga(a) * zgz(a)) / (zca(m,l) + zga(a)))
    v178 = (zck(m,l) * zgk(b) * exp(-(zca(m,l) * zga(b) / (zca(m,l) + zga(b)) * ((zcx(m,l) - zgx(b))**2 + (zcy(m,l) - zgy(b))**2 + (zcz(m,l) - zgz(b))**2))))
    v179 = (zca(m,l) + zga(b))
    v180 = ((zca(m,l) * zcx(m,l) + zga(b) * zgx(b)) / (zca(m,l) + zga(b)))
    v181 = ((zca(m,l) * zcy(m,l) + zga(b) * zgy(b)) / (zca(m,l) + zga(b)))
    v182 = ((zca(m,l) * zcz(m,l) + zga(b) * zgz(b)) / (zca(m,l) + zga(b)))
    return zk2e(k,zct(m,l),v173,v174,v175,v176,v177,v178,v179,v180,v181,v182)
@table(2,2,zP,zP)
def zCK(k: Nat, m: Nat, a: Nat, b: Nat) -> Real:
    return sum(zCKl(k,m,l,a,b) for l in range(zng))
@table(2,2,zP,zM)
def zCK1(k: Nat, m: Nat, a: Nat, j: Nat) -> Real:
    return sum(zCK(k,m,a,b) * zC(b,j) for b in range(zP))
@table(2,2,zM,zM)
def zCP(k: Nat, m: Nat, i: Nat, j: Nat) -> Real:
    return sum(zC(a,i) * zCK1(k,m,a,j) for a in range(zP))
def zCCl(m: Nat, l: Nat, n: Nat, k: Nat) -> Real:
    v183 = (real(1) * real(1) * exp(-(zca(m,l) * zca(n,k) / (zca(m,l) + zca(n,k)) * ((zcx(m,l) - zcx(n,k))**2 + (zcy(m,l) - zcy(n,k))**2 + (zcz(m,l) - zcz(n,k))**2))))
    v184 = (zca(m,l) + zca(n,k))
    v185 = ((zca(m,l) * zcx(m,l) + zca(n,k) * zcx(n,k)) / (zca(m,l) + zca(n,k)))
    v186 = ((zca(m,l) * zcy(m,l) + zca(n,k) * zcy(n,k)) / (zca(m,l) + zca(n,k)))
    v187 = ((zca(m,l) * zcz(m,l) + zca(n,k) * zcz(n,k)) / (zca(m,l) + zca(n,k)))
    v188 = (zck(m,l) * zck(n,k) * exp(-(zca(m,l) * zca(n,k) / (zca(m,l) + zca(n,k)) * ((zcx(m,l) - zcx(n,k))**2 + (zcy(m,l) - zcy(n,k))**2 + (zcz(m,l) - zcz(n,k))**2))))
    v189 = (zca(m,l) + zca(n,k))
    v190 = ((zca(m,l) * zcx(m,l) + zca(n,k) * zcx(n,k)) / (zca(m,l) + zca(n,k)))
    v191 = ((zca(m,l) * zcy(m,l) + zca(n,k) * zcy(n,k)) / (zca(m,l) + zca(n,k)))
    v192 = ((zca(m,l) * zcz(m,l) + zca(n,k) * zcz(n,k)) / (zca(m,l) + zca(n,k)))
    return zk2e(0,zct(m,l) + zct(n,k),v183,v184,v185,v186,v187,v188,v189,v190,v191,v192)
@table(2,2)
def zCC(m: Nat, n: Nat) -> Real:
    return sum(zCCl(m,l,n,k) for k in range(zng) for l in range(zng))

# A lower bound of finite rank on the repulsion.
def dsz(t: Nat) -> Nat: ...
def dp(t: Nat, i: Nat) -> Nat: ...
def dq(t: Nat, i: Nat) -> Nat: ...
def zne(t: Nat) -> Nat: ...
def zps(t: Nat, e: Nat, a: Nat, b: Nat) -> Nat: ...
def zcf(t: Nat, e: Nat, a: Nat, b: Nat) -> Real: ...
def ztr() -> Real: ...
def zXd() -> Real: ...
def zsz(t: Nat) -> Nat:
    return dsz(t) if t < 4 else 8 * zM
def zp1(t: Nat, i: Nat) -> Nat:
    return dp(t,i) if t < 4 else i // zM
def zp2(t: Nat, i: Nat) -> Nat:
    return dq(t,i) if t < 4 else i % zM
def zal(t: Nat) -> Real:
    return real(0) if t == 7 else 1
@table(8)
def zsg(t: Nat) -> Real:
    return real(0) if t == 6 else real(1) if t == 7 or t % 2 == 0 else -1
assert all(zsz(t) <= 2000 and all(zps(t,e,a,b) < zsz(t) for e in range(zne(t)) for a in range(zM) for b in range(zM)) and all(zp1(t,i) < zM and zp2(t,i) < zM and all(sum((zcf(t,e,a,b) if zps(t,e,a,b) == i else 0) for e in range(zne(t))) == ((zal(t) if b == zp2(t,i) else 0) if a == zp1(t,i) else 0) + ((zsg(t) if b == zp1(t,i) else 0) if a == zp2(t,i) else 0) for a in range(zM) for b in range(zM)) for i in range(zsz(t))) for t in range(8))
def zKE(t: Nat, u: Nat, i: Nat, j: Nat) -> Real:
    return (1 + zsg(t) * zsg(u)) * zK0(zp1(t,i),zp2(t,i),zp1(u,j),zp2(u,j)) + (zsg(t) + zsg(u)) * zK0(zp1(t,i),zp2(t,i),zp2(u,j),zp1(u,j))
assert all(t == u or abs(zKE(t,u,i,j)) <= 0.0000000000001 for t in range(4) for u in range(4) for i in range(zsz(t)) for j in range(zsz(u)))
def zKb(t: Nat, i: Nat, j: Nat) -> Real:
    return zKE(t,t,max(i,j),min(i,j)) + (0.000000001 if i == j else 0)
def zXB(t: Nat, b: Nat, i: Nat, j: Nat) -> Nat: ...
def zX0(b: Nat, i: Nat, j: Nat) -> Real:
    return zig(sum(zXB(t,b,i,j) * 256**t for t in range(5))) / 2**33
def zX(t: Nat, i: Nat, j: Nat) -> Real:
    return zX0(t,max(i,j),min(i,j)) + (zXd() if i == j else 0)
assert all(0 <= ztr() and psd(zsz(t) + zsz(t),lambda i,j: (zKb(t,i,j) if j < zsz(t) else real(2) if j == zsz(t) + i else 0) if i < zsz(t) else 0 if j < zsz(t) else zX(t,i - zsz(t),j - zsz(t))) and sum(zX(t,i,j) * zKb(t,i,j) for i in range(zsz(t)) for j in range(zsz(t))) <= zsz(t) + ztr() for t in range(4))
@table(4,dK(),dK())
def zXb(t: Nat, i: Nat, j: Nat) -> Real:
    return 1 / (1 + ztr()) * zX(t,i,j)
def zK1p(a: Nat, b: Nat, c: Nat, d: Nat) -> Real:
    return zK1(a,b,c,d) + (real(1) if a == c else 0) * (real(1) if b == d else 0)
@table(4,dK(),8 * zM)
def zBO(t: Nat, i: Nat, j: Nat) -> Real:
    return sum(zO1(o,j // zM) * (zK1p(zp1(t,i),zp2(t,i),o,j % zM) + zsg(t) * zK1p(zp2(t,i),zp1(t,i),o,j % zM)) for o in range(8))
@table(4,dK(),2)
def zCE(t: Nat, i: Nat, m: Nat) -> Real:
    return zCP(0,m,zp1(t,i),zp2(t,i)) + zsg(t) * zCP(0,m,zp2(t,i),zp1(t,i))
@table(4,8 * zM,dK())
def zXO(t: Nat, j: Nat, i: Nat) -> Real:
    return sum(zXb(t,i,k) * zBO(t,k,j) for k in range(zsz(t)))
@table(4,8 * zM,8 * zM)
def zOXO(t: Nat, i: Nat, j: Nat) -> Real:
    return sum(zBO(t,k,i) * zXO(t,j,k) for k in range(zsz(t)))
@table(4,2,dK())
def zXC(t: Nat, m: Nat, i: Nat) -> Real:
    return sum(zXb(t,i,k) * zCE(t,k,m) for k in range(zsz(t)))
@table(4,2,8 * zM)
def zOXC(t: Nat, m: Nat, i: Nat) -> Real:
    return sum(zBO(t,k,i) * zXC(t,m,k) for k in range(zsz(t)))
@table(4,2,2)
def zCXC(t: Nat, m: Nat, n: Nat) -> Real:
    return sum(zCE(t,k,m) * zXC(t,n,k) for k in range(zsz(t)))
@table(2,8 * zM)
def zC1(m: Nat, j: Nat) -> Real:
    return sum(zO1(o,j // zM) * zCP(1,m,o,j % zM) for o in range(8))
@table(8 * zM,8 * zM)
def zKd(i: Nat, j: Nat) -> Real:
    return sum(zO1(o,i // zM) * sum(zK2(o,i % zM,p,j % zM) * zO1(p,j // zM) for p in range(8)) for o in range(8))
@table(8 * zM,8 * zM)
def zKx(i: Nat, j: Nat) -> Real:
    return sum(zO1(o,i // zM) * sum(zK2(o,i % zM,j % zM,p) * zO1(p,j // zM) for p in range(8)) for o in range(8))
@table(zM,zM,zM,zM)
def zW00(a: Nat, b: Nat, c: Nat, d: Nat) -> Real:
    return sum(sum(zcf(t,e,a,b) * sum(zcf(t,f,c,d) * zXb(t,zps(t,e,a,b),zps(t,f,c,d)) for f in range(zne(t))) for e in range(zne(t))) for t in range(4))
@table(zM,zM,zM,zM)
def zW01(a: Nat, b: Nat, c: Nat, d: Nat) -> Real:
    return sum(sum(zcf(4 + t % 2,e,a,b) * sum(zcf(t,f,c,d) * zXO(t,zps(4 + t % 2,e,a,b),zps(t,f,c,d)) for f in range(zne(t))) for e in range(zne(4 + t % 2))) for t in range(4))
@table(zM,zM,zM,zM)
def zW11(a: Nat, b: Nat, c: Nat, d: Nat) -> Real:
    return sum(sum(zcf(4 + t % 2,e,a,b) * sum(zcf(4 + t % 2,f,c,d) * zOXO(t,zps(4 + t % 2,e,a,b),zps(4 + t % 2,f,c,d)) for f in range(zne(4 + t % 2))) for e in range(zne(4 + t % 2))) for t in range(4)) - (sum(zcf(6,e,a,b) * sum(zcf(6,f,c,d) * zKd(zps(6,e,a,b),zps(6,f,c,d)) for f in range(zne(6))) for e in range(zne(6))) + sum(zcf(7,e,a,b) * sum(zcf(7,f,c,d) * zKd(zps(7,e,a,b),zps(7,f,c,d)) for f in range(zne(7))) for e in range(zne(7))) + 2 * sum(zcf(6,e,a,b) * sum(zcf(7,f,c,d) * zKx(zps(6,e,a,b),zps(7,f,c,d)) for f in range(zne(7))) for e in range(zne(6))))
def zW0(s: Nat, a: Nat, b: Nat, c: Nat, d: Nat) -> Real:
    return zW00(a,b,c,d) + zlO(s) * (2 * zW01(a,b,c,d) + (1 + ztg()) * zlO(s) * zW11(a,b,c,d))
@table(2,2,zM,zM)
def zBz(s: Nat, m: Nat, a: Nat, b: Nat) -> Real:
    return 2 * (zpp(s,m,a,b) / 2 + zpp(s,m,b,a) / 2 + zlO(s) * sum(zcf(4,e,a,b) * zC1(m,zps(4,e,a,b)) for e in range(zne(4))) - sum(sum(zcf(t,e,a,b) * zXC(t,m,zps(t,e,a,b)) for e in range(zne(t))) + zlO(s) * sum(zcf(4 + t % 2,e,a,b) * zOXC(t,m,zps(4 + t % 2,e,a,b)) for e in range(zne(4 + t % 2))) for t in range(4))) - sum((zCC(m,n) - sum(zCXC(t,m,n) for t in range(4))) * zZ(s,n,a,b) for n in range(2)) - 2 * zNT(s,m) * zZ(s,m,a,b)
def zW1(s: Nat, a: Nat, b: Nat, c: Nat, d: Nat) -> Real:
    return zW0(s,a,b,c,d) + sum(zZ(s,m,a,b) * zBz(s,m,c,d) for m in range(2))

# The sum of squares.
def zDD(s: Nat, e: Nat, t: Nat, a: Nat, b: Nat) -> Real: ...
def zU0(s: Nat, e: Nat, t: Nat, a: Nat, b: Nat) -> Real: ...
def znv(s: Nat, e: Nat, t: Nat) -> Real: ...
def zmu(s: Nat, e: Nat) -> Real: ...
def zBe(s: Nat) -> Real: ...
def zgi(e: Nat, a: Nat, b: Nat) -> Nat: ...
def zfi(a: Nat, b: Nat) -> Nat: ...
def dF() -> Nat: ...
def zBDB(t: Nat, s: Nat, i: Nat, j: Nat) -> Nat: ...
def zBD0(s: Nat, i: Nat, j: Nat) -> Real:
    return zig(sum(zBDB(t,s,i,j) * 256**t for t in range(4))) / 2**25
@table(2,dG(),dG())
def zBD(s: Nat, i: Nat, j: Nat) -> Real:
    return zBD0(s,max(i,j),min(i,j)) + (zBe(s) if i == j else 0)
def zFDB(t: Nat, s: Nat, e: Nat, i: Nat, j: Nat) -> Nat: ...
def zFD0(s: Nat, e: Nat, i: Nat, j: Nat) -> Real:
    return zig(sum(zFDB(t,s,e,i,j) * 256**t for t in range(4))) / 2**25
@table(2,2,dF(),dF())
def zFD(s: Nat, e: Nat, i: Nat, j: Nat) -> Real:
    return zFD0(s,e,max(i,j),min(i,j)) + (zBe(s) if i == j else 0)
def zFl(s: Nat, e: Nat, a: Nat, b: Nat, c: Nat, d: Nat) -> Real:
    return zFD(s,e,zfi(a,b),zfi(c,d))
def zUm(s: Nat, e: Nat, t: Nat, a: Nat, b: Nat) -> Real:
    return zU0(s,e,t,max(a,b),min(a,b))
@table(2,3,zM,zM)
def zNJ(s: Nat, k: Nat, c: Nat, d: Nat) -> Real:
    return sum(zNk(k + 1,l + 1) / 2 * zJ(s,l,c,d) for l in range(3))
@table(2,zM,zM,zM,zM)
def zBJ(s: Nat, a: Nat, b: Nat, c: Nat, d: Nat) -> Real:
    return sum(zJ(s,k,a,b) * zNJ(s,k,c,d) for k in range(3))
def zB(s: Nat, e: Nat, t: Nat, a: Nat, b: Nat, c: Nat, d: Nat) -> Real:
    return zBD(s,zgi(e,a,b),zgi(t,c,d)) + zBJ(s,a,b,c,d)
def zcnt(e: Nat, t: Nat) -> Real:
    return (real(3) if t == 0 else 2) - (real(1) if e == t else 0)
def zKK0(s: Nat, e: Nat, t: Nat, a: Nat, b: Nat, c: Nat, d: Nat) -> Real:
    return zW0(s,a,b,c,d) - zB(s,e,t,c,a,b,d) - zB(s,t,e,d,b,a,c) + (0 if e == t else zFl(s,e,d,a,b,c)) + (0 if t == e else zFl(s,t,c,b,a,d)) + (zDD(s,e,t,a,c) if b == d else 0) + (zDD(s,t,e,b,d) if a == c else 0)
def zKK1(s: Nat, e: Nat, t: Nat, a: Nat, b: Nat, c: Nat, d: Nat) -> Real:
    return zW1(s,a,b,c,d) - zB(s,e,t,c,a,b,d) - zB(s,t,e,d,b,a,c) + (0 if e == t else zFl(s,e,d,a,b,c)) + (0 if t == e else zFl(s,t,c,b,a,d)) + (zDD(s,e,t,a,c) if b == d else 0) + (zDD(s,t,e,b,d) if a == c else 0)
assert all(zgi(e,a,b) < dG() for e in range(2) for a in range(zM) for b in range(zM))
assert all(zfi(a,b) < dF() for a in range(zM) for b in range(zM))
assert all(psd(dF(),lambda i,j: zFD(s,e,i,j)) for s in range(2) for e in range(2))
assert all(psd(dG(),lambda i,j: zBD(s,i,j)) for s in range(2))
assert all(0 <= znv(s,e,t) and psd(zM,lambda a,b: zUm(s,e,t,a,b)) and psd(zM,lambda a,b: zDD(s,e,t,a,b) - zCp(s,a,b) + zUm(s,e,t,a,b) + (znv(s,e,t) if a == b else 0)) for s in range(2) for e in range(2) for t in range(2))
assert all(sum(sum(zUm(s,t,e,a,a) for a in range(zM)) + zcnt(e,t) * znv(s,t,e) for t in range(2)) <= zmu(s,e) and psd(zM,lambda b,d: zh(s,b,d) - sum(zB(s,e,e,a,b,a,d) for a in range(zM)) - sum(zFl(s,e,a,b,a,d) for a in range(zM)) - zBD(s,0,zgi(e,b,d)) - zBD(s,zgi(e,b,d),0) - zcnt(e,0) * zDD(s,e,0,b,d) - zcnt(e,1) * zDD(s,e,1,b,d) + (zmu(s,e) if b == d else 0)) for s in range(2) for e in range(2))
def zKa(s: Nat, e: Nat, a: Nat, b: Nat, c: Nat, d: Nat) -> Real:
    return (zKK0(s,e,e,a,b,c,d) - zKK0(s,e,e,a,b,d,c) - (zKK0(s,e,e,b,a,c,d) - zKK0(s,e,e,b,a,d,c))) if b < a and d < c else real(1) if a == c and b == d else 0
assert all(psd(zM * zM,lambda i,j: zKa(s,e,i // zM,i % zM,j // zM,j % zM)) for s in range(2) for e in range(2))
assert all(psd(zM * zM,lambda i,j: zKK1(s,0,1,i // zM,i % zM,j // zM,j % zM)) for s in range(2))
def zBnd(s: Nat) -> Real:
    return 5 * zeps(s) - zBD(s,0,0) - 10 * zq() - 3 * zmu(s,0) - 2 * zmu(s,1) - (zNk(0,0) + 5 * zw0()) / 2 - zEu()
assert 0 < zlam(0) and zlam(1) < 0 and 2.027345 <= show(zBnd(0) / zlam(0)) and show(zBnd(1) / zlam(1)) < 2.515156
```

The certificate's arrays, by value or by size: zeA0: 608 × 5 × 5; zeb: 608 × 3 × 5; zec0: 608; zec1: 608; zEu = -18.84211073974878; dE = 608; dM = 56; dP = 104; dN = 531; dL = 13; zlam = [0.25, -0.45]; zlO = [0.24, -0.235]; zeps = [-0.025000000000000022, -0.605]; zkU = [0.19, 0.103]; zeta = [0.23, 0.3]; ztT = 0.06; ztU = 0.05; zcL = 0.005; zk2 = 0.3; zaH = 0.0009765625; zq = 0.021642666666666668; zk0 = 1.5; zc1 = 0.158; ztg = 2.2; zah = 0.33; dR = [76000, 325000, 1500000]; zG0: 7; zGw: 7 × 34; zGt: 7 × 34; zGn = [34, 9, 10, 10, 10, 10, 10]; zkc: 4 × 16; zkt: 4 × 16; zkn = [16, 8, 4, 3]; dJ = 10; zgk: 531; zga: 531; zgx: 531; zgy: 531; zgz: 531; zok: 4 × 6; zoa: 4 × 6; zox: 4 × 6; zoy: 4 × 6; zoz: 4 × 6; zC0: 104 × 56; zOd: 56 × 56; zJd: 2 × 3 × 56 × 56; zh: 2 × 56 × 56; dRep: 531; zbp: 2 × 3 × 164; zbc: 2 × 6189; zil: 2 × 6189 × 3; zih: 2 × 6189 × 3; zn0 = [2916, 2877]; znl = [3053, 3095]; zroot = [6104, 6188]; zst: 2 × 6189; zen: 2 × 6189; zax: 2 × 6189; zcl: 2 × 6189; zcr: 2 × 6189; zn1 = [191, 178]; dPar: 2 × 531; zwS: 2 × 2 × 531; zDr: 2 × 6 × 531; zDc: 2 × 531; zBd: 2 × 191 × 531; zEs: 2 × 2916; zEt: 2 × 191; zpp: 2 × 2 × 56 × 56; zZ0: 2 × 2 × 56 × 56; dQ = 191; dB = 2916; dU = 164; zCdB: 6 × 2 × 531 × 531; zDB: 4 × 2 × 6 × 531 × 531; zEEB: 2 × 2 × 2916 × 191; zdEB: 4 × 2 × 2 × 531 × 531; zpaB: 4 × 2 × 2 × 531 × 531; zck: 2 × 13; ….

The calls to `show` printed:

```text
[-6.887735155409006129258890e-10 +/- 2.36e-27]
[0.004017604578511524082103291 +/- 1.21e-10]
[0.002891940965424819527776838 +/- 1.19e-11]
[0.003995446297163186996645909 +/- 1.62e-10]
[0.002650703579615234504237542 +/- 1.56e-11]
[2.027345634803400713709988 +/- 4.51e-25]
[2.515154802757522416464017 +/- 1.22e-25]
```

## Proof

Comments that start with `-->` or `/->` are Lean's own output: what is new in the first goal and its hypotheses before the next tactic, apart from very long entries. In them, … is a subterm that hasn't changed since that goal or hypothesis was last shown.

```lean
noncomputable section
open MeasureTheory Topology
open Finset hiding pi
open Filter hiding pi
open Real (exp pi)
set_option maxHeartbeats 1000000
set_option maxRecDepth 10000
namespace BH
section
section basic
variable {X Y : Type*} [MeasureSpace X] [MeasureSpace Y]
structure IsM (f : X → ℝ) : Prop where
  m : Measurable f
  b : ∃ C, ∀ x, |f x| ≤ C
structure IsB (f : X → ℝ) : Prop where
  M : IsM f
  i : Integrable f
lemma IsM.const (c : ℝ) : IsM (fun _ : X => c) := ⟨measurable_const, |c|, fun _ => le_rfl⟩
lemma IsM.add {f g : X → ℝ} (hf : IsM f) (hg : IsM g) : IsM (fun x => f x + g x) := by
  obtain ⟨C, h⟩ := hf.b; obtain ⟨D, k⟩ := hg.b
  --> C : ℝ;  h : ∀ (x : X), |f x| ≤ C;  D : ℝ;  k : ∀ (x : X), |g x| ≤ D
  exact ⟨hf.m.add hg.m, C + D, fun x => (abs_add_le _ _).trans (add_le_add (h x) (k x))⟩
lemma IsM.mul {f g : X → ℝ} (hf : IsM f) (hg : IsM g) : IsM (fun x => f x * g x) := by
  obtain ⟨C, h⟩ := hf.b; obtain ⟨D, k⟩ := hg.b
  --> C : ℝ;  h : ∀ (x : X), |f x| ≤ C;  D : ℝ;  k : ∀ (x : X), |g x| ≤ D
  refine ⟨hf.m.mul hg.m, C * D, fun x => ?_⟩
  --> x : X  ⊢ |f x * g x| ≤ C * D
  rw [abs_mul]; /-> ⊢ |f x| * |g x| ≤ C * D -/ exact mul_le_mul (h x) (k x) (abs_nonneg _) ((abs_nonneg _).trans (h x))
lemma IsM.sub {f g : X → ℝ} (hf : IsM f) (hg : IsM g) : IsM (fun x => f x - g x) := by
  simpa [sub_eq_add_neg] using hf.add ((IsM.const (-1)).mul hg)
lemma IsM.sum {ι} (s : Finset ι) {f : ι → X → ℝ} (h : ∀ i ∈ s, IsM (f i)) : IsM (fun x => ∑ i ∈ s, f i x) := by
  rw [← Finset.sum_fn]
  --> ⊢ IsM (∑ c ∈ s, f c)
  exact Finset.sum_induction _ IsM (fun _ _ => IsM.add) (IsM.const 0) h
lemma IsM.comp {f : X → ℝ} (hf : IsM f) {g : Y → X} (hg : Measurable g) : IsM (fun y => f (g y)) :=
  ⟨hf.m.comp hg, hf.b.imp fun _ h y => h _⟩
lemma IsM.int {f g : X → ℝ} (hf : IsM f) (hg : Integrable g) : Integrable (fun x => f x * g x) := by
  obtain ⟨C, h⟩ := hf.b
  --> C : ℝ;  h : ∀ (x : X), |f x| ≤ C
  exact hg.bdd_mul hf.m.aestronglyMeasurable (ae_of_all _ h)
lemma IsM.mulB {f g : X → ℝ} (hf : IsM f) (hg : IsB g) : IsB (fun x => f x * g x) :=
  ⟨hf.mul hg.M, hf.int hg.i⟩
lemma IsB.add {f g : X → ℝ} (hf : IsB f) (hg : IsB g) : IsB (fun x => f x + g x) := ⟨hf.M.add hg.M, hf.i.add hg.i⟩
lemma IsB.sq {f : X → ℝ} (hf : IsB f) : Integrable (fun x => f x ^ 2) := by
  simpa [pow_two] using hf.M.int hf.i
lemma IsB.comp {f : X → ℝ} (hf : IsB f) {g : Y → X} (hg : MeasurePreserving g) : IsB (fun y => f (g y)) :=
  ⟨hf.M.comp hg.measurable, hg.integrable_comp_of_integrable hf.i⟩
variable (X) in
/-- Bounded integrable functions. -/
@[ext] structure Bd where
  f : X → ℝ
  B : IsB f
instance : CoeFun (Bd X) (fun _ => X → ℝ) := ⟨Bd.f⟩
instance : Zero (Bd X) := ⟨⟨fun _ => 0, IsM.const 0, integrable_zero _ _ _⟩⟩
instance : Add (Bd X) := ⟨fun f g => ⟨_, f.B.add g.B⟩⟩
instance : SMul ℝ (Bd X) := ⟨fun c g => ⟨_, (IsM.const c).mulB g.B⟩⟩
instance : Neg (Bd X) := ⟨fun g => (-1 : ℝ) • g⟩
@[simp] lemma Bd.zero_f (x : X) : (0 : Bd X) x = 0 := rfl
@[simp] lemma Bd.add_f (f g : Bd X) (x) : (f + g) x = f x + g x := rfl
@[simp] lemma Bd.smul_f (c : ℝ) (g : Bd X) (x) : (c • g) x = c * g x := rfl
@[simp] lemma Bd.neg_f (g : Bd X) (x) : (-g) x = - g x := neg_one_mul _
instance : AddCommGroup (Bd X) where
  add_assoc a b c := by ext; /-> x✝ : X  ⊢ (a + b + c).f x✝ = (a + (b + c)).f x✝ -/ simp [add_assoc]
  zero_add a := by ext; /-> x✝ : X  ⊢ (0 + a).f x✝ = a.f x✝ -/ simp
  add_zero a := by ext; /-> x✝ : X  ⊢ (a + 0).f x✝ = a.f x✝ -/ simp
  nsmul := nsmulRec
  zsmul := zsmulRec
  neg_add_cancel a := by ext; /-> x✝ : X  ⊢ (-a + a).f x✝ = Bd.f 0 x✝ -/ simp
  add_comm a b := by ext; /-> x✝ : X  ⊢ (a + b).f x✝ = (b + a).f x✝ -/ simp [add_comm]
instance : Module ℝ (Bd X) where
  one_smul a := by ext; /-> x✝ : X  ⊢ (1 • a).f x✝ = a.f x✝ -/ simp
  mul_smul a b c := by ext; /-> x✝ : X  ⊢ ((a * b) • c).f x✝ = (a • b • c).f x✝ -/ simp [mul_assoc]
  smul_zero a := by ext; /-> x✝ : X  ⊢ (a • 0).f x✝ = Bd.f 0 x✝ -/ simp
  smul_add a b c := by ext; /-> x✝ : X  ⊢ (a • (b + c)).f x✝ = (a • b + a • c).f x✝ -/ simp [mul_add]
  add_smul a b c := by ext; /-> x✝ : X  ⊢ ((a + b) • c).f x✝ = (a • c + b • c).f x✝ -/ simp [add_mul]
  zero_smul a := by ext; /-> x✝ : X  ⊢ (0 • a).f x✝ = Bd.f 0 x✝ -/ simp
@[simp] lemma Bd.sub_f (f g : Bd X) (x) : (f - g) x = f x - g x := by simp [sub_eq_add_neg]
@[simp] lemma Bd.sum_f {ι} (s : Finset ι) (f : ι → Bd X) (x) : (∑ i ∈ s, f i) x = ∑ i ∈ s, f i x :=
  map_sum (AddMonoidHom.mk' (fun f : Bd X => f x) fun _ _ => rfl) _ _
lemma Bd.M (f : Bd X) : IsM f := f.B.M
lemma Bd.i2 (f g : Bd X) : Integrable (fun x => f x * g x) := f.M.int g.B.i
def ip : Bd X →ₗ[ℝ] Bd X →ₗ[ℝ] ℝ := LinearMap.mk₂ ℝ (fun f g => ∫ x, f x * g x)
  (fun f g h => by simp [add_mul, integral_add (f.i2 h) (g.i2 h)])
  (fun c g h => by simp [mul_assoc, integral_const_mul])
  (fun f g h => by simp [mul_add, integral_add (f.i2 g) (f.i2 h)])
  (fun c g h => by simp [mul_left_comm _ c, integral_const_mul])
lemma ip_def (f g : Bd X) : ip f g = ∫ x, f x * g x := rfl
lemma ip_comm (f g : Bd X) : ip f g = ip g f := by simp [ip_def, mul_comm]
lemma ip_nonneg (f : Bd X) : 0 ≤ ip f f := integral_nonneg fun _ => mul_self_nonneg _
def mulOp {w : X → ℝ} (h : IsM w) : Bd X →ₗ[ℝ] Bd X where
  toFun f := ⟨_, h.mulB f.B⟩
  map_add' f g := by ext; /-> x✝ : X  ⊢ { f := fun x => w x * (f + g).f x, B := ⋯ }.f x✝ = ({ f := fun x => w x * f.f x, B := ⋯ } + { f := fun x => w x * g.f x, B := ⋯ }).f x✝ -/ simp [mul_add]
  map_smul' f g := by ext; simp; /-> x✝ : X  ⊢ w x✝ * (f * g.f x✝) = f * (w x✝ * g.f x✝) -/ ring
@[simp] lemma mulOp_f {w : X → ℝ} (h : IsM w) (f : Bd X) (x) : mulOp h f x = w x * f x := rfl
lemma mulOp_adj {w : X → ℝ} (h : IsM w) (f g : Bd X) : ip (mulOp h f) g = ip f (mulOp h g) := by
  simp only [ip_def, mulOp_f]; congr 1; ext; /-> x✝ : X  ⊢ w x✝ * f.f x✝ * g.f x✝ = f.f x✝ * (w x✝ * g.f x✝) -/ ring
def pull {g : Y → X} (h : MeasurePreserving g) : Bd X →ₗ[ℝ] Bd Y where
  toFun f := ⟨_, f.B.comp h⟩
  map_add' f g := rfl
  map_smul' f g := rfl
@[simp] lemma pull_f {g : Y → X} (h : MeasurePreserving g) (f : Bd X) (y) : pull h f y = f (g y) := rfl

/-- `f` is integrable, with integral `v`. -/
structure HI (f : X → ℝ) (v : ℝ) : Prop where
  i : Integrable f
  e : ∫ x, f x = v
variable {f g : X → ℝ} {u v : ℝ}
lemma hi (h : Integrable f) : HI f (∫ x, f x) := ⟨h, rfl⟩
lemma hip (f g : Bd X) : HI (fun x => f x * g x) (ip f g) := hi (f.i2 g)
lemma HI.add (h : HI f u) (k : HI g v) : HI (fun x => f x + g x) (u + v) :=
  ⟨h.i.add k.i, by rw [integral_add h.i k.i, h.e, k.e]⟩
lemma HI.sub (h : HI f u) (k : HI g v) : HI (fun x => f x - g x) (u - v) :=
  ⟨h.i.sub k.i, by rw [integral_sub h.i k.i, h.e, k.e]⟩
lemma HI.mul (h : HI f u) (c : ℝ) : HI (fun x => c * f x) (c * u) :=
  ⟨h.i.const_mul c, by rw [integral_const_mul, h.e]⟩
lemma HI.sum {ι} (s : Finset ι) {f : ι → X → ℝ} {v : ι → ℝ} (h : ∀ i ∈ s, HI (f i) (v i)) :
    HI (fun x => ∑ i ∈ s, f i x) (∑ i ∈ s, v i) := …  -- left out, as it's much like another proof
lemma HI.cg (h : HI f u) (e : ∀ x, g x = f x) : HI g u := by rwa [funext e]
lemma HI.cv (h : HI f u) (e : ∀ x, g x = f x) (e' : v = u) : HI g v := e' ▸ h.cg e
lemma HI.le (h : HI f u) (k : HI g v) (e : ∀ x, f x ≤ g x) : u ≤ v := h.e ▸ k.e ▸ integral_mono h.i k.i e
lemma HI.le_ae (h : HI f u) (k : HI g v) (e : ∀ᵐ x, f x ≤ g x) : u ≤ v := h.e ▸ k.e ▸ integral_mono_ae h.i k.i e
lemma HI.pos (h : HI f u) (e : ∀ x, 0 ≤ f x) : 0 ≤ u := h.e ▸ integral_nonneg e
lemma HI.uq (h : HI f u) (k : HI g v) (e : ∀ x, f x = g x) : u = v := h.e.symm.trans (k.cg e).e
lemma HI.of (e : ∫ x, f x = u) (h : u ≠ 0) : HI f u := ⟨.of_integral_ne_zero (e ▸ h), e⟩
lemma HI.comp (h : HI f u) {g : Y → X} (hg : MeasurePreserving g) : HI (fun y => f (g y)) u :=
  ⟨hg.integrable_comp_of_integrable h.i, by
    rw [← integral_map hg.measurable.aemeasurable (by rw [hg.map_eq]; exact h.i.1), hg.map_eq, h.e]⟩
lemma HI.fst [SFinite (volume : Measure X)] [SFinite (volume : Measure Y)] {f : X × Y → ℝ} (h : HI f u) :
    HI (fun x => ∫ y, f (x, y)) u := ⟨h.i.integral_prod_left, (integral_prod _ h.i).symm.trans h.e⟩
lemma HI.snd [SFinite (volume : Measure X)] [SFinite (volume : Measure Y)] {f : X × Y → ℝ} (h : HI f u) :
    HI (fun y => ∫ x, f (x, y)) u := ⟨h.i.integral_prod_right, (integral_prod_symm _ h.i).symm.trans h.e⟩

lemma fatou {F : ℝ → X → ℝ} {C : ℝ} (hm : Measurable f) (h0 : ∀ x, 0 ≤ f x)
    (hF : ∀ᶠ t in 𝓝[>] 0, Integrable (F t) ∧ (∀ x, 0 ≤ F t x) ∧ ∫ x, F t x ≤ C)
    (hl : ∀ x, f x ≠ 0 → Tendsto (F · x) (𝓝[>] 0) (𝓝 (f x))) : Integrable f ∧ ∫ x, f x ≤ C := by
  obtain ⟨s, hs, h⟩ := exists_seq_forall_of_frequently hF.frequently
  --> s : ℕ → ℝ;  hs : Tendsto s atTop (𝓝[>] 0)
  --> h : ∀ (n : ℕ), Integrable (F (s n)) volume ∧ (∀ (x : X), 0 ≤ F (s n) x) ∧ ∫ (x : X), F (s n) x ≤ C
  have hC : 0 ≤ C := (integral_nonneg (h 0).2.1).trans (h 0).2.2
  have : ∫⁻ x, ENNReal.ofReal (f x) ≤ ENNReal.ofReal C := by
    refine le_trans (lintegral_mono fun x => ?_) ((lintegral_liminf_le' (u := atTop) (f := fun n x => ENNReal.ofReal (F (s n) x))
      fun n => (h n).1.aemeasurable.ennreal_ofReal).trans ?_)
    --> x : X  ⊢ ENNReal.ofReal (f x) ≤ liminf (fun i => ENNReal.ofReal (F (s i) x)) atTop
    · by_cases e : f x = 0
      --> e : f x = 0
      · simp [e]
      --> e : ¬f x = 0
      · exact (ENNReal.tendsto_ofReal ((hl x e).comp hs)).liminf_eq.ge
    --> ⊢ liminf (fun i => ∫⁻ (a : X), ENNReal.ofReal (F (s i) a)) atTop ≤ ENNReal.ofReal C
    · refine liminf_le_of_frequently_le' (.of_forall fun n => ?_)
      --> n : ℕ  ⊢ ∫⁻ (a : X), ENNReal.ofReal (F (s n) a) ≤ ENNReal.ofReal C
      rw [← ofReal_integral_eq_lintegral_ofReal (h n).1 (ae_of_all _ (h n).2.1)]
      --> ⊢ ENNReal.ofReal (∫ (x : X), F (s n) x) ≤ ENNReal.ofReal C
      exact ENNReal.ofReal_le_ofReal (h n).2.2
  have hi : Integrable f := ⟨hm.aestronglyMeasurable, (hasFiniteIntegral_iff_ofReal (ae_of_all _ h0)).2 (this.trans_lt ENNReal.ofReal_lt_top)⟩
  rw [← ofReal_integral_eq_lintegral_ofReal hi (ae_of_all _ h0)] at this
  --> this : ENNReal.ofReal (∫ (x : X), f x) ≤ ENNReal.ofReal C
  exact ⟨hi, (ENNReal.ofReal_le_ofReal_iff hC).1 this⟩
end basic

lemma nsq (p : Space) : ‖p‖ ^ 2 = p 0 ^ 2 + p 1 ^ 2 + p 2 ^ 2 := by
  simp [EuclideanSpace.norm_sq_eq, Fin.sum_univ_three]
def ee (d : Fin 3) : Space := EuclideanSpace.single d 1
lemma nsq_line (p : Space) (d) (t : ℝ) : ‖p + t • ee d‖ ^ 2 = ‖p‖ ^ 2 + 2 * p d * t + t ^ 2 := by
  rw [nsq, nsq]; fin_cases d <;> simp [ee] <;> ring
lemma coord_le (p : Space) (d) : |p d| ≤ ‖p‖ := PiLp.norm_apply_le p d
def LD {E} [AddCommGroup E] [Module ℝ E] (f g : E → ℝ) (v : E) := ∀ x, HasDerivAt (fun t : ℝ => f (x + t • v)) (g x) 0

section hardy
variable {E : Type*} [NormedAddCommGroup E] [NormedSpace ℝ E] [FiniteDimensional ℝ E] [MeasureSpace E] [BorelSpace E]
  [(volume : Measure E).IsAddHaarMeasure]
lemma ibp {f g : Bd E} {F G : E → ℝ} {v : E} (h : LD f g v) (k : LD F G v) (hF : IsM F) (hG : IsM G) :
    ∃ u, HI (fun x => (G x - F x * F x) * f x ^ 2) u ∧ u ≤ ip g g := by
  have i1 := hG.int f.B.sq
  --> i1 : Integrable (fun x => G x * f.f x ^ 2) volume
  have i2 := hF.int ((f.i2 g).const_mul 2)
  --> i2 : Integrable (fun x => F x * (2 * (f.f x * g.f x))) volume
  have := integral_bilinear_hasLineDerivAt_right_eq_neg_left_of_integrable (μ := volume) (B := ContinuousLinearMap.mul ℝ ℝ)
    (f := F) (f' := G) (g := fun x => f x ^ 2) (g' := fun x => 2 * (f x * g x)) (v := v) i1 i2 (hF.int f.B.sq)
    (by intro x; intros; exact k x) (by intro x; intros; /-> x : E;  a✝ : x ∈ tsupport F  ⊢ HasLineDerivAt ℝ (fun x => f.f x ^ 2) (2 * (f.f x * g.f x)) x v -/ exact ((h x).fun_pow 2).congr_deriv (by simp [mul_assoc]))
  --> this : ∫ (x : E), ((ContinuousLinearMap.mul ℝ ℝ) (F x)) (2 * (f.f x * g.f x)) = -∫ (x : E), ((ContinuousLinearMap.mul ℝ ℝ) (G x)) (f.f x ^ 2)
  simp only [ContinuousLinearMap.mul_apply'] at this
  --> this : ∫ (x : E), F x * (2 * (f.f x * g.f x)) = -∫ (x : E), G x * f.f x ^ 2
  have i3 := hi ((hG.sub (hF.mul hF)).int f.B.sq)
  --> i3 : HI (fun x => (G x - F x * F x) * f.f x ^ 2) (∫ (x : E), (G x - F x * F x) * f.f x ^ 2)
  refine ⟨_, i3, ?_⟩
  --> ⊢ ∫ (x : E), (G x - F x * F x) * f.f x ^ 2 ≤ (ip g) g
  have := i3.le (((hi i1).add (hi i2)).add (hip g g)) fun x => by nlinarith [sq_nonneg (F x * f x + g x)]
  --> this : ∫ (x : E), (G x - F x * F x) * f.f x ^ 2 ≤ ((∫ (x : E), G x * f.f x ^ 2) + …) + (ip g) g
  linarith
variable {f : Bd E} {g : Fin 3 → Bd E} {v : Fin 3 → E} {X : E → Space}
  (h : ∀ d, LD f (g d) (v d)) (hX : Continuous X) (hv : ∀ x d (t : ℝ), X (x + t • v d) = X x + t • ee d)
include h hX hv
lemma field (n : ℕ) (κ : ℝ) {ε : ℝ} (he : 0 < ε) : ∃ ρ : E → ℝ, IsM ρ ∧ (∀ x, ρ x = (√(‖X x‖ ^ 2 + ε))⁻¹ ∧ 0 ≤ ρ x ∧ (‖X x‖ * ρ x) ^ 2 ≤ 1) ∧
    ∃ u, HI (fun x => (κ * ρ x ^ (n+1) * (3 - (n+1) * (‖X x‖ * ρ x) ^ 2) - (κ * ρ x ^ n) ^ 2 * (‖X x‖ * ρ x) ^ 2) * f x ^ 2) u ∧
      u ≤ ∑ d, ip (g d) (g d) := by
  obtain ⟨ρ, hρ⟩ : ∃ ρ : E → ℝ, ρ = fun x => (√(‖X x‖ ^ 2 + ε))⁻¹ := ⟨_, rfl⟩
  have r0 x : 0 ≤ ρ x := by rw [hρ]; /-> ⊢ 0 ≤ (fun x => (√(‖X x‖ ^ 2 + ε))⁻¹) x -/ positivity
  have r1 x : ‖X x‖ * ρ x ≤ 1 := by
    rw [hρ]; /-> ⊢ ‖X x‖ * (fun x => (√(‖X x‖ ^ 2 + ε))⁻¹) x ≤ 1 -/ exact mul_inv_le_one_of_le₀ (Real.le_sqrt_of_sq_le (by linarith)) (by positivity)
  have m1 : IsM ρ := ⟨by rw [hρ]; fun_prop, (√ε)⁻¹, fun x => by
    --> x : E  ⊢ |ρ x| ≤ (√ε)⁻¹
    rw [abs_of_nonneg (r0 x), hρ]; dsimp only; gcongr; /-> ⊢ ε ≤ ‖X x‖ ^ 2 + ε -/ exact le_add_of_nonneg_left (by positivity)⟩
  have m2 d : IsM fun x => X x d * ρ x := ⟨Measurable.mul (by fun_prop) m1.m, 1, fun x => by
    --> d : Fin 3;  x : E  ⊢ |(X x).ofLp d * ρ x| ≤ 1
    rw [abs_mul, abs_of_nonneg (r0 x)]; /-> ⊢ |(X x).ofLp d| * ρ x ≤ 1 -/ exact (mul_le_mul_of_nonneg_right (coord_le _ _) (r0 x)).trans (r1 x)⟩
  have m3 (n : ℕ) : IsM fun x => κ * ρ x ^ n := by
    induction n with
    --> ⊢ IsM fun x => κ * ρ x ^ 0
    | zero => simpa using IsM.const κ
    --> ih : IsM fun x => κ * ρ x ^ n  ⊢ IsM fun x => κ * ρ x ^ (n + 1)
    | succ n ih => simpa [pow_succ, mul_assoc] using ih.mul m1
  have k d := ibp (h d) (by
    --> d : Fin 3
    --> ⊢ LD (fun x => κ * ρ x ^ n * ((X x).ofLp d * ρ x)) (fun x => κ * ρ x ^ (n + 1) * (1 - (↑n + 1) * ((X x).ofLp d * ρ x * ((X x).ofLp d * ρ x)))) (v d)
    intro x
    --> x : E  ⊢ HasDerivAt (fun t => … (x + t • v d)) (… x) 0
    have p : 0 < ‖X x‖ ^ 2 + ε := by positivity
    have d1 : HasDerivAt (fun t : ℝ => ρ (x + t • v d)) (- X x d * ρ x ^ 3) 0 := by
      simp only [hρ, hv, nsq_line]
      --> ⊢ HasDerivAt (fun t => (√(‖X x‖ ^ 2 + 2 * (X x).ofLp d * t + t ^ 2 + ε))⁻¹) (-(X x).ofLp d * (√(‖X x‖ ^ 2 + ε))⁻¹ ^ 3) 0
      refine (((((((hasDerivAt_id' (0:ℝ)).const_mul (2 * X x d)).const_add (‖X x‖ ^ 2)).fun_add (hasDerivAt_pow 2 0)).add_const ε).sqrt
        (by simpa using p.ne')).fun_inv (by simp; positivity)).congr_deriv ?_
      --> ⊢ -((2 * (X x).ofLp d * 1 + ↑2 * 0 ^ (2 - 1)) / (2 * √(‖X x‖ ^ 2 + 2 * (X x).ofLp d * 0 + 0 ^ 2 + ε))) / √(‖X x‖ ^ 2 + 2 * (X x).ofLp d * 0 + 0 ^ 2 + ε) ^ 2 = -(X x).ofLp d * (√(‖X x‖ ^ 2 + ε))⁻¹ ^ 3
      simp; /-> ⊢ -(2 * (X x).ofLp d / (2 * √(‖X x‖ ^ 2 + ε))) / √(‖X x‖ ^ 2 + ε) ^ 2 = -((X x).ofLp d * (√(‖X x‖ ^ 2 + ε) ^ 3)⁻¹) -/ field_simp
    have d2 : HasDerivAt (fun t : ℝ => X (x + t • v d) d) 1 0 := by
      simpa [hv, ee] using (hasDerivAt_id' (0:ℝ)).const_add (X x d)
    exact (((d2.fun_mul (d1.fun_pow (n+1))).const_mul κ).congr_deriv (by simp; ring)).congr_of_eventuallyEq
      (.of_forall fun t => by dsimp only; ring)) ((m3 n).mul (m2 d)) ((m3 (n+1)).mul ((IsM.const 1).sub ((IsM.const (n+1)).mul ((m2 d).mul (m2 d)))))
  --> k : ∀ (d : Fin 3), ∃ u, HI (fun x => (κ * ρ x ^ (n + 1) * (1 - (↑n + 1) * ((X x).ofLp d * ρ x * ((X x).ofLp d * ρ x))) - κ * ρ x ^ n * ((X x).ofLp d * ρ x) * (κ * ρ x ^ n * ((X x).ofLp d * ρ x))) * f.f x ^ 2) u ∧ u ≤ (ip (g d)) (g d)
  choose u hu hl using k
  --> u : Fin 3 → ℝ
  --> hu : ∀ (d : Fin 3), HI (fun x => (κ * ρ x ^ (n + 1) * (1 - (↑n + 1) * ((X x).ofLp d * ρ x * ((X x).ofLp d * ρ x))) - κ * ρ x ^ n * ((X x).ofLp d * ρ x) * (κ * ρ x ^ n * ((X x).ofLp d * ρ x))) * f.f x ^ 2) (u d)
  --> hl : ∀ (d : Fin 3), u d ≤ (ip (g d)) (g d)
  refine ⟨ρ, m1, fun x => ⟨by rw [hρ], r0 x, pow_le_one₀ (mul_nonneg (norm_nonneg _) (r0 x)) (r1 x)⟩, _,
    (HI.sum univ fun d _ => hu d).cg fun x => ?_, sum_le_sum fun d _ => hl d⟩
  --> x : E
  --> ⊢ … = ∑ i, (κ * ρ x ^ (n + 1) * (1 - (↑n + 1) * ((X x).ofLp i * ρ x * ((X x).ofLp i * ρ x))) - κ * ρ x ^ n * ((X x).ofLp i * ρ x) * (κ * ρ x ^ n * ((X x).ofLp i * ρ x))) * f.f x ^ 2
  simp only [Fin.sum_univ_three, mul_pow, nsq]; ring

lemma hardy : Integrable (fun x => ‖X x‖⁻¹ ^ 2 * f x ^ 2) ∧ ∫ x, ‖X x‖⁻¹ ^ 2 * f x ^ 2 ≤ 4 * ∑ d, ip (g d) (g d) := by
  have := f.M.m
  --> this : Measurable f.f
  apply fatou (F := fun ε x => (√(‖X x‖ ^ 2 + ε))⁻¹ ^ 2 * f x ^ 2) (by fun_prop) (fun x => by positivity)
  --> ⊢ ∀ᶠ (t : ℝ) in 𝓝[>] 0, Integrable (fun x => (√(‖X x‖ ^ 2 + t))⁻¹ ^ 2 * f.f x ^ 2) volume ∧ (∀ (x : E), 0 ≤ (√(‖X x‖ ^ 2 + t))⁻¹ ^ 2 * f.f x ^ 2) ∧ ∫ (x : E), (√(‖X x‖ ^ 2 + t))⁻¹ ^ 2 * f.f x ^ 2 ≤ 4 * ∑ d, (ip (g d)) (g d)
  · filter_upwards [self_mem_nhdsWithin] with ε he
    --> ε : ℝ;  he : ε ∈ Set.Ioi 0
    --> ⊢ Integrable (fun x => (√(‖X x‖ ^ 2 + ε))⁻¹ ^ 2 * f.f x ^ 2) volume ∧ (∀ (x : E), 0 ≤ (√(‖X x‖ ^ 2 + ε))⁻¹ ^ 2 * f.f x ^ 2) ∧ ∫ (x : E), (√(‖X x‖ ^ 2 + ε))⁻¹ ^ 2 * f.f x ^ 2 ≤ 4 * ∑ d, (ip (g d)) (g d)
    obtain ⟨ρ, m, r, u, hu, hl⟩ := field h hX hv 1 (1/2) he
    --> ρ : E → ℝ;  m : IsM ρ;  r : ∀ (x : E), ρ x = (√(‖X x‖ ^ 2 + ε))⁻¹ ∧ 0 ≤ ρ x ∧ (‖X x‖ * ρ x) ^ 2 ≤ 1
    --> u : ℝ
    --> hu : HI (fun x => (1 / 2 * ρ x ^ (1 + 1) * (3 - (↑1 + 1) * (‖X x‖ * ρ x) ^ 2) - (1 / 2 * ρ x ^ 1) ^ 2 * (‖X x‖ * ρ x) ^ 2) * f.f x ^ 2) u
    --> hl : u ≤ ∑ d, (ip (g d)) (g d)
    simp only [← fun x => (r x).1]
    --> ⊢ Integrable (fun x => ρ x ^ 2 * f.f x ^ 2) volume ∧ (∀ (x : E), 0 ≤ ρ x ^ 2 * f.f x ^ 2) ∧ ∫ (x : E), ρ x ^ 2 * f.f x ^ 2 ≤ 4 * ∑ d, (ip (g d)) (g d)
    have i : Integrable fun x => ρ x ^ 2 * f x ^ 2 := by simpa [pow_two] using (m.mul m).int f.B.sq
    refine ⟨i, fun x => by positivity, le_trans ((hi i).le (hu.mul 4) fun x => ?_) (by linarith)⟩
    --> x : E
    --> ⊢ ρ x ^ 2 * f.f x ^ 2 ≤ 4 * ((1 / 2 * ρ x ^ (1 + 1) * (3 - (↑1 + 1) * (‖X x‖ * ρ x) ^ 2) - (1 / 2 * ρ x ^ 1) ^ 2 * (‖X x‖ * ρ x) ^ 2) * f.f x ^ 2)
    have := mul_le_mul_of_nonneg_left (r x).2.2 (sq_nonneg (ρ x * f x))
    --> this : (ρ x * f.f x) ^ 2 * (‖X x‖ * ρ x) ^ 2 ≤ (ρ x * f.f x) ^ 2 * 1
    push_cast; /-> ⊢ ρ x ^ 2 * f.f x ^ 2 ≤ 4 * ((1 / 2 * ρ x ^ 2 * (3 - (1 + 1) * (‖X x‖ * ρ x) ^ 2) - …) * f.f x ^ 2) -/ linarith
  --> ⊢ ∀ (x : E), ‖X x‖⁻¹ ^ 2 * f.f x ^ 2 ≠ 0 → Tendsto (fun x_1 => (√(‖X x‖ ^ 2 + x_1))⁻¹ ^ 2 * f.f x ^ 2) (𝓝[>] 0) (𝓝 (‖X x‖⁻¹ ^ 2 * f.f x ^ 2))
  · intro x hx
    --> x : E;  hx : ‖X x‖⁻¹ ^ 2 * f.f x ^ 2 ≠ 0
    have n : ‖X x‖ ≠ 0 := fun e => hx (by simp [e])
    have : ContinuousAt (fun ε => (√(‖X x‖ ^ 2 + ε))⁻¹ ^ 2 * f x ^ 2) 0 := by fun_prop (disch := simpa using n)
    simpa using this.tendsto.mono_left (nhdsWithin_le_nhds (s := Set.Ioi 0))

lemma hydrogen {a : ℝ} (ha : 0 < a) : Integrable (fun x => ‖X x‖⁻¹ * f x ^ 2) ∧
    ∫ x, ‖X x‖⁻¹ * f x ^ 2 ≤ a * ∑ d, ip (g d) (g d) + 1 / (4 * a) * ip f f := by
  have := f.M.m
  --> this : Measurable f.f
  apply fatou (F := fun ε x => (√(‖X x‖ ^ 2 + ε))⁻¹ * f x ^ 2) (by fun_prop) (fun x => by positivity)
  --> ⊢ ∀ᶠ (t : ℝ) in 𝓝[>] 0, Integrable (fun x => (√(‖X x‖ ^ 2 + t))⁻¹ * f.f x ^ 2) volume ∧ (∀ (x : E), 0 ≤ (√(‖X x‖ ^ 2 + t))⁻¹ * f.f x ^ 2) ∧ ∫ (x : E), (√(‖X x‖ ^ 2 + t))⁻¹ * f.f x ^ 2 ≤ …
  · filter_upwards [self_mem_nhdsWithin] with ε he
    --> ε : ℝ;  he : ε ∈ Set.Ioi 0
    --> ⊢ Integrable (fun x => (√(‖X x‖ ^ 2 + ε))⁻¹ * f.f x ^ 2) volume ∧ (∀ (x : E), 0 ≤ (√(‖X x‖ ^ 2 + ε))⁻¹ * f.f x ^ 2) ∧ ∫ (x : E), (√(‖X x‖ ^ 2 + ε))⁻¹ * f.f x ^ 2 ≤ …
    obtain ⟨ρ, m, r, u, hu, hl⟩ := field h hX hv 0 (1/(2*a)) he
    --> ρ : E → ℝ;  m : IsM ρ;  r : ∀ (x : E), ρ x = (√(‖X x‖ ^ 2 + ε))⁻¹ ∧ 0 ≤ ρ x ∧ (‖X x‖ * ρ x) ^ 2 ≤ 1
    --> u : ℝ
    --> hu : HI (fun x => (1 / (2 * a) * ρ x ^ (0 + 1) * (3 - (↑0 + 1) * (‖X x‖ * ρ x) ^ 2) - (1 / (2 * a) * ρ x ^ 0) ^ 2 * (‖X x‖ * ρ x) ^ 2) * f.f x ^ 2) u
    --> hl : u ≤ ∑ d, (ip (g d)) (g d)
    simp only [← fun x => (r x).1]
    --> ⊢ Integrable (fun x => ρ x * f.f x ^ 2) volume ∧ (∀ (x : E), 0 ≤ ρ x * f.f x ^ 2) ∧ ∫ (x : E), ρ x * f.f x ^ 2 ≤ …
    have i := m.int f.B.sq
    --> i : Integrable (fun x => ρ x * f.f x ^ 2) volume
    refine ⟨i, fun x => mul_nonneg (r x).2.1 (sq_nonneg _), le_trans ((hi i).le ((hu.mul a).add ((hip f f).mul (1/(4*a)))) fun x => ?_) (by gcongr)⟩
    --> x : E
    --> ⊢ ρ x * f.f x ^ 2 ≤ a * ((1 / (2 * a) * ρ x ^ (0 + 1) * (3 - (↑0 + 1) * (‖X x‖ * ρ x) ^ 2) - (1 / (2 * a) * ρ x ^ 0) ^ 2 * (‖X x‖ * ρ x) ^ 2) * f.f x ^ 2) + 1 / (4 * a) * (f.f x * f.f x)
    have r0 := (r x).2.1
    --> r0 : 0 ≤ ρ x
    have := mul_nonneg (sub_nonneg.2 (r x).2.2) (by positivity : 0 ≤ (ρ x / 2 + 1 / (4 * a)) * f x ^ 2)
    --> this : 0 ≤ (1 - (‖X x‖ * ρ x) ^ 2) * ((ρ x / 2 + 1 / (4 * a)) * f.f x ^ 2)
    refine sub_nonneg.1 (this.trans_eq ?_)
    --> ⊢ (1 - (‖X x‖ * ρ x) ^ 2) * ((ρ x / 2 + 1 / (4 * a)) * f.f x ^ 2) = … - ρ x * f.f x ^ 2
    push_cast; field_simp; /-> ⊢ (1 - ‖X x‖ ^ 2 * ρ x ^ 2) * 2 * (ρ x * 4 * a + 2) * f.f x ^ 2 = f.f x ^ 2 * (ρ x * 4 * (2 * a * (3 - ‖X x‖ ^ 2 * ρ x ^ 2 * (0 + 1)) - ‖X x‖ ^ 2 * ρ x) + 2 ^ 2 - ρ x * 2 ^ 2 * 4 * a) -/ ring
  --> ⊢ ∀ (x : E), ‖X x‖⁻¹ * f.f x ^ 2 ≠ 0 → Tendsto (fun x_1 => (√(‖X x‖ ^ 2 + x_1))⁻¹ * f.f x ^ 2) (𝓝[>] 0) (𝓝 (‖X x‖⁻¹ * f.f x ^ 2))
  · intro x hx
    --> x : E;  hx : ‖X x‖⁻¹ * f.f x ^ 2 ≠ 0
    have n : ‖X x‖ ≠ 0 := fun e => hx (by simp [e])
    have : ContinuousAt (fun ε => (√(‖X x‖ ^ 2 + ε))⁻¹ * f x ^ 2) 0 := by fun_prop (disch := simpa using n)
    simpa using this.tendsto.mono_left (nhdsWithin_le_nhds (s := Set.Ioi 0))
end hardy
lemma int_cross {X} [MeasureSpace X] {w : X → ℝ} (f g : Bd X) (hw : Measurable w) (h0 : ∀ x, 0 ≤ w x)
    (hf : Integrable fun x => w x * f x ^ 2) (hg : Integrable fun x => w x * g x ^ 2) : Integrable fun x => w x * (f x * g x) := by
  refine (hf.add hg).mono' (hw.mul (f.M.m.mul g.M.m)).aestronglyMeasurable (ae_of_all _ fun x => ?_)
  --> x : X  ⊢ ‖w x * (f.f x * g.f x)‖ ≤ ((fun x => w x * f.f x ^ 2) + fun x => w x * g.f x ^ 2) x
  simp only [Pi.add_apply, Real.norm_eq_abs]
  --> ⊢ |w x * (f.f x * g.f x)| ≤ w x * f.f x ^ 2 + w x * g.f x ^ 2
  rw [abs_mul, abs_of_nonneg (h0 x), ← mul_add]
  --> ⊢ w x * |f.f x * g.f x| ≤ w x * (f.f x ^ 2 + g.f x ^ 2)
  exact mul_le_mul_of_nonneg_left (abs_le.2 ⟨by nlinarith [sq_nonneg (f x + g x)], by nlinarith [sq_nonneg (f x - g x)]⟩) (h0 x)
end
section
def dot (n : ℕ) (x y : ℕ → ℝ) := ∑ i ∈ range n, x i * y i
def mv (n : ℕ) (A : ℕ → ℕ → ℝ) (x : ℕ → ℝ) (i : ℕ) := ∑ j ∈ range n, A i j * x j
def fro (n : ℕ) (A B : ℕ → ℕ → ℝ) := ∑ i ∈ range n, ∑ j ∈ range n, A i j * B i j
def fro4 (n : ℕ) (A B : ℕ → ℕ → ℕ → ℕ → ℝ) := ∑ a ∈ range n, ∑ b ∈ range n, fro n (A a b) (B a b)
lemma sc {M} [AddCommMonoid M] {n : ℕ} {f g : ℕ → M} (h : ∀ i < n, f i = g i) : ∑ i ∈ range n, f i = ∑ i ∈ range n, g i :=
  sum_congr rfl fun i hi => h i (mem_range.1 hi)
macro "sums" : tactic => `(tactic| ((repeat (apply Finset.sum_congr rfl; intro _ _)); ring))
lemma s3 {M α β γ} [AddCommMonoid M] (s : Finset α) (t : Finset β) (u : Finset γ) (f : α → β → γ → M) :
    ∑ a ∈ s, ∑ b ∈ t, ∑ c ∈ u, f a b c = ∑ c ∈ u, ∑ a ∈ s, ∑ b ∈ t, f a b c := (sum_congr rfl fun _ _ => sum_comm).trans sum_comm
lemma s4 {M α β γ δ} [AddCommMonoid M] (s : Finset α) (t : Finset β) (u : Finset γ) (v : Finset δ) (f : α → β → γ → δ → M) :
    ∑ a ∈ s, ∑ b ∈ t, ∑ c ∈ u, ∑ d ∈ v, f a b c d = ∑ c ∈ u, ∑ d ∈ v, ∑ a ∈ s, ∑ b ∈ t, f a b c d :=
  (s3 ..).trans (sum_congr rfl fun _ _ => s3 ..)
lemma sum_lt {M} [AddCommMonoid M] {m n : ℕ} (h : m ≤ n) (f : ℕ → M) : ∑ i ∈ range n, (if i < m then f i else 0) = ∑ i ∈ range m, f i := by
  rw [← sum_filter]; congr 1; ext; simp; omega
section
variable {n m : ℕ} (x y z : ℕ → ℝ) (A B : ℕ → ℕ → ℝ) (c : ℝ)
lemma dot_comm : dot n x y = dot n y x := by simp [dot, mul_comm]
lemma dot_add : dot n x (y + z) = dot n x y + dot n x z := by simp [dot, mul_add, sum_add_distrib]
lemma dot_sub : dot n x (y - z) = dot n x y - dot n x z := by simp [dot, mul_sub]
lemma dot_smul : dot n x (c • y) = c * dot n x y := by simp [dot, mul_sum, mul_left_comm]
lemma dot_sum (s : Finset ℕ) (f : ℕ → ℕ → ℝ) : dot n x (∑ k ∈ s, f k) = ∑ k ∈ s, dot n x (f k) := by
  simp only [dot, Finset.sum_apply, mul_sum]; /-> ⊢ ∑ x_1 ∈ range n, ∑ i ∈ s, x x_1 * f i x_1 = ∑ k ∈ s, ∑ i ∈ range n, x i * f k i -/ exact sum_comm
lemma dot_nonneg : 0 ≤ dot n x x := sum_nonneg fun _ _ => mul_self_nonneg _
lemma mv_add : mv n (fun i j => A i j + B i j) x = mv n A x + mv n B x := by ext; /-> ⊢ mv n (fun i j => A i j + B i j) x x✝ = (mv n A x + mv n B x) x✝ -/ simp [mv, add_mul, sum_add_distrib]
lemma mv_sub : mv n (fun i j => A i j - B i j) x = mv n A x - mv n B x := by ext; /-> ⊢ mv n (fun i j => A i j - B i j) x x✝ = (mv n A x - mv n B x) x✝ -/ simp [mv, sub_mul]
lemma mv_smul : mv n (fun i j => c * A i j) x = c • mv n A x := by ext; /-> ⊢ mv n (fun i j => c * A i j) x x✝ = (c • mv n A x) x✝ -/ simp [mv, mul_sum, mul_assoc]
lemma mv_sum (F : ℕ → ℕ → ℕ → ℝ) : mv n (fun i j => ∑ k ∈ range m, F k i j) x = ∑ k ∈ range m, mv n (F k) x := by
  ext; simp only [mv, Finset.sum_apply, sum_mul]; /-> ⊢ ∑ x_1 ∈ range n, ∑ i ∈ range m, F i x✝ x_1 * x x_1 = ∑ c ∈ range m, ∑ j ∈ range n, F c x✝ j * x j -/ exact sum_comm
lemma mv_mm : mv n (fun i j => ∑ k ∈ range m, A i k * B k j) x = mv m A (mv n B x) := by
  ext; simp only [mv, sum_mul, mul_sum, mul_assoc]; /-> ⊢ ∑ x_1 ∈ range n, ∑ x_2 ∈ range m, A x✝ x_2 * (B x_2 x_1 * x x_1) = ∑ j ∈ range m, ∑ i ∈ range n, A x✝ j * (B j i * x i) -/ exact sum_comm
lemma dot_tr : dot n x (mv m (fun i j => A j i) y) = dot m (mv n A x) y := by
  simp only [dot, mv, sum_mul, mul_sum]; rw [sum_comm]; /-> ⊢ ∑ y_1 ∈ range m, ∑ x_1 ∈ range n, x x_1 * (A y_1 x_1 * y y_1) = ∑ i ∈ range m, ∑ i_1 ∈ range n, A i i_1 * x i_1 * y i -/ sums
lemma dot_tm {l} : dot l x (mv n (fun i j => ∑ k ∈ range m, A k i * B k j) y) = dot m (mv l A x) (mv n B y) := by
  rw [mv_mm y (fun i k => A k i), dot_tr]
lemma mv_cut (h : m ≤ n) : mv n (fun i j => if j < m then A i j else 0) x = mv m A x := by
  ext; /-> ⊢ mv n (fun i j => if j < m then A i j else 0) x x✝ = mv m A x x✝ -/ simp only [mv, ite_mul, zero_mul, sum_lt h]
lemma dot_cut {l} (h : m ≤ n) : dot n x (mv l (fun i j => if i < m then A i j else 0) y) = dot m x (mv l A y) := by
  simp [dot, mv, sum_lt h]
lemma qf_eq : dot n x (mv m A y) = ∑ i ∈ range n, ∑ j ∈ range m, x i * A i j * y j := by simp [dot, mv, mul_sum, mul_assoc]
variable {V W : Type*} [AddCommGroup V] [Module ℝ V] [AddCommGroup W] [Module ℝ W]
def lc (n : ℕ) (f : ℕ → V) : (ℕ → ℝ) →ₗ[ℝ] V where
  toFun x := ∑ i ∈ range n, x i • f i
  map_add' x y := by simp [add_smul, sum_add_distrib]
  map_smul' c x := by simp [smul_sum, mul_smul]
lemma lc_def (f : ℕ → V) : lc n f x = ∑ i ∈ range n, x i • f i := rfl
lemma lc_map (L : V →ₗ[ℝ] W) (f : ℕ → V) : L (lc n f x) = lc n (fun i => L (f i)) x := by simp [lc_def]
lemma lc_mv (f : ℕ → V) : lc n f (mv m A x) = lc m (fun j => lc n f (A · j)) x := by
  simp only [lc_def, mv, sum_smul, smul_sum, smul_smul, mul_comm]; /-> ⊢ ∑ x_1 ∈ range n, ∑ i ∈ range m, (x i * A x_1 i) • f x_1 = ∑ x_1 ∈ range m, ∑ x_2 ∈ range n, (x x_1 * A x_2 x_1) • f x_2 -/ exact sum_comm
variable {A}
lemma gram (F : V →ₗ[ℝ] W →ₗ[ℝ] ℝ) {f : ℕ → V} {g : ℕ → W} (h : ∀ i < n, ∀ j < m, A i j = F (f i) (g j)) (x y) :
    dot n x (mv m A y) = F (lc n f x) (lc m g y) := by
  rw [qf_eq, lc_def, map_sum, LinearMap.sum_apply]; refine sc fun i hi => ?_
  --> i : ℕ;  hi : i < n  ⊢ ∑ j ∈ range m, x i * A i j * y j = (F (x i • f i)) ((lc m g) y)
  rw [lc_def, map_sum]; refine sc fun j hj => ?_
  --> j : ℕ;  hj : j < m  ⊢ x i * A i j * y j = (F (x i • f i)) (y j • g j)
  simp [h i hi j hj]; /-> ⊢ x i * (F (f i)) (g j) * y j = y j * (x i * (F (f i)) (g j)) -/ ring
lemma psd_dot (h : Numerics.psd n A) (x) : 0 ≤ dot n x (mv n A x) := qf_eq x x A ▸ h x
lemma psd_fam (h : Numerics.psd n A) {ι} (s : Finset ι) (k : ι → ℕ) (hk : ∀ p ∈ s, k p < n) (v : ι → ℝ) :
    0 ≤ ∑ p ∈ s, ∑ q ∈ s, A (k p) (k q) * (v p * v q) := by
  have e (y : ℕ → ℝ) : dot n (fun i => ∑ p ∈ s, if k p = i then v p else 0) y = ∑ p ∈ s, v p * y (k p) := by
    simp only [dot, sum_mul]; rw [sum_comm]; /-> ⊢ ∑ y_1 ∈ s, ∑ x ∈ range n, (if k y_1 = x then v y_1 else 0) * y x = ∑ p ∈ s, v p * y (k p) -/ exact sum_congr rfl fun p hp => by simp [hk p hp]
  have := psd_dot h fun i => ∑ p ∈ s, if k p = i then v p else 0
  --> this : 0 ≤ dot n (fun i => ∑ p ∈ s, if k p = i then v p else 0) (mv n A fun i => ∑ p ∈ s, if k p = i then v p else 0)
  simp only [e, show ∀ x i, mv n A x i = dot n x (A i) from fun _ _ => dot_comm _ _, mul_sum] at this
  --> this : 0 ≤ ∑ x ∈ s, ∑ i ∈ s, v x * (v i * A (k x) (k i))
  refine this.trans_eq ?_; /-> ⊢ ∑ x ∈ s, ∑ i ∈ s, v x * (v i * A (k x) (k i)) = ∑ p ∈ s, ∑ q ∈ s, A (k p) (k q) * (v p * v q) -/ sums
lemma psd_ip {X} [MeasureSpace X] (h : Numerics.psd n A) {ι} (s : Finset ι) (k : ι → ℕ) (hk : ∀ p ∈ s, k p < n) (v : ι → Bd X) :
    0 ≤ ∑ p ∈ s, ∑ q ∈ s, A (k p) (k q) * ip (v p) (v q) :=
  (HI.sum s fun p _ => HI.sum s fun q _ => (hip (v p) (v q)).mul _).pos fun x => psd_fam h s k hk (v · x)
lemma psd_fro (h : Numerics.psd n A) {B : ℕ → ℕ → ℝ} (k : Numerics.psd n B) (s : ∀ i < n, ∀ j < n, B i j = B j i) : 0 ≤ fro n A B := by
  have : (Matrix.of fun i j : Fin n => B i j).PosSemidef := by
    refine .of_dotProduct_mulVec_nonneg (by ext i j; exact s _ j.2 _ i.2) fun x => (psd_fam k univ (fun i : Fin n => i) (by simp) x).trans_eq ?_
    --> x : Fin n → ℝ  ⊢ ∑ p, ∑ q, B ↑p ↑q * (x p * x q) = star x ⬝ᵥ (Matrix.of fun i j => B ↑i ↑j).mulVec x
    simp only [dotProduct, Matrix.mulVec, mul_sum, star_trivial, Matrix.of_apply]; /-> ⊢ ∑ p, ∑ q, B ↑p ↑q * (x p * x q) = ∑ i, ∑ i_1, x i * (B ↑i ↑i_1 * x i_1) -/ sums
  obtain ⟨m, v, e⟩ := Matrix.posSemidef_iff_eq_sum_vecMulVec.1 this
  --> m : ℕ;  v : Fin m → Fin n → ℝ
  --> e : (Matrix.of fun i j => B ↑i ↑j) = ∑ i, Matrix.vecMulVec (v i) (star (v i))
  have e (i j : Fin n) : B i j = ∑ l, v l i * v l j := by simpa [Matrix.sum_apply, Matrix.vecMulVec] using congrFun₂ e i j
  simp only [fro, sum_range, e, mul_sum]; rw [s3]
  --> ⊢ 0 ≤ ∑ c, ∑ a, ∑ b, A ↑a ↑b * (v c a * v c b)
  exact sum_nonneg fun l _ => psd_fam h univ (fun i : Fin n => i) (by simp) (v l)
/-- If `X` dominates the inverse of `K` and `tr (K X) ≤ n + τ`, then `X / (1 + τ)` is below that inverse. -/
lemma inv_trick {K X : ℕ → ℕ → ℝ} {τ : ℝ} (s : ∀ i j, K i j = K j i) (t0 : 0 ≤ τ)
    (h : Numerics.psd (n + n) fun i j => if i < n then (if j < n then K i j else if j = n + i then 2 else 0) else if j < n then 0 else X (i - n) (j - n))
    (t : fro n X K ≤ n + τ) (r) : ∃ F, dot n r (mv n X r) / (1 + τ) ≤ 2 * dot n F r - dot n F (mv n K F) := by
  have P (x y) : 0 ≤ dot n x (mv n K x) + 2 * dot n x y + dot n y (mv n X y) := by
    refine (h fun i => if i < n then x i else y (i - n)).trans_eq ?_
    --> ⊢ (∑ i ∈ range (n + n), ∑ j ∈ range (n + n), (if i < n then x i else y (i - n)) * (fun i j => if i < n then if j < n then K i j else if j = n + i then 2 else 0 else if j < n then 0 else X (i - n) (j - n)) i j * if j < n then x j else y (j - n)) = …
    simp only [sum_range_add, qf_eq, sum_add_distrib]
    simp [sum_range, dot, Fin.val_inj, mul_sum]; /-> ⊢ ∑ x_1, ∑ x_2, x ↑x_1 * K ↑x_1 ↑x_2 * x ↑x_2 + (∑ x_1, x ↑x_1 * 2 * y ↑x_1 + ∑ i, ∑ i_1, y ↑i * X ↑i ↑i_1 * y ↑i_1) = ∑ x_1, ∑ x_2, x ↑x_1 * K ↑x_1 ↑x_2 * x ↑x_2 + ∑ i, 2 * (x ↑i * y ↑i) + ∑ i, ∑ i_1, y ↑i * X ↑i ↑i_1 * y ↑i_1 -/ sums
  have sy (x y) : dot n x (mv n K y) = dot n y (mv n K x) := by rw [dot_comm y, ← dot_tr]; congr; ext; /-> ⊢ K x✝¹ x✝ = K x✝ x✝¹ -/ apply s
  have sm (A) (c : ℝ) x : mv n A (c • x) = c • mv n A x := by ext; /-> ⊢ mv n A (c • x) x✝ = (c • mv n A x) x✝ -/ simp [mv, mul_sum, mul_left_comm]
  have P2 (c : ℝ) (x y) : 0 ≤ c ^ 2 * dot n x (mv n K x) + 2 * c * dot n x y + dot n y (mv n X y) := by
    have e z : dot n (c • x) z = c * dot n x z := by rw [dot_comm, dot_smul, dot_comm]
    have := P (c • x) y; simp only [sm, dot_smul, e] at this; /-> this : 0 ≤ c * (c * dot n x (mv n K x)) + 2 * (c * dot n x y) + dot n y (mv n X y) -/ linarith
  have K0 x : 0 ≤ dot n x (mv n K x) := by simpa [dot] using P x 0
  have sur (r : ℕ → ℝ) : ∃ F, ∀ i < n, mv n K F i = r i := by
    let ex (v : Fin n → ℝ) (i) := if h : i < n then v ⟨i, h⟩ else 0
    let L := Matrix.mulVecLin (Matrix.of fun i j : Fin n => K i j)
    have e v (i : Fin n) : mv n K (ex v) i = L v i := by simp [mv, sum_range, ex, L, Matrix.mulVec, dotProduct]
    obtain ⟨v, hv⟩ := LinearMap.injective_iff_surjective.1 ((injective_iff_map_eq_zero L).2 fun v hv => by
      --> v : Fin n → ℝ;  hv : L v = 0  ⊢ v = 0
      have z : dot n (ex v) (mv n K (ex v)) = 0 := by simp [dot, sum_range, e, hv]
      by_contra ne
      --> ne : ¬v = 0  ⊢ False
      have : dot n (ex v) (ex v) ≠ 0 := fun h => ne (dotProduct_self_eq_zero.1 (by simpa [dot, sum_range, ex, dotProduct] using h))
      have p := P2 (-(dot n (ex v) (mv n X (ex v)) + 1) / 2 / dot n (ex v) (ex v)) (ex v) (ex v)
      --> p : 0 ≤ (-(dot n (ex v) (mv n X (ex v)) + 1) / 2 / dot n (ex v) (ex v)) ^ 2 * dot n (ex v) (mv n K (ex v)) + 2 * (-(dot n (ex v) (mv n X (ex v)) + 1) / 2 / dot n (ex v) (ex v)) * dot n (ex v) (ex v) + dot n (ex v) (mv n X (ex v))
      rw [z, mul_assoc, div_mul_cancel₀ _ this] at p; linarith) (fun i => r i)
    --> v : Fin n → ℝ;  hv : L v = fun i => r ↑i
    exact ⟨ex v, fun i hi => (e v ⟨i, hi⟩).trans (congrFun hv _)⟩
  choose F hF using sur
  --> F : (ℕ → ℝ) → ℕ → ℝ;  hF : ∀ (r : ℕ → ℝ), ∀ i < n, mv n K (F r) i = r i
  have dF (x r) : dot n x (mv n K (F r)) = dot n x r := sc fun i hi => by rw [hF r i hi]
  let G (i : ℕ) := F fun j => if j = i then 1 else 0
  have GF r i (hi : i < n) : mv n G r i = F r i := by
    rw [show mv n G r i = dot n (G i) r from rfl, ← dF, sy, dF]; /-> ⊢ (dot n (F r) fun j => if j = i then 1 else 0) = F r i -/ simp [dot, hi]
  have dG r : dot n r (mv n G r) = dot n (F r) r := sc fun i hi => by rw [GF r i hi, mul_comm]
  have D : Numerics.psd n fun i j => X i j - G i j := fun y => by
    have := P2 (-1) (F y) y
    --> this : 0 ≤ (-1) ^ 2 * dot n (F y) (mv n K (F y)) + 2 * -1 * dot n (F y) y + dot n y (mv n X y)
    rw [← qf_eq, mv_sub, dot_sub, dG]; rw [dF] at this; /-> this : 0 ≤ (-1) ^ 2 * dot n (F y) y + 2 * -1 * dot n (F y) y + dot n y (mv n X y)  ⊢ 0 ≤ dot n y (mv n X y) - dot n (F y) y -/ linarith
  have tG : fro n G K = n := by
    rw [fro, sc (g := fun _ => 1)]; /-> ⊢ ∑ i ∈ range n, 1 = ↑n -/ · simp
    --> ⊢ ∀ i < n, ∑ j ∈ range n, G i j * K i j = 1
    intro i hi; /-> i : ℕ;  hi : i < n -/ exact ((dot_comm _ _).trans (hF _ i hi)).trans (if_pos rfl)
  have q0 := K0 (F r); rw [dF] at q0
  --> q0 : 0 ≤ dot n (F r) r
  have := psd_fro D (B := fun i j => dot n (F r) r * K i j - r i * r j) (fun x => by
    --> x : ℕ → ℝ
    have := discrim_le_zero (a := dot n (F r) r) (b := 2 * dot n x r) (c := dot n x (mv n K x)) fun c => by
      --> c : ℝ  ⊢ 0 ≤ dot n (F r) r * (c * c) + 2 * dot n x r * c + dot n x (mv n K x)
      have := K0 (x + c • F r)
      --> this : 0 ≤ dot n (x + c • F r) (mv n K (x + c • F r))
      simp only [sy (x + c • F r), show mv n K (x + c • F r) = mv n K x + c • mv n K (F r) by rw [← sm]; ext; simp [mv, mul_add, sum_add_distrib], dot_add, dot_smul] at this
      --> this : 0 ≤ dot n x (mv n K x) + c * dot n x (mv n K (F r)) + c * (dot n (F r) (mv n K x) + c * dot n (F r) (mv n K (F r)))
      rw [sy (F r) x, dF, dF] at this; /-> this : 0 ≤ dot n x (mv n K x) + c * dot n x r + c * (dot n x r + c * dot n (F r) r) -/ linarith
    --> this : discrim (dot n (F r) r) (2 * dot n x r) (dot n x (mv n K x)) ≤ 0
    rw [← qf_eq, mv_sub, mv_smul, dot_sub, dot_smul, show dot n x (mv n (fun i j => r i * r j) x) = dot n x r * dot n x r by rw [qf_eq, dot, sum_mul_sum]; /-> ⊢ ∑ i ∈ range n, ∑ j ∈ range n, x i * (r i * r j) * x j = ∑ i ∈ range n, ∑ j ∈ range n, x i * r i * (x j * r j) -/ sums]
    --> ⊢ 0 ≤ dot n (F r) r * dot n x (mv n K x) - dot n x r * dot n x r
    unfold discrim at this; linarith) fun i _ j _ => by rw [s, mul_comm (r i)]
  --> this : 0 ≤ fro n (fun i j => X i j - G i j) fun i j => dot n (F r) r * K i j - r i * r j
  rw [show fro n _ _ = dot n (F r) r * (fro n X K - fro n G K) - (dot n r (mv n X r) - dot n r (mv n G r)) by
    simp only [fro, qf_eq, ← sum_sub_distrib, mul_sum]; sums, tG, dG] at this
  --> this : 0 ≤ dot n (F r) r * (fro n X K - ↑n) - (dot n r (mv n X r) - dot n (F r) r)
  refine ⟨F r, ?_⟩
  --> ⊢ dot n r (mv n X r) / (1 + τ) ≤ 2 * dot n (F r) r - dot n (F r) (mv n K (F r))
  rw [dF, div_le_iff₀ (by positivity)]; /-> ⊢ dot n r (mv n X r) ≤ (2 * dot n (F r) r - dot n (F r) r) * (1 + τ) -/ nlinarith [mul_le_mul_of_nonneg_left t q0]
lemma gram_schmidt (F : V →ₗ[ℝ] V →ₗ[ℝ] ℝ) (s : ∀ u v, F u v = F v u) {e w : ℕ → V}
    (h : ∀ i < n, w i = e i - ∑ j ∈ range i, (F (e i) (w j) / F (e j) (w j)) • w j) (p : ∀ i < n, F (e i) (w i) ≠ 0) :
    ∀ i < n, ∀ j < n, F (w i) (w j) = if i = j then F (e i) (w i) else 0 := by
  induction n with
  --> h : ∀ i < 0, w i = e i - ∑ j ∈ range i, ((F (e i)) (w j) / (F (e j)) (w j)) • w j
  --> p : ∀ i < 0, (F (e i)) (w i) ≠ 0
  --> ⊢ ∀ i < 0, ∀ j < 0, (F (w i)) (w j) = if i = j then (F (e i)) (w i) else 0
  | zero => simp
  | succ n ih =>
    --> ih : (∀ i < n, w i = e i - ∑ j ∈ range i, ((F (e i)) (w j) / (F (e j)) (w j)) • w j) → (∀ i < n, (F (e i)) (w i) ≠ 0) → ∀ i < n, ∀ j < n, (F (w i)) (w j) = if i = j then (F (e i)) (w i) else 0
    --> h : ∀ i < n + 1, w i = e i - ∑ j ∈ range i, ((F (e i)) (w j) / (F (e j)) (w j)) • w j
    --> p : ∀ i < n + 1, (F (e i)) (w i) ≠ 0
    --> ⊢ ∀ i < n + 1, ∀ j < n + 1, (F (w i)) (w j) = if i = j then (F (e i)) (w i) else 0
    have ih := ih (fun i hi => h i (by omega)) fun i hi => p i (by omega)
    --> ih : ∀ i < n, ∀ j < n, (F (w i)) (w j) = if i = j then (F (e i)) (w i) else 0
    have e1 v : F (w n) v = F (e n) v - ∑ j ∈ range n, F (e n) (w j) / F (e j) (w j) * F (w j) v := by rw [h n (by omega)]; /-> ⊢ (F (e n - ∑ j ∈ range n, ((F (e n)) (w j) / (F (e j)) (w j)) • w j)) v = … -/ simp
    have a j (hj : j < n) : F (w n) (w j) = 0 := by
      rw [e1, sc fun k hk => by rw [ih k hk j hj]]; /-> ⊢ ((F (e n)) (w j) - ∑ i ∈ range n, (F (e n)) (w i) / (F (e i)) (w i) * if i = j then (F (e i)) (w i) else 0) = 0 -/ simp [hj, p j (by omega)]
    intro i hi j hj
    --> i : ℕ;  hi : i < n + 1;  j : ℕ;  hj : j < n + 1
    rcases Nat.lt_succ_iff_lt_or_eq.1 hi with hi | rfl <;> rcases Nat.lt_succ_iff_lt_or_eq.1 hj with hj | rfl
    --> hi : i < n;  hj : j < n
    · exact ih i hi j hj
    --> ih✝ : (∀ i < j, w i = e i - ∑ j ∈ range i, ((F (e i)) (w j) / (F (e j)) (w j)) • w j) → (∀ i < j, (F (e i)) (w i) ≠ 0) → ∀ i < j, ∀ j_1 < j, (F (w i)) (w j_1) = if i = j_1 then (F (e i)) (w i) else 0
    --> h : ∀ i < j + 1, w i = e i - ∑ j ∈ range i, ((F (e i)) (w j) / (F (e j)) (w j)) • w j
    --> p : ∀ i < j + 1, (F (e i)) (w i) ≠ 0
    --> ih : ∀ i < j, ∀ j_1 < j, (F (w i)) (w j_1) = if i = j_1 then (F (e i)) (w i) else 0
    --> e1 : ∀ (v : V), (F (w j)) v = (F (e j)) v - ∑ j_1 ∈ range j, (F (e j)) (w j_1) / (F (e j_1)) (w j_1) * (F (w j_1)) v
    --> a : ∀ j_1 < j, (F (w j)) (w j_1) = 0;  hi✝ : i < j + 1;  hj : j < j + 1;  hi : i < j
    · rw [s, a i hi, if_neg hi.ne]
    --> ih✝ : (∀ i_1 < i, w i_1 = e i_1 - ∑ j ∈ range i_1, ((F (e i_1)) (w j) / (F (e j)) (w j)) • w j) → (∀ i_1 < i, (F (e i_1)) (w i_1) ≠ 0) → ∀ i_1 < i, ∀ j < i, (F (w i_1)) (w j) = if i_1 = j then (F (e i_1)) (w i_1) else 0
    --> h : ∀ i_1 < i + 1, w i_1 = e i_1 - ∑ j ∈ range i_1, ((F (e i_1)) (w j) / (F (e j)) (w j)) • w j
    --> p : ∀ i_1 < i + 1, (F (e i_1)) (w i_1) ≠ 0
    --> ih : ∀ i_1 < i, ∀ j < i, (F (w i_1)) (w j) = if i_1 = j then (F (e i_1)) (w i_1) else 0
    --> e1 : ∀ (v : V), (F (w i)) v = (F (e i)) v - ∑ j ∈ range i, (F (e i)) (w j) / (F (e j)) (w j) * (F (w j)) v
    --> a : ∀ j < i, (F (w i)) (w j) = 0;  hi : i < i + 1;  hj✝ : j < i + 1;  hj : j < i
    · rw [a j hj, if_neg hj.ne']
    --> ih✝ : (∀ i < j, w i = e i - ∑ j ∈ range i, ((F (e i)) (w j) / (F (e j)) (w j)) • w j) → (∀ i < j, (F (e i)) (w i) ≠ 0) → ∀ i < j, ∀ j_1 < j, (F (w i)) (w j_1) = if i = j_1 then (F (e i)) (w i) else 0
    --> h : ∀ i < j + 1, w i = e i - ∑ j ∈ range i, ((F (e i)) (w j) / (F (e j)) (w j)) • w j
    --> p : ∀ i < j + 1, (F (e i)) (w i) ≠ 0
    --> ih : ∀ i < j, ∀ j_1 < j, (F (w i)) (w j_1) = if i = j_1 then (F (e i)) (w i) else 0
    --> e1 : ∀ (v : V), (F (w j)) v = (F (e j)) v - ∑ j_1 ∈ range j, (F (e j)) (w j_1) / (F (e j_1)) (w j_1) * (F (w j_1)) v
    --> a : ∀ j_1 < j, (F (w j)) (w j_1) = 0;  hi hj : j < j + 1
    --> ⊢ (F (w j)) (w j) = if j = j then (F (e j)) (w j) else 0
    · rw [e1, sc fun k hk => by rw [s (w k), a k hk]]; /-> ⊢ (F (e j)) (w j) - ∑ i ∈ range j, (F (e j)) (w i) / (F (e i)) (w i) * 0 = if j = j then (F (e j)) (w j) else 0 -/ simp
end
end
section
def p32 (x : ℝ) := x * √x
def kg (t s d : ℝ) := exp (-(t * d / (1 + t * s))) / p32 (1 + t * s)
lemma p32_pos {x : ℝ} (h : 0 < x) : 0 < p32 x := by unfold p32; positivity
lemma p32_mul {x : ℝ} (h : 0 ≤ x) (y) : p32 (x * y) = p32 x * p32 y := by unfold p32; rw [Real.sqrt_mul h]; ring
lemma p32_div (x) {y : ℝ} (h : 0 ≤ y) : p32 (x / y) = p32 x / p32 y := by unfold p32; rw [Real.sqrt_div' _ h]; ring
def bz (x : ℝ) := if x < 0.001 then Numerics.boys 0 x else √pi / 2 * Numerics.erf √x / √x
def cou (s d : ℝ) := 2 / √(pi * s) * bz (d / s)
def rad (s d : ℝ) := (d + s / 2) * cou s d + exp (-(d / s)) * √(s / pi)
lemma bz_eq (x : ℝ) : bz x = ∫ t in (0:ℝ)..1, exp (-x * t ^ 2) := by
  unfold bz; split_ifs with h
  --> h : x < 1e-3  ⊢ Numerics.boys 0 x = ∫ (t : ℝ) in 0..1, exp (-x * t ^ 2)
  · simp [Numerics.boys]
  --> h : ¬x < 1e-3  ⊢ √pi / 2 * Numerics.erf √x / √x = ∫ (t : ℝ) in 0..1, exp (-x * t ^ 2)
  have hx : 0 < x := by linarith
  have := intervalIntegral.integral_comp_mul_left (fun t => exp (-t ^ 2)) (a := 0) (b := 1) (Real.sqrt_pos.2 hx).ne'
  --> this : ∫ (x_1 : ℝ) in 0..1, exp (-(√x * x_1) ^ 2) = (√x)⁻¹ • ∫ (x : ℝ) in √x * 0..√x * 1, exp (-x ^ 2)
  simp only [mul_pow, Real.sq_sqrt hx.le, mul_zero, mul_one, smul_eq_mul] at this
  --> this : ∫ (x_1 : ℝ) in 0..1, exp (-(x * x_1 ^ 2)) = (√x)⁻¹ * ∫ (x : ℝ) in 0..√x, exp (-x ^ 2)
  simp only [neg_mul, this, Numerics.erf]; field_simp
section law
variable {X : Type*} [MeasureSpace X] [SFinite (volume : Measure X)]
structure Law (g r : X → ℝ) (I s d : ℝ) : Prop where
  g0 : ∀ x, 0 ≤ g x
  r0 : ∀ x, 0 ≤ r x
  gm : Measurable g
  rm : Measurable r
  s0 : 0 ≤ s
  h : ∀ t, 0 ≤ t → HI (fun x => g x * exp (-t * r x ^ 2)) (I * kg t s d)
variable {g r : X → ℝ} {I s d : ℝ}
lemma Law.sq' (L : Law g r I s d) {t : ℝ} (ht : 0 ≤ t) :
    HI (fun x => g x * r x ^ 2 * exp (-t * r x ^ 2)) (I * kg t s d * (3 / 2 * s / (1 + t * s) + d / (1 + t * s) ^ 2)) := by
  obtain ⟨g0, r0, gm, rm, s0, h⟩ := L
  --> g0 : ∀ (x : X), 0 ≤ g x;  r0 : ∀ (x : X), 0 ≤ r x;  gm : Measurable g;  rm : Measurable r;  s0 : 0 ≤ s
  --> h : ∀ (t : ℝ), 0 ≤ t → HI (fun x => g x * exp (-t * r x ^ 2)) (I * kg t s d)
  have p : 0 < 1 + t * s := by positivity
  set V := I * kg t s d * (3 / 2 * s / (1 + t * s) + d / (1 + t * s) ^ 2) with hV
  --> ⊢ HI (fun x => g x * r x ^ 2 * exp (-t * r x ^ 2)) V
  have d0 := ((hasDerivAt_id' t).mul_const s).const_add 1
  --> d0 : HasDerivAt (fun x => 1 + x * s) (1 * s) t
  have d1 : HasDerivAt (fun t => -(I * kg t s d)) V t := by
    refine ((((((hasDerivAt_id' t).mul_const d).fun_div d0 p.ne').fun_neg.exp.fun_div (d0.fun_mul (d0.sqrt p.ne')) (by positivity)).const_mul I).fun_neg).congr_deriv ?_
    --> ⊢ -(I * ((exp (-(t * d / (1 + t * s))) * -((1 * d * (1 + t * s) - t * d * (1 * s)) / (1 + t * s) ^ 2) * ((1 + t * s) * √(1 + t * s)) - exp (-(t * d / (1 + t * s))) * (1 * s * √(1 + t * s) + (1 + t * s) * (1 * s / (2 * √(1 + t * s))))) / ((1 + t * s) * √(1 + t * s)) ^ 2)) = V
    simp only [hV, kg, p32]
    --> ⊢ … = I * (exp (-(t * d / (1 + t * s))) / ((1 + t * s) * √(1 + t * s))) * (3 / 2 * s / (1 + t * s) + d / (1 + t * s) ^ 2)
    have q := Real.sq_sqrt p.le
    --> q : √(1 + t * s) ^ 2 = 1 + t * s
    generalize exp _ = E
    --> E : ℝ
    --> ⊢ -(I * ((E * … * ((1 + t * s) * √(1 + t * s)) - E * …) / ((1 + t * s) * √(1 + t * s)) ^ 2)) = I * (E / ((1 + t * s) * √(1 + t * s))) * …
    field_simp; rw [q]; /-> ⊢ -(I * E * (-(d * (1 + t * s - t * s) * (1 + t * s) * 2) - s * (1 + t * s) * ((1 + t * s) * 2 + (1 + t * s)))) = I * E * (1 + t * s) * (s * (1 + t * s) * 3 + d * 2) -/ ring
  have d2 x : HasDerivAt (fun t => -(g x * exp (-t * r x ^ 2))) (g x * r x ^ 2 * exp (-t * r x ^ 2)) t :=
    ((((hasDerivAt_id' t).fun_neg.mul_const _).exp.const_mul _).fun_neg).congr_deriv (by ring)
  let F (e : ℝ) x := e⁻¹ • (-(g x * exp (-(t + e) * r x ^ 2)) - -(g x * exp (-t * r x ^ 2)))
  have hF (e : ℝ) (he : 0 < e) : HI (F e) (e⁻¹ • (-(I * kg (t + e) s d) - -(I * kg t s d))) :=
    (((h t ht).sub (h (t + e) (by linarith))).mul e⁻¹).cv (fun x => by simp only [F, smul_eq_mul]; ring) (by simp only [smul_eq_mul]; /-> e : ℝ;  he : 0 < e  ⊢ e⁻¹ * (-(I * kg (t + e) s d) - -(I * kg t s d)) = e⁻¹ * (I * kg t s d - I * kg (t + e) s d) -/ ring)
  have bF (e : ℝ) (he : 0 < e) x : 0 ≤ F e x ∧ F e x ≤ g x * r x ^ 2 * exp (-t * r x ^ 2) := by
    have : F e x = g x * ((1 - exp (-(e * r x ^ 2))) / e) * exp (-t * r x ^ 2) := by
      simp only [F, smul_eq_mul, neg_add, add_mul, Real.exp_add, neg_mul]; /-> ⊢ e⁻¹ * (-(g x * (exp (-(t * r x ^ 2)) * exp (-(e * r x ^ 2)))) - -(g x * exp (-(t * r x ^ 2)))) = … * exp (-(t * r x ^ 2)) -/ ring
    have h1 : 0 ≤ 1 - exp (-(e * r x ^ 2)) := by simp; /-> ⊢ 0 ≤ e * r x ^ 2 -/ positivity
    have := g0 x
    --> this : 0 ≤ g x
    rw [‹F e x = _›]; refine ⟨by positivity, ?_⟩
    --> ⊢ g x * ((1 - exp (-(e * r x ^ 2))) / e) * exp (-t * r x ^ 2) ≤ g x * r x ^ 2 * exp (-t * r x ^ 2)
    gcongr; rw [div_le_iff₀ he]; /-> ⊢ 1 - exp (-(e * r x ^ 2)) ≤ r x ^ 2 * e -/ linarith [Real.add_one_le_exp (-(e * r x ^ 2))]
  have i := (fatou (f := fun x => g x * r x ^ 2 * exp (-t * r x ^ 2)) (F := F) (C := V + 1) (by fun_prop) (fun x => by have := g0 x; positivity) (by
    --> ⊢ ∀ᶠ (t : ℝ) in 𝓝[>] 0, Integrable (F t) volume ∧ (∀ (x : X), 0 ≤ F t x) ∧ ∫ (x : X), F t x ≤ V + 1
    filter_upwards [self_mem_nhdsWithin, d1.tendsto_slope_zero_right.eventually_le_const (lt_add_one V)] with e he h2
    --> e : ℝ;  he : e ∈ Set.Ioi 0;  h2 : e⁻¹ • (-(I * kg (t + e) s d) - -(I * kg t s d)) ≤ V + 1
    --> ⊢ Integrable (F e) volume ∧ (∀ (x : X), 0 ≤ F e x) ∧ ∫ (x : X), F e x ≤ V + 1
    exact ⟨(hF e he).i, fun x => (bF e he x).1, (hF e he).e.trans_le h2⟩) fun x _ => (d2 x).tendsto_slope_zero_right).1
  --> i : Integrable (fun x => g x * r x ^ 2 * exp (-t * r x ^ 2)) volume
  refine ⟨i, tendsto_nhds_unique (tendsto_integral_filter_of_dominated_convergence (l := 𝓝[>] 0) (F := F) _ ?_ ?_ i
    (ae_of_all _ fun x => (d2 x).tendsto_slope_zero_right)) (d1.tendsto_slope_zero_right.congr' ?_)⟩ <;>
    filter_upwards [self_mem_nhdsWithin] with e he
  --> e : ℝ;  he : e ∈ Set.Ioi 0  ⊢ AEStronglyMeasurable (F e) volume
  · exact (hF e he).i.1
  --> e : ℝ;  he : e ∈ Set.Ioi 0  ⊢ ∀ᵐ (a : X), ‖F e a‖ ≤ g a * r a ^ 2 * exp (-t * r a ^ 2)
  · exact ae_of_all _ fun x => by rw [Real.norm_of_nonneg (bF e he x).1]; /-> x : X  ⊢ F e x ≤ g x * r x ^ 2 * exp (-t * r x ^ 2) -/ exact (bF e he x).2
  --> e : ℝ;  he : e ∈ Set.Ioi 0  ⊢ e⁻¹ • (-(I * kg (t + e) s d) - -(I * kg t s d)) = ∫ (a : X), F e a
  · exact (hF e he).e.symm
lemma Law.sq (L : Law g r I s d) : HI (fun x => g x * r x ^ 2) (I * (3 / 2 * s + d)) := by
  simpa [kg, p32] using L.sq' le_rfl

lemma transform (g0 : ∀ x, 0 ≤ g x) (r0 : ∀ x, 0 ≤ r x) (gm : Measurable g) (rm : Measurable r) (hs : 0 < s)
    {P p : ℝ → ℝ} (hP : ∀ u, HasDerivAt P (exp (-d * u ^ 2) * p (1 - s * u ^ 2)) u)
    (h : ∀ t, 0 ≤ t → HI (fun x => g x * exp (-t * r x ^ 2)) (kg t s d * p (1 / (1 + t * s)))) :
    HI (fun x => g x * (r x)⁻¹) (2 / √pi * (P (√s)⁻¹ - P 0)) := by
  have h2 (t : ℝ) := h (t ^ 2) (sq_nonneg t)
  --> h2 : ∀ (t : ℝ), HI (fun x => g x * exp (-t ^ 2 * r x ^ 2)) (kg (t ^ 2) s d * p (1 / (1 + t ^ 2 * s)))
  have D (t : ℝ) : HasDerivAt (fun t => P (t / √(1 + t ^ 2 * s))) (kg (t ^ 2) s d * p (1 / (1 + t ^ 2 * s))) t := by
    have p : 0 < 1 + t ^ 2 * s := by positivity
    --> ⊢ HasDerivAt (fun t => P (t / √(1 + t ^ 2 * s))) (kg (t ^ 2) s d * p✝ (1 / (1 + t ^ 2 * s))) t
    have q := Real.sq_sqrt p.le
    --> q : √(1 + t ^ 2 * s) ^ 2 = 1 + t ^ 2 * s
    refine ((hP _).comp t ((hasDerivAt_id' t).fun_div ((((hasDerivAt_pow 2 t).mul_const s).const_add 1).sqrt p.ne') (by positivity))).congr_deriv ?_
    --> ⊢ exp (-d * (t / √(1 + t ^ 2 * s)) ^ 2) * p✝ (1 - s * (t / √(1 + t ^ 2 * s)) ^ 2) * ((1 * √(1 + t ^ 2 * s) - t * (↑2 * t ^ (2 - 1) * s / (2 * √(1 + t ^ 2 * s)))) / √(1 + t ^ 2 * s) ^ 2) = kg (t ^ 2) s d * p✝ (1 / (1 + t ^ 2 * s))
    rw [div_pow, q, show 1 - s * (t ^ 2 / (1 + t ^ 2 * s)) = 1 / (1 + t ^ 2 * s) by field_simp; /-> ⊢ 1 + s * t ^ 2 - s * t ^ 2 = 1 -/ ring,
      show -d * (t ^ 2 / (1 + t ^ 2 * s)) = -(t ^ 2 * d / (1 + t ^ 2 * s)) by ring, kg, p32]
    --> ⊢ exp (-(t ^ 2 * d / (1 + t ^ 2 * s))) * p✝ (1 / (1 + t ^ 2 * s)) * (… / (1 + t ^ 2 * s)) = exp (-(t ^ 2 * d / (1 + t ^ 2 * s))) / ((1 + t ^ 2 * s) * √(1 + t ^ 2 * s)) * p✝ (1 / (1 + t ^ 2 * s))
    generalize exp _ = E
    --> E : ℝ  ⊢ E * p✝ (1 / (1 + t ^ 2 * s)) * … = E / … * p✝ (1 / (1 + t ^ 2 * s))
    norm_num; field_simp; rw [q]; /-> ⊢ E * p✝ (1 / (1 + t ^ 2 * s)) * (1 + t ^ 2 * s - t ^ 2 * s) = E * p✝ (1 / (1 + t ^ 2 * s)) -/ ring
  have T : Tendsto (fun t => P (t / √(1 + t ^ 2 * s))) atTop (𝓝 (P (√s)⁻¹)) := by
    refine (hP _).continuousAt.tendsto.comp ?_
    --> ⊢ Tendsto (fun t => t / √(1 + t ^ 2 * s)) atTop (𝓝 (√s)⁻¹)
    have := (((tendsto_inv_atTop_zero (𝕜 := ℝ)).pow 2).add_const s).sqrt.inv₀ (by positivity)
    --> this : Tendsto (fun x => (√(x⁻¹ ^ 2 + s))⁻¹) atTop (𝓝 (√(0 ^ 2 + s))⁻¹)
    simp only [ne_eq, OfNat.ofNat_ne_zero, not_false_eq_true, zero_pow, zero_add] at this
    --> this : Tendsto (fun x => (√(x⁻¹ ^ 2 + s))⁻¹) atTop (𝓝 (√s)⁻¹)
    refine this.congr' ?_
    --> ⊢ (fun x => (√(x⁻¹ ^ 2 + s))⁻¹) =ᶠ[atTop] fun t => t / √(1 + t ^ 2 * s)
    filter_upwards [eventually_gt_atTop 0] with t ht
    --> t : ℝ;  ht : 0 < t  ⊢ (√(t⁻¹ ^ 2 + s))⁻¹ = t / √(1 + t ^ 2 * s)
    rw [show t⁻¹ ^ 2 + s = (1 + t ^ 2 * s) / t ^ 2 by field_simp, Real.sqrt_div' _ (sq_nonneg _), Real.sqrt_sq ht.le, inv_div]
  have n (t : ℝ) x : 0 ≤ g x * exp (-t ^ 2 * r x ^ 2) := mul_nonneg (g0 x) (Real.exp_nonneg _)
  have i1 := integrableOn_Ioi_deriv_of_nonneg' (a := 0) (fun t _ => D t) (fun t _ => (h2 t).pos (n t)) T
  --> i1 : IntegrableOn (fun t => kg (t ^ 2) s d * p (1 / (1 + t ^ 2 * s))) (Set.Ioi 0) volume
  have e1 := integral_Ioi_of_hasDerivAt_of_nonneg' (a := 0) (fun t _ => D t) (fun t _ => (h2 t).pos (n t)) T
  --> e1 : ∫ (x : ℝ) in Set.Ioi 0, kg (x ^ 2) s d * p (1 / (1 + x ^ 2 * s)) = P (√s)⁻¹ - P (0 / √(1 + 0 ^ 2 * s))
  have i2 : Integrable (fun z : ℝ × X => g z.2 * exp (-z.1 ^ 2 * r z.2 ^ 2)) ((volume.restrict (Set.Ioi 0)).prod volume) := by
    refine (integrable_prod_iff (Measurable.aestronglyMeasurable (by fun_prop))).2 ⟨ae_of_all _ fun t => (h2 t).i, ?_⟩
    --> ⊢ Integrable (fun x => ∫ (y : X), ‖g (x, y).2 * exp (-(x, y).1 ^ 2 * r (x, y).2 ^ 2)‖) (volume.restrict (Set.Ioi 0))
    simp only [Real.norm_of_nonneg (n _ _), (h2 _).e]; /-> ⊢ Integrable (fun x => kg (x ^ 2) s d * p (1 / (1 + x ^ 2 * s))) (volume.restrict (Set.Ioi 0)) -/ exact i1
  have e2 := (integral_prod_symm _ i2).symm.trans (integral_prod _ i2)
  --> e2 : ∫ (y : X), ∫ (x : ℝ) in Set.Ioi 0, g (x, y).2 * exp (-(x, y).1 ^ 2 * r (x, y).2 ^ 2) = ∫ (x : ℝ) in Set.Ioi 0, ∫ (y : X), g (x, y).2 * exp (-(x, y).1 ^ 2 * r (x, y).2 ^ 2)
  simp only [(h2 _).e, e1, zero_div] at e2
  --> e2 : ∫ (y : X), ∫ (x : ℝ) in Set.Ioi 0, g y * exp (-x ^ 2 * r y ^ 2) = P (√s)⁻¹ - P 0
  refine (HI.mul ⟨i2.integral_prod_right, e2⟩ (2 / √pi)).cg fun x => ?_
  --> x : X
  --> ⊢ g x * (r x)⁻¹ = 2 / √pi * ∫ (x_1 : ℝ) in Set.Ioi 0, g (x_1, x).2 * exp (-(x_1, x).1 ^ 2 * r (x_1, x).2 ^ 2)
  simp only [show ∀ t : ℝ, -t ^ 2 * r x ^ 2 = -r x ^ 2 * t ^ 2 from fun t => by ring]
  --> ⊢ g x * (r x)⁻¹ = 2 / √pi * ∫ (x_1 : ℝ) in Set.Ioi 0, g x * exp (-r x ^ 2 * x_1 ^ 2)
  rw [integral_const_mul, integral_gaussian_Ioi, Real.sqrt_div' _ (sq_nonneg _), Real.sqrt_sq (r0 x)]
  --> ⊢ g x * (r x)⁻¹ = 2 / √pi * (g x * (√pi / r x / 2))
  have : √pi ≠ 0 := by positivity
  simp only [div_eq_mul_inv _ (r x)]; generalize (r x)⁻¹ = y; /-> y : ℝ  ⊢ g x * y = 2 / √pi * (g x * (√pi * y / 2)) -/ field_simp
def EE (d u : ℝ) := ∫ v in (0:ℝ)..u, exp (-d * v ^ 2)
lemma EE_d (d u : ℝ) : HasDerivAt (EE d) (exp (-d * u ^ 2)) u :=
  (Continuous.integral_hasStrictDerivAt (f := fun v => exp (-d * v ^ 2)) (by fun_prop) 0 u).hasDerivAt
@[simp] lemma EE_0 (d) : EE d 0 = 0 := by simp [EE]
lemma cou_eq (hs : 0 < s) : cou s d = 2 / √pi * EE d (√s)⁻¹ := by
  have := intervalIntegral.integral_comp_mul_left (fun t => exp (-d * t ^ 2)) (a := 0) (b := 1) (c := (√s)⁻¹) (by positivity)
  --> this : ∫ (x : ℝ) in 0..1, exp (-d * ((√s)⁻¹ * x) ^ 2) = (√s)⁻¹⁻¹ • ∫ (x : ℝ) in (√s)⁻¹ * 0..(√s)⁻¹ * 1, exp (-d * x ^ 2)
  simp only [mul_pow, inv_pow, Real.sq_sqrt hs.le, mul_zero, mul_one, smul_eq_mul, ← mul_assoc, ← div_eq_mul_inv, neg_div, inv_inv] at this
  --> this : ∫ (x : ℝ) in 0..1, exp (-(d / s) * x ^ 2) = √s * ∫ (x : ℝ) in 0..(√s)⁻¹, exp (-d * x ^ 2)
  rw [cou, bz_eq, this, EE, Real.sqrt_mul' _ hs.le]; generalize (∫ v in (0:ℝ)..(√s)⁻¹, exp (-d * v ^ 2)) = y; /-> y : ℝ  ⊢ 2 / (√pi * √s) * (√s * y) = 2 / √pi * y -/ field_simp
lemma Law.inv (L : Law g r I s d) (hs : 0 < s) : HI (fun x => g x * (r x)⁻¹) (I * cou s d) :=
  (transform (d := d) L.g0 L.r0 L.gm L.rm hs (p := fun _ => I) (fun u => (EE_d d u).mul_const I)
    fun t ht => (L.h t ht).cv (fun _ => rfl) (mul_comm _ _)).cv (fun _ => rfl) (by simp [cou_eq hs]; /-> ⊢ I * (2 / √pi * EE d (√s)⁻¹) = 2 / √pi * (EE d (√s)⁻¹ * I) -/ ring)
lemma Law.rad (L : Law g r I s d) (hs : 0 < s) : HI (fun x => g x * r x) (I * rad s d) := by
  refine (transform (g := fun x => g x * r x ^ 2) (d := d) (fun x => mul_nonneg (L.g0 x) (sq_nonneg _)) L.r0 (L.gm.mul (L.rm.pow_const 2)) L.rm hs
    (P := fun u => I * ((d + s / 2) * EE d u + exp (-d * u ^ 2) * (s * u - s ^ 2 / 2 * u ^ 3)))
    (p := fun y => I * (3 / 2 * s * y + d * y ^ 2)) (fun u => ?_) fun t ht => (L.sq' ht).cv (fun _ => rfl) (by rw [div_pow]; ring)).cv (fun x => ?_) ?_
  --> u : ℝ
  --> ⊢ HasDerivAt (fun u => I * ((d + s / 2) * EE d u + exp (-d * u ^ 2) * (s * u - s ^ 2 / 2 * u ^ 3))) (exp (-d * u ^ 2) * (I * (3 / 2 * s * (1 - s * u ^ 2) + d * (1 - s * u ^ 2) ^ 2))) u
  · refine ((((EE_d d u).const_mul _).fun_add (((hasDerivAt_pow 2 u).const_mul _).exp.fun_mul
      (((hasDerivAt_id' u).const_mul _).fun_sub ((hasDerivAt_pow 3 u).const_mul _)))).const_mul I).congr_deriv ?_
    --> ⊢ I * ((d + s / 2) * exp (-d * u ^ 2) + (exp (-d * u ^ 2) * (-d * (↑2 * u ^ (2 - 1))) * (s * u - s ^ 2 / 2 * u ^ 3) + exp (-d * u ^ 2) * (s * 1 - s ^ 2 / 2 * (↑3 * u ^ (3 - 1))))) = exp (-d * u ^ 2) * …
    norm_num; /-> ⊢ I * ((d + s / 2) * exp (-(d * u ^ 2)) + (-(exp (-(d * u ^ 2)) * (d * (2 * u)) * (s * u - s ^ 2 / 2 * u ^ 3)) + exp (-(d * u ^ 2)) * (s - s ^ 2 / 2 * (3 * u ^ 2)))) = exp (-(d * u ^ 2)) * … -/ ring
  --> x : X  ⊢ g x * r x = g x * r x ^ 2 * (r x)⁻¹
  · by_cases h : r x = 0
    --> h : r x = 0
    · simp [h]
    --> h : ¬r x = 0
    · field_simp
  --> ⊢ I * BH.rad s d = 2 / √pi * (I * ((d + s / 2) * EE d (√s)⁻¹ + exp (-d * (√s)⁻¹ ^ 2) * (s * (√s)⁻¹ - s ^ 2 / 2 * (√s)⁻¹ ^ 3)) - I * ((d + s / 2) * EE d 0 + exp (-d * 0 ^ 2) * (s * 0 - s ^ 2 / 2 * 0 ^ 3)))
  · simp only [BH.rad, cou_eq hs, EE_0, Real.sqrt_div hs.le]
    --> ⊢ I * ((d + s / 2) * (2 / √pi * EE d (√s)⁻¹) + exp (-(d / s)) * (√s / √pi)) = 2 / √pi * (… - I * ((d + s / 2) * 0 + …))
    obtain ⟨q, hq, rfl⟩ : ∃ q, 0 < q ∧ s = q ^ 2 := ⟨√s, by positivity, (Real.sq_sqrt hs.le).symm⟩
    --> ⊢ I * ((d + q ^ 2 / 2) * (2 / √pi * EE d (√(q ^ 2))⁻¹) + exp (-(d / q ^ 2)) * (√(q ^ 2) / √pi)) = 2 / √pi * (I * ((d + q ^ 2 / 2) * EE d (√(q ^ 2))⁻¹ + exp (-d * (√(q ^ 2))⁻¹ ^ 2) * (q ^ 2 * (√(q ^ 2))⁻¹ - (q ^ 2) ^ 2 / 2 * (√(q ^ 2))⁻¹ ^ 3)) - I * ((d + q ^ 2 / 2) * 0 + exp (-d * 0 ^ 2) * (q ^ 2 * 0 - (q ^ 2) ^ 2 / 2 * 0 ^ 3)))
    rw [Real.sqrt_sq hq.le, show -d * q⁻¹ ^ 2 = -(d / q ^ 2) by ring]; field_simp; /-> ⊢ I * ((d * 2 + q ^ 2) * EE d (1 / q) + q * exp (-(d / q ^ 2))) = I * ((d * 2 + q ^ 2) * EE d (1 / q) + q * exp (-(d / q ^ 2)) * (2 - 1) - 0 * (d * 2 + q ^ 2 + q ^ 2 * exp (-(d * 0 ^ 2)) * (2 - q ^ 2 * 0 ^ 2))) -/ ring
end law

/-- The Gaussian `k exp(-a |p - (x,y,z)|²)`. -/
structure Ga where
  (k a x y z : ℝ)
namespace Ga
def c (g : Ga) : Space := !₂[g.x, g.y, g.z]
def ev (g : Ga) (p : Space) := g.k * exp (-g.a * ‖p - g.c‖ ^ 2)
def d2 (g h : Ga) := (g.x - h.x) ^ 2 + (g.y - h.y) ^ 2 + (g.z - h.z) ^ 2
def mul (g h : Ga) : Ga := ⟨g.k * h.k * exp (-(g.a * h.a / (g.a + h.a) * d2 g h)), g.a + h.a,
  (g.a * g.x + h.a * h.x) / (g.a + h.a), (g.a * g.y + h.a * h.y) / (g.a + h.a), (g.a * g.z + h.a * h.z) / (g.a + h.a)⟩
def mass (g : Ga) := g.k * p32 (pi / g.a)
def conv (g : Ga) (t : ℝ) : Ga := ⟨g.k * p32 (pi / (g.a + t)), g.a * t / (g.a + t), g.x, g.y, g.z⟩
def ov (g h : Ga) := (g.mul h).mass
def two (g h : Ga) (t : ℝ) := g.mass * h.mass * kg t (1 / g.a + 1 / h.a) (d2 g h)
def pt (t : ℝ) (p : Space) : Ga := ⟨1, t, p 0, p 1, p 2⟩
@[simp] lemma pt_c (t p) : (pt t p).c = p := by ext i; /-> i : Fin 3  ⊢ (pt t p).c.ofLp i = p.ofLp i -/ fin_cases i <;> rfl
lemma pt_ev (t p x) : (pt t p).ev x = exp (-t * ‖x - p‖ ^ 2) := by rw [ev, pt_c]; /-> ⊢ (pt t p).k * exp (-(pt t p).a * ‖x - p‖ ^ 2) = exp (-t * ‖x - p‖ ^ 2) -/ exact one_mul _
lemma dc (g : Ga) (p : Space) : ‖p - g.c‖ ^ 2 = (p 0 - g.x) ^ 2 + (p 1 - g.y) ^ 2 + (p 2 - g.z) ^ 2 := by
  rw [nsq]; /-> ⊢ (p - g.c).ofLp 0 ^ 2 + (p - g.c).ofLp 1 ^ 2 + (p - g.c).ofLp 2 ^ 2 = … -/ rfl
@[fun_prop] lemma cont (g : Ga) : Continuous g.ev := by unfold ev; /-> ⊢ Continuous fun p => g.k * exp (-g.a * ‖p - g.c‖ ^ 2) -/ fun_prop
@[fun_prop] lemma meas (g : Ga) : Measurable g.ev := g.cont.measurable
variable {g h : Ga}
lemma mul_a (hg : 0 < g.a) (hh : 0 ≤ h.a) : 0 < (g.mul h).a := add_pos_of_pos_of_nonneg hg hh
lemma conv_a (hg : 0 < g.a) {t} (hh : 0 ≤ t) : 0 ≤ (g.conv t).a := by simp only [conv]; /-> ⊢ 0 ≤ g.a * t / (g.a + t) -/ positivity
lemma mul_ev (hg : 0 < g.a) (hh : 0 ≤ h.a) (p) : (g.mul h).ev p = g.ev p * h.ev p := by
  simp only [ev, dc]; simp only [mul, d2]
  rw [mul_mul_mul_comm g.k (exp _), mul_assoc (g.k * h.k), ← Real.exp_add, ← Real.exp_add]
  congr 2; field_simp; /-> ⊢ -(g.a * h.a * ((g.x - h.x) ^ 2 + (g.y - h.y) ^ 2 + (g.z - h.z) ^ 2)) + -(((g.a + h.a) * p.ofLp 0 - (g.a * g.x + h.a * h.x)) ^ 2 + ((g.a + h.a) * p.ofLp 1 - (g.a * g.y + h.a * h.y)) ^ 2 + ((g.a + h.a) * p.ofLp 2 - (g.a * g.z + h.a * h.z)) ^ 2) = (g.a + h.a) * (-(g.a * ((p.ofLp 0 - g.x) ^ 2 + (p.ofLp 1 - g.y) ^ 2 + (p.ofLp 2 - g.z) ^ 2)) + -(h.a * ((p.ofLp 0 - h.x) ^ 2 + (p.ofLp 1 - h.y) ^ 2 + (p.ofLp 2 - h.z) ^ 2))) -/ ring
lemma int (hg : 0 < g.a) : HI g.ev g.mass := by
  refine HI.mul (HI.of ?_ (p32_pos (by positivity)).ne') _
  --> ⊢ ∫ (x : Space), exp (-g.a * ‖x - g.c‖ ^ 2) = p32 (pi / g.a)
  rw [integral_sub_right_eq_self (fun p : Space => exp (-g.a * ‖p‖ ^ 2)), GaussianFourier.integral_rexp_neg_mul_sq_norm hg]
  --> ⊢ (pi / g.a) ^ (↑(Module.finrank ℝ Space) / 2) = p32 (pi / g.a)
  rw [p32, Real.sqrt_eq_rpow, ← Real.rpow_one_add' (by positivity) (by norm_num)]; /-> ⊢ (pi / g.a) ^ (↑(Module.finrank ℝ Space) / 2) = (pi / g.a) ^ (1 + 1 / 2) -/ norm_num
lemma _root_.BH.isM_exp {X} [MeasureSpace X] {t : ℝ} (ht : 0 ≤ t) {r : X → ℝ} (hr : Measurable r) : IsM fun x => exp (-t * r x ^ 2) :=
  ⟨by fun_prop, 1, fun x => by simp; /-> ⊢ 0 ≤ t * r x ^ 2 -/ positivity⟩
lemma isM (hg : 0 ≤ g.a) : IsM g.ev := (IsM.const _).mul (isM_exp hg (by fun_prop))
lemma isB (hg : 0 < g.a) : IsB g.ev := ⟨isM hg.le, (int hg).i⟩
lemma int2 (hg : 0 < g.a) (hh : 0 ≤ h.a) : HI (fun p => g.ev p * h.ev p) (g.ov h) :=
  (int (mul_a hg hh)).cg fun p => (mul_ev hg hh p).symm
lemma int_conv (hg : 0 < g.a) {t} (ht : 0 ≤ t) (y) : HI (fun p => g.ev p * exp (-t * ‖p - y‖ ^ 2)) ((g.conv t).ev y) := by
  refine (int2 (h := pt t y) hg ht).cv (fun p => by rw [pt_ev]) ?_
  --> ⊢ (g.conv t).ev y = g.ov (pt t y)
  simp only [ev, dc]; simp only [conv, ov, mass, mul, pt, d2, mul_one]
  --> ⊢ g.k * p32 (pi / (g.a + t)) * exp (-(g.a * t / (g.a + t)) * ((y.ofLp 0 - g.x) ^ 2 + (y.ofLp 1 - g.y) ^ 2 + (y.ofLp 2 - g.z) ^ 2)) = g.k * exp (-(g.a * t / (g.a + t) * ((g.x - y.ofLp 0) ^ 2 + (g.y - y.ofLp 1) ^ 2 + (g.z - y.ofLp 2) ^ 2))) * p32 (pi / (g.a + t))
  rw [mul_right_comm]; congr 3; /-> ⊢ -(g.a * t / (g.a + t)) * … = -… -/ ring
lemma conv_ev (hg : 0 < g.a) {t} (ht : 0 ≤ t) (y) : (g.conv t).ev y = g.mass * kg t (1 / g.a) (d2 g (pt 0 y)) := by
  simp only [ev, dc]; simp only [conv, mass, kg, d2, pt]
  --> ⊢ g.k * p32 (pi / (g.a + t)) * exp (-(g.a * t / (g.a + t)) * ((y.ofLp 0 - g.x) ^ 2 + (y.ofLp 1 - g.y) ^ 2 + (y.ofLp 2 - g.z) ^ 2)) = g.k * p32 (pi / g.a) * (exp (-(t * ((g.x - y.ofLp 0) ^ 2 + (g.y - y.ofLp 1) ^ 2 + (g.z - y.ofLp 2) ^ 2) / (1 + t * (1 / g.a)))) / p32 (1 + t * (1 / g.a)))
  rw [show pi / (g.a + t) = pi / g.a / (1 + t * (1 / g.a)) by field_simp, p32_div _ (by positivity)]
  --> ⊢ g.k * (p32 (pi / g.a) / p32 (1 + t * (1 / g.a))) * … = …
  rw [show ∀ a b c d : ℝ, a * (b / c) * d = a * b * (d / c) from fun _ _ _ _ => by ring]
  --> ⊢ g.k * p32 (pi / g.a) * (… / p32 (1 + t * (1 / g.a))) = …
  congr 3; field_simp; /-> ⊢ -(t * …) = -(t * …) -/ ring
lemma ov_conv (hg : 0 < g.a) (hh : 0 < h.a) {t} (ht : 0 ≤ t) : g.ov (h.conv t) = g.two h t := by
  have e : p32 (pi / (h.a + t)) * p32 (pi / (g.a + h.a * t / (h.a + t))) = p32 (pi / g.a) * p32 (pi / h.a) / p32 (1 + t * (1 / g.a + 1 / h.a)) := by
    rw [← p32_mul (by positivity), ← p32_mul (by positivity), ← p32_div _ (by positivity)]; congr 1; field_simp; /-> ⊢ h.a * g.a + t * (h.a + g.a) = (h.a + t) * g.a + h.a * t -/ ring
  have e2 (d : ℝ) : g.a * (h.a * t / (h.a + t)) / (g.a + h.a * t / (h.a + t)) * d = t * d / (1 + t * (1 / g.a + 1 / h.a)) := by
    field_simp; /-> ⊢ t * d * (g.a * h.a + t * (h.a + g.a)) = t * (g.a * (h.a + t) + h.a * t) * d -/ ring
  simp only [ov, two, mass, mul, conv, kg, d2, e2]
  --> ⊢ g.k * (h.k * p32 (pi / (h.a + t))) * exp (-(t * ((g.x - h.x) ^ 2 + (g.y - h.y) ^ 2 + (g.z - h.z) ^ 2) / (1 + t * (1 / g.a + 1 / h.a)))) * p32 (pi / (g.a + h.a * t / (h.a + t))) = g.k * p32 (pi / g.a) * (h.k * p32 (pi / h.a)) * (exp (-(t * ((g.x - h.x) ^ 2 + (g.y - h.y) ^ 2 + (g.z - h.z) ^ 2) / (1 + t * (1 / g.a + 1 / h.a)))) / p32 (1 + t * (1 / g.a + 1 / h.a)))
  generalize exp _ = E
  --> E : ℝ  ⊢ g.k * (h.k * p32 (pi / (h.a + t))) * E * … = … * (E / p32 (1 + t * (1 / g.a + 1 / h.a)))
  linear_combination g.k * h.k * E * e
lemma law (hg : 0 < g.a) (R : Space) : Law (pt g.a g.c).ev (fun p => ‖p - R‖) (p32 (pi / g.a)) (1 / g.a) (d2 g (pt 0 R)) :=
  ⟨fun x => by rw [pt_ev]; positivity, fun _ => norm_nonneg _, meas _, by fun_prop, by positivity, fun t ht =>
    (int_conv (g := pt g.a g.c) hg ht R).cv (fun _ => rfl) (by rw [conv_ev (g := pt g.a g.c) hg ht]; /-> ⊢ p32 (pi / g.a) * kg t (1 / g.a) (g.d2 (pt 0 R)) = (pt g.a g.c).mass * kg t (1 / (pt g.a g.c).a) ((pt g.a g.c).d2 (pt 0 R)) -/ simp [mass, pt, d2, c])⟩
lemma int_inv (hg : 0 < g.a) (R : Space) : HI (fun p => ‖p - R‖⁻¹ * g.ev p) (g.mass * cou (1 / g.a) (d2 g (pt 0 R))) :=
  (((law hg R).inv (by positivity)).mul g.k).cv (fun p => by rw [pt_ev, ev]; ring) (mul_assoc _ _ _)
lemma int_rad (hg : 0 < g.a) (R : Space) : HI (fun p => ‖p - R‖ * g.ev p) (g.mass * rad (1 / g.a) (d2 g (pt 0 R))) :=
  (((law hg R).rad (by positivity)).mul g.k).cv (fun p => by rw [pt_ev, ev]; ring) (mul_assoc _ _ _)
lemma int_sq (hg : 0 < g.a) (R : Space) : HI (fun p => ‖p - R‖ ^ 2 * g.ev p) (g.mass * (3 / 2 * (1 / g.a) + d2 g (pt 0 R))) :=
  ((law hg R).sq.mul g.k).cv (fun p => by rw [pt_ev, ev]; ring) (mul_assoc _ _ _)
def der (g : Ga) (d : Fin 3) (p : Space) := -2 * g.a * (p - g.c) d * g.ev p
lemma ld (g : Ga) (d) : LD g.ev (g.der d) (ee d) := by
  intro p
  --> p : Space  ⊢ HasDerivAt (fun t => g.ev (p + t • ee d)) (g.der d p) 0
  simp only [ev, der, add_sub_right_comm p, nsq_line]
  --> ⊢ HasDerivAt (fun t => g.k * exp (-g.a * (‖p - g.c‖ ^ 2 + 2 * (p - g.c).ofLp d * t + t ^ 2))) (-2 * g.a * (p - g.c).ofLp d * (g.k * exp (-g.a * ‖p - g.c‖ ^ 2))) 0
  refine ((((((hasDerivAt_id' (0:ℝ)).const_mul _).const_add _).fun_add (hasDerivAt_pow 2 0)).const_mul _).exp.const_mul _).congr_deriv ?_
  --> ⊢ g.k * (exp (-g.a * (‖p - g.c‖ ^ 2 + 2 * (p - g.c).ofLp d * 0 + 0 ^ 2)) * (-g.a * (2 * (p - g.c).ofLp d * 1 + ↑2 * 0 ^ (2 - 1)))) = -2 * g.a * (p - g.c).ofLp d * (g.k * exp (-g.a * ‖p - g.c‖ ^ 2))
  simp; /-> ⊢ g.k * (exp (-(g.a * ‖p - g.c‖ ^ 2)) * (g.a * (2 * (p.ofLp d - g.c.ofLp d)))) = 2 * g.a * (p.ofLp d - g.c.ofLp d) * (g.k * exp (-(g.a * ‖p - g.c‖ ^ 2))) -/ ring
lemma _root_.BH.isM_lin {X} [MeasureSpace X] {t C : ℝ} (ht : 0 < t) {l q : X → ℝ} (hl : Measurable l) (hq : Measurable q)
    (q0 : ∀ x, 0 ≤ q x) (hC : 0 ≤ C) (h : ∀ x, |l x| ≤ C * (1 + q x)) : IsM fun x => l x * exp (-t * q x) := by
  refine ⟨by fun_prop, C * (1 + 1 / t), fun x => ?_⟩
  --> x : X  ⊢ |l x * exp (-t * q x)| ≤ C * (1 + 1 / t)
  rw [abs_mul, Real.abs_exp, neg_mul, Real.exp_neg, ← div_eq_mul_inv, div_le_iff₀ (Real.exp_pos _), mul_assoc]
  --> ⊢ |l x| ≤ C * ((1 + 1 / t) * exp (t * q x))
  refine (h x).trans (mul_le_mul_of_nonneg_left (le_trans ?_ (mul_le_mul_of_nonneg_left (Real.add_one_le_exp _) (by positivity))) hC)
  --> ⊢ 1 + q x ≤ (1 + 1 / t) * (t * q x + 1)
  have := q0 x
  --> this : 0 ≤ q x
  rw [show (1 + 1 / t) * (t * q x + 1) = 1 + q x + (t * q x + 1 / t) by field_simp; /-> ⊢ (t + 1) * (t * q x + 1) = t * (1 + q x) + (t ^ 2 * q x + 1) -/ ring]
  --> ⊢ 1 + q x ≤ 1 + q x + (t * q x + 1 / t)
  exact le_add_of_nonneg_right (by positivity)
lemma der_isB (hg : 0 < g.a) (d) : IsB (g.der d) := by
  have m := isM_lin (half_pos hg) (l := fun p : Space => (p - g.c) d) (q := fun p => ‖p - g.c‖ ^ 2) (by fun_prop) (by fun_prop)
    (fun _ => sq_nonneg _) zero_le_one fun p => (coord_le _ _).trans (by nlinarith)
  --> m : IsM fun x => (x - g.c).ofLp d * exp (-(g.a / 2) * ‖x - g.c‖ ^ 2)
  convert ((IsM.const (-2 * g.a * g.k)).mul m).mulB (isB (g := pt (g.a / 2) g.c) (half_pos hg)) using 2 with p
  --> p : Space
  --> ⊢ g.der d p = -2 * g.a * g.k * ((p - g.c).ofLp d * exp (-(g.a / 2) * ‖p - g.c‖ ^ 2)) * (pt (g.a / 2) g.c).ev p
  rw [pt_ev, der, ev, show -g.a = -(g.a / 2) + -(g.a / 2) by ring, add_mul, Real.exp_add]; /-> ⊢ -2 * g.a * (p - g.c).ofLp d * (g.k * (exp (-(g.a / 2) * ‖p - g.c‖ ^ 2) * exp (-(g.a / 2) * ‖p - g.c‖ ^ 2))) = … * exp (-(g.a / 2) * ‖p - g.c‖ ^ 2) -/ ring
def kin (g h : Ga) := g.ov h * (g.a * h.a / (g.a + h.a)) * (3 - 2 * (g.a * h.a / (g.a + h.a)) * d2 g h)
lemma int_kin (hg : 0 < g.a) (hh : 0 < h.a) : HI (fun p => ∑ d, g.der d p * h.der d p) (2 * kin g h) := by
  have m := mul_a hg hh.le
  --> m : 0 < (g.mul h).a
  refine ((((int_sq m g.c).add (int_sq m h.c)).sub ((int m).mul (d2 g h))).mul (2 * g.a * h.a)).cv (fun p => ?_) ?_
  --> p : Space
  --> ⊢ ∑ d, g.der d p * h.der d p = 2 * g.a * h.a * (‖p - g.c‖ ^ 2 * (g.mul h).ev p + ‖p - h.c‖ ^ 2 * (g.mul h).ev p - g.d2 h * (g.mul h).ev p)
  · simp only [dc, mul_ev hg hh.le]; simp [der, Fin.sum_univ_three, c, d2]; ring
  --> ⊢ 2 * g.kin h = 2 * g.a * h.a * ((g.mul h).mass * (3 / 2 * (1 / (g.mul h).a) + (g.mul h).d2 (pt 0 g.c)) + (g.mul h).mass * (3 / 2 * (1 / (g.mul h).a) + (g.mul h).d2 (pt 0 h.c)) - g.d2 h * (g.mul h).mass)
  · simp only [kin, ov]; generalize (g.mul h).mass = m
    --> m : ℝ
    --> ⊢ 2 * (m * (g.a * h.a / (g.a + h.a)) * (3 - 2 * (g.a * h.a / (g.a + h.a)) * g.d2 h)) = 2 * g.a * h.a * (m * … + m * … - g.d2 h * m)
    simp [mul, d2, pt, c]; field_simp; ring
end Ga

/-- Continuous functions with continuous partial derivatives, all bounded and integrable. -/
def H1s : Submodule ℝ (Bd Space × (Fin 3 → Bd Space)) where
  carrier := {u | Continuous u.1.f ∧ ∀ d, Continuous (u.2 d).f ∧ LD u.1 (u.2 d) (ee d)}
  add_mem' h k := ⟨h.1.add k.1, fun d => ⟨(h.2 d).1.add (k.2 d).1, fun x => ((h.2 d).2 x).add ((k.2 d).2 x)⟩⟩
  zero_mem' := ⟨continuous_const, fun d => ⟨continuous_const, fun x => hasDerivAt_const _ _⟩⟩
  smul_mem' c u h := ⟨continuous_const.mul h.1, fun d => ⟨continuous_const.mul (h.2 d).1, fun x => ((h.2 d).2 x).const_mul c⟩⟩
def H1 : Type := H1s
instance : AddCommGroup H1 := inferInstanceAs (AddCommGroup H1s)
instance : Module ℝ H1 := inferInstanceAs (Module ℝ H1s)
def vl : H1 →ₗ[ℝ] Bd Space := ⟨⟨fun u => u.1.1, fun _ _ => rfl⟩, fun _ _ => rfl⟩
def dr (d : Fin 3) : H1 →ₗ[ℝ] Bd Space := ⟨⟨fun u => u.1.2 d, fun _ _ => rfl⟩, fun _ _ => rfl⟩
lemma H1.ld (u : H1) (d) : LD (vl u) (dr d u) (ee d) := (u.2.2 d).2
lemma H1.c (u : H1) : Continuous (vl u).f := u.2.1
lemma H1.cd (u : H1) (d) : Continuous (dr d u).f := (u.2.2 d).1
def Tk : H1 →ₗ[ℝ] H1 →ₗ[ℝ] ℝ := (1 / 2 : ℝ) • ∑ d, ip.compl₁₂ (dr d) (dr d)
lemma Tk_def (u v : H1) : ∑ d, ip (dr d u) (dr d v) = 2 * Tk u v := by simp [Tk]
lemma Tk_comm (u v : H1) : Tk u v = Tk v u := by simp [Tk, ip_comm]
lemma H1.hyd (u : H1) (R : Space) {a : ℝ} (ha : 0 < a) : Integrable (fun x => ‖x - R‖⁻¹ * vl u x ^ 2) ∧
    ∫ x, ‖x - R‖⁻¹ * vl u x ^ 2 ≤ a * (2 * Tk u u) + 1 / (4 * a) * ip (vl u) (vl u) :=
  Tk_def u u ▸ hydrogen (X := (· - R)) u.ld (by fun_prop) (fun _ _ _ => add_sub_right_comm _ _ _) ha
lemma H1.hardy (u : H1) (R : Space) : Integrable (fun x => ‖x - R‖⁻¹ ^ 2 * vl u x ^ 2) ∧
    ∫ x, ‖x - R‖⁻¹ ^ 2 * vl u x ^ 2 ≤ 4 * (2 * Tk u u) :=
  Tk_def u u ▸ BH.hardy (X := (· - R)) u.ld (by fun_prop) (fun _ _ _ => add_sub_right_comm _ _ _)
lemma H1.iU (u v : H1) (R : Space) : Integrable (fun x => ‖x - R‖⁻¹ * (vl u x * vl v x)) :=
  int_cross _ _ (by fun_prop) (fun _ => by positivity) (u.hyd R one_pos).1 (v.hyd R one_pos).1
def Uc (R : Space) : H1 →ₗ[ℝ] H1 →ₗ[ℝ] ℝ := LinearMap.mk₂ ℝ (fun u v => ∫ x, ‖x - R‖⁻¹ * (vl u x * vl v x))
  (fun f g h => by simp [add_mul, mul_add, integral_add (f.iU h R) (g.iU h R)])
  (fun c g h => by simp [mul_assoc, mul_left_comm _ c, integral_const_mul])
  (fun f g h => by simp [mul_add, integral_add (f.iU g R) (f.iU h R)])
  (fun c g h => by simp [mul_left_comm _ c, integral_const_mul])
lemma hUc (R) (u v : H1) : HI (fun x => ‖x - R‖⁻¹ * (vl u x * vl v x)) (Uc R u v) := hi (u.iU v R)
lemma Uc_comm (R) (u v : H1) : Uc R u v = Uc R v u := (hUc ..).uq (hUc ..) fun _ => by ring
def Ga.H (g : Ga) : H1 := if h : 0 < g.a then
  ⟨(⟨g.ev, Ga.isB h⟩, fun d => ⟨g.der d, Ga.der_isB h d⟩), g.cont, fun d => ⟨by show Continuous (g.der d); unfold Ga.der; fun_prop, g.ld d⟩⟩ else 0
abbrev Ga.B (g : Ga) := vl g.H
lemma Ga.B_f {g : Ga} (h : 0 < g.a) : g.B.f = g.ev := by
  have : g.H = _ := dif_pos h
  --> this : g.H = ⟨({ f := g.ev, B := ⋯ }, fun d => { f := g.der d, B := ⋯ }), ⋯⟩
  rw [Ga.B, this]; /-> ⊢ (vl ⟨({ f := g.ev, B := ⋯ }, fun d => { f := g.der d, B := ⋯ }), ⋯⟩).f = g.ev -/ rfl
lemma Ga.dr_f {g : Ga} (h : 0 < g.a) (d) : (dr d g.H).f = g.der d := by
  have : g.H = _ := dif_pos h
  --> this : g.H = ⟨({ f := g.ev, B := ⋯ }, fun d => { f := g.der d, B := ⋯ }), ⋯⟩
  rw [this]; /-> ⊢ ((dr d) ⟨({ f := g.ev, B := ⋯ }, fun d => { f := g.der d, B := ⋯ }), ⋯⟩).f = g.der d -/ rfl
lemma Ga.ip_B {g h : Ga} (hg : 0 < g.a) (hh : 0 < h.a) : ip g.B h.B = g.ov h := by
  rw [ip_def, B_f hg, B_f hh, (int2 hg hh.le).e]
lemma Ga.Tk_H {g h : Ga} (hg : 0 < g.a) (hh : 0 < h.a) : Tk g.H h.H = g.kin h := by
  have := (HI.sum univ fun d _ => hip (dr d g.H) (dr d h.H)).uq (int_kin hg hh) (by simp [dr_f hg, dr_f hh])
  --> this : ∑ i, (ip ((dr i) g.H)) ((dr i) h.H) = 2 * g.kin h
  rw [Tk_def] at this; /-> this : 2 * (Tk g.H) h.H = 2 * g.kin h -/ linarith
end
section
section fourier
open FourierTransform
def ch (ξ x : Space) : ℂ := Complex.exp (((-2 * pi * inner ℝ x ξ : ℝ) : ℂ) * Complex.I)
lemma ch_int (f : Bd Space) (ξ) : Integrable fun x => ch ξ x * (f x : ℂ) :=
  f.B.i.ofReal.bdd_mul (c := 1) (Continuous.aestronglyMeasurable (by unfold ch; fun_prop)) (ae_of_all _ fun x => (Complex.norm_exp_ofReal_mul_I _).le)
def ft (ξ : Space) : Bd Space →ₗ[ℝ] ℂ where
  toFun f := ∫ x, ch ξ x * (f x : ℂ)
  map_add' f g := by simp [mul_add, integral_add (ch_int f ξ) (ch_int g ξ)]
  map_smul' c f := by simp [mul_left_comm _ (c : ℂ), integral_const_mul]
lemma ft_def (ξ) (f : Bd Space) : ft ξ f = ∫ x, ch ξ x * (f x : ℂ) := rfl
lemma ft_eq (ξ) (f : Bd Space) : ft ξ f = 𝓕 (fun x => (f x : ℂ)) ξ := by rw [Real.fourier_eq']; /-> ⊢ (ft ξ) f = ∫ (v : Space), Complex.exp (↑(-2 * pi * inner ℝ v ξ) * Complex.I) • ↑(f.f v) -/ rfl
lemma planch (f : Bd Space) : HI (fun ξ => ‖ft ξ f‖ ^ 2) (ip f f) := by
  have i : Integrable fun x => (f x : ℂ) := f.B.i.ofReal
  have m : MemLp (fun x => (f x : ℂ)) 2 := (memLp_two_iff_integrable_sq_norm i.1).2 (by simpa using f.B.sq)
  have c : Continuous (𝓕 fun x => (f x : ℂ)) := VectorFourier.fourierIntegral_continuous Real.continuous_fourierChar continuous_inner i
  have e : ∀ᵐ ξ, (𝓕 m.toLp : Lp ℂ 2 (volume : Measure Space)) ξ = 𝓕 (fun x => (f x : ℂ)) ξ := by
    refine ae_eq_of_integral_contDiff_smul_eq ((Lp.memLp _).locallyIntegrable (by norm_num)) c.locallyIntegrable fun g h1 h2 => ?_
    --> g : Space → ℝ;  h1 : ContDiff ℝ (↑⊤) g;  h2 : HasCompactSupport g
    --> ⊢ ∫ (x : Space), g x • ↑↑(𝓕 (MemLp.toLp (fun x => ↑(f.f x)) m)) x = ∫ (x : Space), g x • 𝓕 (fun x => ↑(f.f x)) x
    let G : SchwartzMap Space ℂ := (h2.comp_left (g := Complex.ofRealCLM) rfl).toSchwartzMap (Complex.ofRealCLM.contDiff.comp h1)
    have k := congrArg (· G) (Lp.fourier_toTemperedDistribution_eq m.toLp)
    --> k : (𝓕 (Lp.toTemperedDistribution (MemLp.toLp (fun x => ↑(f.f x)) m))) G = (Lp.toTemperedDistribution (𝓕 (MemLp.toLp (fun x => ↑(f.f x)) m))) G
    simp only [TemperedDistribution.fourier_apply, Lp.toTemperedDistribution_apply] at k
    --> k : ∫ (x : Space), (𝓕 G) x • ↑↑(MemLp.toLp (fun x => ↑(f.f x)) m) x = ∫ (x : Space), G x • ↑↑… x
    have k2 := VectorFourier.integral_fourierIntegral_smul_eq_flip (L := innerₗ Space) Real.continuous_fourierChar continuous_inner (G.integrable (μ := volume)) i
    --> k2 : ∫ (ξ : Space), VectorFourier.fourierIntegral 𝐞 volume (innerₗ Space) (⇑G) ξ • ↑(f.f ξ) ∂volume = ∫ (x : Space), G x • VectorFourier.fourierIntegral 𝐞 volume (innerₗ Space).flip (fun x => ↑(f.f x)) x ∂volume
    rw [flip_innerₗ] at k2
    --> k2 : … = ∫ (x : Space), G x • VectorFourier.fourierIntegral 𝐞 volume (innerₗ Space) (fun x => ↑(f.f x)) x ∂volume
    refine k.symm.trans (Eq.trans (integral_congr_ae ?_) k2)
    --> ⊢ (fun x => (𝓕 G) x • ↑↑(MemLp.toLp (fun x => ↑(f.f x)) m) x) =ᵐ[volume] fun a => VectorFourier.fourierIntegral 𝐞 volume (innerₗ Space) (⇑G) a • ↑(f.f a)
    filter_upwards [m.coeFn_toLp] with x hx
    --> x : Space;  hx : ↑↑(MemLp.toLp (fun x => ↑(f.f x)) m) x = ↑(f.f x)
    --> ⊢ … = VectorFourier.fourierIntegral 𝐞 volume (innerₗ Space) (⇑G) x • ↑(f.f x)
    rw [hx]; /-> ⊢ (𝓕 G) x • ↑(f.f x) = VectorFourier.fourierIntegral 𝐞 volume (innerₗ Space) (⇑G) x • ↑(f.f x) -/ rfl
  have n (u : Lp ℂ 2 (volume : Measure Space)) (v : Space → ℂ) (h : ∀ᵐ x, u x = v x) : HI (fun x => ‖v x‖ ^ 2) (‖u‖ ^ 2) := by
    have : (fun x => inner ℝ (u x) (u x)) =ᵐ[volume] fun x => ‖v x‖ ^ 2 := h.mono fun x h => by simp only [h, real_inner_self_eq_norm_sq]
    exact ⟨(L2.integrable_inner u u).congr this, by rw [← integral_congr_ae this, ← L2.inner_def, real_inner_self_eq_norm_sq]⟩
  refine (n _ _ e).cv (by simp [ft_eq]) ?_
  --> ⊢ (ip f) f = ‖𝓕 (MemLp.toLp (fun x => ↑(f.f x)) m)‖ ^ 2
  rw [Lp.norm_fourier_eq]; /-> ⊢ (ip f) f = ‖MemLp.toLp (fun x => ↑(f.f x)) m‖ ^ 2 -/ exact (hip f f).uq (n _ _ m.coeFn_toLp) (by simp [← pow_two])
lemma parseval (f g : Bd Space) : HI (fun ξ => inner ℝ (ft ξ f) (ft ξ g)) (ip f g) :=
  ((((planch (f + g)).sub (planch f)).sub (planch g)).mul (1 / 2)).cv (fun ξ => by rw [map_add, norm_add_sq_real]; /-> ⊢ inner ℝ ((ft ξ) f) ((ft ξ) g) = 1 / 2 * (‖(ft ξ) f‖ ^ 2 + 2 * inner ℝ ((ft ξ) f) ((ft ξ) g) + ‖(ft ξ) g‖ ^ 2 - ‖(ft ξ) f‖ ^ 2 - ‖(ft ξ) g‖ ^ 2) -/ ring)
    (by simp [ip_comm g f]; /-> ⊢ (ip f) g = 2⁻¹ * ((ip f) f + (ip f) g + ((ip f) g + (ip g) g) - (ip f) f - (ip g) g) -/ ring)
lemma rep {f g : Bd Space} {m : Space → ℂ} (h : ∀ ξ, ft ξ g = m ξ * ft ξ f) : HI (fun ξ => (m ξ).re * ‖ft ξ f‖ ^ 2) (ip f g) :=
  (parseval f g).cg fun ξ => by rw [h, Complex.sq_norm, Complex.normSq_apply]; simp; /-> ⊢ (m ξ).re * (((ft ξ) f).re * ((ft ξ) f).re + ((ft ξ) f).im * ((ft ξ) f).im) = ((m ξ).re * ((ft ξ) f).re - (m ξ).im * ((ft ξ) f).im) * ((ft ξ) f).re + ((m ξ).re * ((ft ξ) f).im + (m ξ).im * ((ft ξ) f).re) * ((ft ξ) f).im -/ ring
def sh (v : Space) : Bd Space →ₗ[ℝ] Bd Space := pull (measurePreserving_add_right volume v)
@[simp] lemma sh_f (v) (f : Bd Space) (x) : sh v f x = f (x + v) := rfl
lemma sh_adj (v) (f g : Bd Space) : ip f (sh (-v) g) = ip g (sh v f) := by
  rw [ip_def, ← integral_add_right_eq_self _ v]; /-> ⊢ ∫ (x : Space), f.f (x + v) * ((sh (-v)) g).f (x + v) ∂volume = (ip g) ((sh v) f) -/ simp [ip_def, mul_comm]
lemma rep_sh (f : Bd Space) (v) : HI (fun ξ => Real.cos (2 * pi * inner ℝ v ξ) * ‖ft ξ f‖ ^ 2) (ip f (sh v f)) := by
  refine (rep (m := fun ξ => Complex.exp (((2 * pi * inner ℝ v ξ : ℝ) : ℂ) * Complex.I)) fun ξ => ?_).cg fun ξ => by rw [Complex.exp_ofReal_mul_I_re]
  --> ξ : Space  ⊢ (ft ξ) ((sh v) f) = Complex.exp (↑(2 * pi * inner ℝ v ξ) * Complex.I) * (ft ξ) f
  rw [ft_def, ft_def, ← integral_add_right_eq_self (fun x => ch ξ x * f x) v, ← integral_const_mul]
  --> ⊢ ∫ (x : Space), ch ξ x * ↑(((sh v) f).f x) = ∫ (a : Space), … * (ch ξ (a + v) * ↑(f.f (a + v))) ∂volume
  congr 1; ext x
  --> x : Space  ⊢ ch ξ x * ↑(((sh v) f).f x) = … * (ch ξ (x + v) * ↑(f.f (x + v)))
  rw [← mul_assoc, ch, ch, ← Complex.exp_add, inner_add_left, sh_f]; congr 2; push_cast; /-> ⊢ -2 * ↑pi * ↑(inner ℝ x ξ) * Complex.I = 2 * ↑pi * ↑(inner ℝ v ξ) * Complex.I + -2 * ↑pi * (↑(inner ℝ x ξ) + ↑(inner ℝ v ξ)) * Complex.I -/ ring
def pp (ξ : Space) := (2 * pi * ‖ξ‖) ^ 2
lemma rep_T (u : H1) : HI (fun ξ => pp ξ / 2 * ‖ft ξ (vl u)‖ ^ 2) (Tk u u) := by
  have k d ξ : ft ξ (dr d u) = -((((-2 * pi * ξ d : ℝ) : ℂ) * Complex.I) * ft ξ (vl u)) := by
    have := integral_bilinear_hasLineDerivAt_right_eq_neg_left_of_integrable (μ := volume) (B := ContinuousLinearMap.mul ℝ ℂ)
      (f := ch ξ) (f' := fun x => (((-2 * pi * ξ d : ℝ) : ℂ) * Complex.I) * ch ξ x) (g := fun x => (vl u x : ℂ)) (g' := fun x => (dr d u x : ℂ)) (v := ee d)
      (by simp only [ContinuousLinearMap.mul_apply', mul_assoc _ (ch _ _)]; exact (ch_int _ ξ).const_mul _) (ch_int _ ξ) (ch_int _ ξ)
      (by
        --> ⊢ ∀ x ∈ tsupport fun x => ↑((vl u).f x), HasLineDerivAt ℝ (ch ξ) (↑(-2 * pi * ξ.ofLp d) * Complex.I * ch ξ x) x (ee d)
        intro x; intros
        --> x : Space;  a✝ : x ∈ tsupport fun x => ↑((vl u).f x)
        have e (t : ℝ) : inner ℝ (x + t • ee d) ξ = inner ℝ x ξ + t * ξ d := by
          rw [inner_add_left, real_inner_smul_left, ee, EuclideanSpace.inner_single_left]; /-> ⊢ inner ℝ x ξ + t * ((starRingEnd ℝ) 1 * ξ.ofLp d) = inner ℝ x ξ + t * ξ.ofLp d -/ simp
        simp only [HasLineDerivAt, ch, e]
        --> ⊢ HasDerivAt (fun t => Complex.exp (↑(-2 * pi * (inner ℝ x ξ + t * ξ.ofLp d)) * Complex.I)) (↑(-2 * pi * ξ.ofLp d) * Complex.I * Complex.exp (↑(-2 * pi * inner ℝ x ξ) * Complex.I)) 0
        refine ((((((hasDerivAt_id' (0:ℝ)).mul_const _).const_add _).const_mul _).ofReal_comp.mul_const _).cexp).congr_deriv ?_
        --> ⊢ Complex.exp (↑(-2 * pi * (inner ℝ x ξ + 0 * ξ.ofLp d)) * Complex.I) * (↑(-2 * pi * (1 * ξ.ofLp d)) * Complex.I) = ↑(-2 * pi * ξ.ofLp d) * Complex.I * …
        simp; /-> ⊢ Complex.exp (-(2 * ↑pi * ↑(inner ℝ x ξ) * Complex.I)) * (2 * ↑pi * ↑(ξ.ofLp d) * Complex.I) = 2 * ↑pi * ↑(ξ.ofLp d) * Complex.I * Complex.exp (-(2 * ↑pi * ↑(inner ℝ x ξ) * Complex.I)) -/ ring)
      (by intro x; intros; /-> x : Space;  a✝ : x ∈ tsupport (ch ξ)  ⊢ HasLineDerivAt ℝ (fun x => ↑((vl u).f x)) (↑(((dr d) u).f x)) x (ee d) -/ exact (u.ld d x).ofReal_comp)
    --> this : ∫ (x : Space), ((ContinuousLinearMap.mul ℝ ℂ) (ch ξ x)) ↑(((dr d) u).f x) = -∫ (x : Space), ((ContinuousLinearMap.mul ℝ ℂ) (↑(-2 * pi * ξ.ofLp d) * Complex.I * ch ξ x)) ↑((vl u).f x)
    simpa only [ContinuousLinearMap.mul_apply', mul_assoc _ (ch _ _), integral_const_mul, ft_def] using this
  refine ((HI.sum univ fun d _ => planch (dr d u)).mul (1 / 2)).cv (fun ξ => ?_) (by rw [Tk_def]; /-> ⊢ (Tk u) u = 1 / 2 * (2 * (Tk u) u) -/ ring)
  --> ξ : Space  ⊢ pp ξ / 2 * ‖(ft ξ) (vl u)‖ ^ 2 = 1 / 2 * ∑ i, ‖(ft ξ) ((dr i) u)‖ ^ 2
  simp only [k, pp, mul_pow, nsq, Fin.sum_univ_three, norm_neg, norm_mul, Complex.norm_real, Complex.norm_I, Real.norm_eq_abs, sq_abs]; /-> ⊢ 2 ^ 2 * pi ^ 2 * (ξ.ofLp 0 ^ 2 + ξ.ofLp 1 ^ 2 + ξ.ofLp 2 ^ 2) / 2 * ‖(ft ξ) (vl u)‖ ^ 2 = 1 / 2 * (2 ^ 2 * pi ^ 2 * ξ.ofLp 0 ^ 2 * 1 ^ 2 * ‖(ft ξ) (vl u)‖ ^ 2 + 2 ^ 2 * pi ^ 2 * ξ.ofLp 1 ^ 2 * 1 ^ 2 * ‖(ft ξ) (vl u)‖ ^ 2 + 2 ^ 2 * pi ^ 2 * ξ.ofLp 2 ^ 2 * 1 ^ 2 * ‖(ft ξ) (vl u)‖ ^ 2) -/ ring
lemma heat_isB {t : ℝ} (ht : 0 < t) (f : Bd Space) : IsB fun y => ∫ x, f x * exp (-t * ‖x - y‖ ^ 2) := by
  have := f.M.m
  --> this : Measurable f.f
  refine ⟨⟨(StronglyMeasurable.integral_prod_right' (f := fun z : Space × Space => f z.2 * exp (-t * ‖z.2 - z.1‖ ^ 2))
    (Measurable.stronglyMeasurable (by fun_prop))).measurable, ∫ x, ‖f x‖, fun y => norm_integral_le_of_norm_le (f := fun x => f x * exp (-t * ‖x - y‖ ^ 2)) f.B.i.norm (ae_of_all _ fun x => ?_)⟩, ?_⟩
  --> y x : Space  ⊢ ‖f.f x * exp (-t * ‖x - y‖ ^ 2)‖ ≤ ‖f.f x‖
  · rw [norm_mul]; /-> ⊢ ‖f.f x‖ * ‖exp (-t * ‖x - y‖ ^ 2)‖ ≤ ‖f.f x‖ -/ exact mul_le_of_le_one_right (norm_nonneg _) (by simp; /-> ⊢ 0 ≤ t * ‖x - y‖ ^ 2 -/ positivity)
  --> ⊢ Integrable (fun y => ∫ (x : Space), f.f x * exp (-t * ‖x - y‖ ^ 2)) volume
  · refine (f.B.i.integrable_convolution (ContinuousLinearMap.mul ℝ ℝ) (Ga.int (g := .pt t 0) ht).i).congr (ae_of_all _ fun y => ?_)
    --> y : Space
    --> ⊢ MeasureTheory.convolution f.f (Ga.pt t 0).ev (ContinuousLinearMap.mul ℝ ℝ) volume y = … y
    simp [MeasureTheory.convolution, Ga.pt_ev, norm_sub_rev y]
lemma heat_int {t : ℝ} (ht : 0 < t) (f : Bd Space) (y) : Integrable fun x => f x * exp (-t * ‖x - y‖ ^ 2) := by
  simpa only [mul_comm (exp _)] using (isM_exp ht.le (r := fun x : Space => ‖x - y‖) (by fun_prop)).int f.B.i
def heat (t : ℝ) : Bd Space →ₗ[ℝ] Bd Space := if ht : 0 < t then
  { toFun := fun f => ⟨_, heat_isB ht f⟩
    map_add' := fun f g => by ext y; /-> y : Space  ⊢ { f := fun y => ∫ (x : Space), (f + g).f x * exp (-t * ‖x - y‖ ^ 2), B := ⋯ }.f y = ({ f := fun y => ∫ (x : Space), f.f x * exp (-t * ‖x - y‖ ^ 2), B := ⋯ } + { f := fun y => ∫ (x : Space), g.f x * exp (-t * ‖x - y‖ ^ 2), B := ⋯ }).f y -/ simp only [Bd.add_f, add_mul, integral_add (heat_int ht f y) (heat_int ht g y)]
    map_smul' := fun c f => by ext y; simp [mul_assoc, integral_const_mul] } else 0
lemma heat_f {t : ℝ} (ht : 0 < t) (f : Bd Space) (y) : heat t f y = ∫ x, f x * exp (-t * ‖x - y‖ ^ 2) := by
  rw [heat, dif_pos ht]; /-> ⊢ ({ toFun := fun f => { f := fun y => …, B := ⋯ }, map_add' := ⋯, map_smul' := ⋯ } f).f y = ∫ (x : Space), f.f x * exp (-t * ‖x - y‖ ^ 2) -/ rfl
lemma heat_B {t : ℝ} (ht : 0 < t) {g : Ga} (hg : 0 < g.a) (y) : heat t g.B y = (g.conv t).ev y := by
  rw [heat_f ht, Ga.B_f hg, (Ga.int_conv hg ht.le y).e]
lemma ft_heat {t : ℝ} (ht : 0 < t) (f : Bd Space) (ξ) : ft ξ (heat t f) = (p32 (pi / t) * exp (-(pp ξ / (4 * t)))) • ft ξ f := by
  have := Real.fourier_mul_convolution_eq (R := ℂ) f.B.i.ofReal (Ga.int (g := .pt t 0) ht).i.ofReal ξ
  --> this : 𝓕 (MeasureTheory.convolution (fun x => ↑(f.f x)) (fun x => ↑((Ga.pt t 0).ev x)) (ContinuousLinearMap.mul ℂ ℂ) volume) ξ = 𝓕 (fun x => ↑(f.f x)) ξ * 𝓕 (fun x => ↑((Ga.pt t 0).ev x)) ξ
  have k := fourier_gaussian_innerProductSpace (b := t) (V := Space) (by simpa) ξ
  --> k : 𝓕 (fun v => Complex.exp (-↑t * ↑‖v‖ ^ 2)) ξ = (↑pi / ↑t) ^ (↑(Module.finrank ℝ Space) / 2) * Complex.exp (-↑pi ^ 2 * ↑‖ξ‖ ^ 2 / ↑t)
  rw [Complex.real_smul, mul_comm, ft_eq, ft_eq]
  --> ⊢ 𝓕 (fun x => ↑(((heat t) f).f x)) ξ = 𝓕 (fun x => ↑(f.f x)) ξ * ↑(p32 (pi / t) * exp (-(pp ξ / (4 * t))))
  refine Eq.trans ?_ (this.trans (congrArg₂ _ rfl (Eq.trans ?_ (k.trans ?_))))
  --> ⊢ 𝓕 (fun x => ↑(((heat t) f).f x)) ξ = 𝓕 (MeasureTheory.convolution (fun x => ↑(f.f x)) (fun x => ↑((Ga.pt t 0).ev x)) (ContinuousLinearMap.mul ℂ ℂ) volume) ξ
  · refine congrArg (fun g : Space → ℂ => 𝓕 g ξ) ?_; ext y; rw [heat_f ht, ← integral_complex_ofReal]; /-> y : Space  ⊢ ∫ (x : Space), ↑(f.f x * exp (-t * ‖x - y‖ ^ 2)) = MeasureTheory.convolution (fun x => ↑(f.f x)) (fun x => ↑((Ga.pt t 0).ev x)) (ContinuousLinearMap.mul ℂ ℂ) volume y -/ simp [MeasureTheory.convolution, Ga.pt_ev, norm_sub_rev y]
  --> ⊢ 𝓕 (fun x => ↑((Ga.pt t 0).ev x)) ξ = 𝓕 (fun v => Complex.exp (-↑t * ↑‖v‖ ^ 2)) ξ
  · simp [Ga.pt_ev]
  --> ⊢ (↑pi / ↑t) ^ (↑(Module.finrank ℝ Space) / 2) * Complex.exp (-↑pi ^ 2 * ↑‖ξ‖ ^ 2 / ↑t) = …
  · rw [p32, Real.sqrt_eq_rpow, ← Real.rpow_one_add' (by positivity) (by norm_num), Complex.ofReal_mul, Complex.ofReal_cpow (by positivity), pp]
    --> ⊢ … = ↑(pi / t) ^ ↑(1 + 1 / 2) * ↑(exp (-((2 * pi * ‖ξ‖) ^ 2 / (4 * t))))
    push_cast; congr 2
    --> ⊢ ↑(Module.finrank ℝ Space) / 2 = 1 + 1 / 2
    · norm_num
    --> ⊢ -↑pi ^ 2 * ↑‖ξ‖ ^ 2 / ↑t = -((2 * ↑pi * ↑‖ξ‖) ^ 2 / (4 * ↑t))
    · ring
end fourier
structure Gm where
  n : ℕ
  w0 : ℝ
  (w t : ℕ → ℝ)
namespace Gm
variable (G : Gm)
def ok := 0 < G.w0 ∧ ∀ j < G.n, 0 ≤ G.w j ∧ 0 < G.t j
def v (x : ℝ) := G.w0 + ∑ j ∈ range G.n, G.w j * p32 (pi / G.t j) * exp (-(x / (4 * G.t j)))
def op : Bd Space →ₗ[ℝ] Bd Space := G.w0 • .id + ∑ j ∈ range G.n, G.w j • heat (G.t j)
def F : Bd Space →ₗ[ℝ] Bd Space →ₗ[ℝ] ℝ := ip.compl₂ G.op
lemma F_def (f g) : G.F f g = G.w0 * ip f g + ∑ j ∈ range G.n, G.w j * ip f (heat (G.t j) g) := by simp [F, op]
def gg (g h : Ga) := G.w0 * g.ov h + g.mass * h.mass * ∑ j ∈ range G.n, G.w j * kg (G.t j) (1 / g.a + 1 / h.a) (g.d2 h)
variable {G} (ok : G.ok)
include ok
lemma v_ge (x) : G.w0 ≤ G.v x := le_add_of_nonneg_right (sum_nonneg fun j hj => by
  --> ⊢ 0 ≤ G.w j * p32 (pi / G.t j) * exp (-(x / (4 * G.t j)))
  obtain ⟨a, b⟩ := ok.2 j (mem_range.1 hj); unfold p32; /-> a : 0 ≤ G.w j;  b : 0 < G.t j  ⊢ 0 ≤ G.w j * (pi / G.t j * √(pi / G.t j)) * exp (-(x / (4 * G.t j))) -/ positivity)
lemma v_pos (x) : 0 < G.v x := ok.1.trans_le (v_ge ok x)
lemma v_anti {x y} (h : x ≤ y) : G.v y ≤ G.v x := by
  refine add_le_add le_rfl (sum_le_sum fun j hj => ?_)
  --> j : ℕ;  hj : j ∈ range G.n
  --> ⊢ G.w j * p32 (pi / G.t j) * exp (-(y / (4 * G.t j))) ≤ G.w j * p32 (pi / G.t j) * exp (-(x / (4 * G.t j)))
  obtain ⟨a, b⟩ := ok.2 j (mem_range.1 hj); unfold p32; /-> a : 0 ≤ G.w j;  b : 0 < G.t j  ⊢ G.w j * (pi / G.t j * √(pi / G.t j)) * exp (-(y / (4 * G.t j))) ≤ G.w j * (pi / G.t j * √(pi / G.t j)) * exp (-(x / (4 * G.t j))) -/ gcongr
lemma hF (f g) : HI (fun ξ => G.v (pp ξ) * inner ℝ (ft ξ f) (ft ξ g)) (G.F f g) := by
  refine (parseval f (G.op g)).cg fun ξ => ?_
  --> ξ : Space  ⊢ G.v (pp ξ) * inner ℝ ((ft ξ) f) ((ft ξ) g) = inner ℝ ((ft ξ) f) ((ft ξ) (G.op g))
  rw [← real_inner_smul_right]; congr 1
  --> ⊢ G.v (pp ξ) • (ft ξ) g = (ft ξ) (G.op g)
  simp only [v, op, add_smul, sum_smul, LinearMap.add_apply, LinearMap.sum_apply, LinearMap.smul_apply, map_add, map_sum, map_smul, LinearMap.id_apply]
  --> ⊢ G.w0 • (ft ξ) g + ∑ i ∈ range G.n, (G.w i * p32 (pi / G.t i) * exp (-(pp ξ / (4 * G.t i)))) • (ft ξ) g = G.w0 • (ft ξ) g + ∑ x ∈ range G.n, G.w x • (ft ξ) ((heat (G.t x)) g)
  congr 1; refine sum_congr rfl fun j hj => ?_
  --> j : ℕ;  hj : j ∈ range G.n
  --> ⊢ (G.w j * p32 (pi / G.t j) * exp (-(pp ξ / (4 * G.t j)))) • (ft ξ) g = G.w j • (ft ξ) ((heat (G.t j)) g)
  rw [ft_heat (ok.2 j (mem_range.1 hj)).2, smul_smul, mul_assoc]
lemma F_comm (f g) : G.F f g = G.F g f := (hF ok f g).uq (hF ok g f) fun _ => by rw [real_inner_comm]
lemma dual (f g : Bd Space) : ∃ r : Space → ℝ, HI r (2 * ip f g - G.F f f) ∧ ∀ ξ, r ξ ≤ 1 / G.v (pp ξ) * ‖ft ξ g‖ ^ 2 := by
  refine ⟨_, ((parseval f g).mul 2).sub (hF ok f f), fun ξ => ?_⟩
  --> ξ : Space
  --> ⊢ 2 * inner ℝ ((ft ξ) f) ((ft ξ) g) - G.v (pp ξ) * inner ℝ ((ft ξ) f) ((ft ξ) f) ≤ 1 / G.v (pp ξ) * ‖(ft ξ) g‖ ^ 2
  have p := v_pos ok (pp ξ)
  --> p : 0 < G.v (pp ξ)
  rw [real_inner_self_eq_norm_sq, one_div, le_inv_mul_iff₀ p]
  --> ⊢ G.v (pp ξ) * (2 * inner ℝ ((ft ξ) f) ((ft ξ) g) - G.v (pp ξ) * ‖(ft ξ) f‖ ^ 2) ≤ ‖(ft ξ) g‖ ^ 2
  nlinarith [mul_le_mul_of_nonneg_left (real_inner_le_norm (ft ξ f) (ft ξ g)) p.le, sq_nonneg (G.v (pp ξ) * ‖ft ξ f‖ - ‖ft ξ g‖)]
lemma F_B {g h : Ga} (hg : 0 < g.a) (hh : 0 < h.a) : G.F g.B h.B = G.gg g h := by
  rw [F_def, gg, Ga.ip_B hg hh, mul_sum]; congr 1
  --> ⊢ ∑ j ∈ range G.n, G.w j * (ip g.B) ((heat (G.t j)) h.B) = ∑ i ∈ range G.n, g.mass * h.mass * (G.w i * kg (G.t i) (1 / g.a + 1 / h.a) (g.d2 h))
  refine sum_congr rfl fun j hj => ?_
  --> j : ℕ;  hj : j ∈ range G.n
  --> ⊢ G.w j * (ip g.B) ((heat (G.t j)) h.B) = g.mass * h.mass * (G.w j * kg (G.t j) (1 / g.a + 1 / h.a) (g.d2 h))
  have t := (ok.2 j (mem_range.1 hj)).2
  --> t : 0 < G.t j
  simp only [ip_def, heat_B t hh, Ga.B_f hg]
  --> ⊢ G.w j * ∫ (x : Space), g.ev x * (h.conv (G.t j)).ev x = …
  rw [(Ga.int2 hg (Ga.conv_a hh t.le)).e, Ga.ov_conv hg hh t.le, Ga.two]; /-> ⊢ G.w j * (g.mass * h.mass * …) = g.mass * h.mass * (G.w j * kg (G.t j) (1 / g.a + 1 / h.a) (g.d2 h)) -/ ring
end Gm
def sv : Space := !₂[0, 1.5, 0]
def cs : Bd Space →ₗ[ℝ] Bd Space := (1 / 2 : ℝ) • (sh sv + sh (-sv))
lemma cs_ip (f g) : ip f (cs g) = (ip f (sh sv g) + ip g (sh sv f)) / 2 := by simp [cs, sh_adj]; /-> ⊢ 2⁻¹ * (ip f) ((sh sv) g) + 2⁻¹ * (ip g) ((sh sv) f) = ((ip f) ((sh sv) g) + (ip g) ((sh sv) f)) / 2 -/ ring
lemma cs_comm (f g) : ip f (cs g) = ip g (cs f) := by rw [cs_ip, cs_ip, add_comm]
def Ga.mv (g : Ga) (s : ℝ) : Ga := ⟨g.k, g.a, g.x, g.y + s, g.z⟩
lemma cs_B {g : Ga} (h : 0 < g.a) : cs g.B = (1 / 2 : ℝ) • ((g.mv (-1.5)).B + (g.mv 1.5).B) := by
  ext x
  --> x : Space  ⊢ (cs g.B).f x = ((1 / 2) • ((g.mv (-1.5)).B + (g.mv 1.5).B)).f x
  simp only [cs, LinearMap.smul_apply, LinearMap.add_apply, Bd.smul_f, Bd.add_f, sh_f, Ga.B_f h, Ga.B_f (g := g.mv _) h, Ga.ev, Ga.dc]
  simp [Ga.mv, sv]; /-> ⊢ g.k * exp (-(g.a * ((x.ofLp 0 - g.x) ^ 2 + (x.ofLp 1 + 1.5 - g.y) ^ 2 + (x.ofLp 2 - g.z) ^ 2))) + g.k * exp (-(g.a * ((x.ofLp 0 - g.x) ^ 2 + (x.ofLp 1 + -1.5 - g.y) ^ 2 + (x.ofLp 2 - g.z) ^ 2))) = g.k * exp (-(g.a * ((x.ofLp 0 - g.x) ^ 2 + (x.ofLp 1 - (g.y + -1.5)) ^ 2 + (x.ofLp 2 - g.z) ^ 2))) + g.k * exp (-(g.a * ((x.ofLp 0 - g.x) ^ 2 + (x.ofLp 1 - (g.y + 1.5)) ^ 2 + (x.ofLp 2 - g.z) ^ 2))) -/ ring_nf
lemma mult1 {G : Gm} (ok : G.ok) {k : ℝ} (h : ∀ x, 0 ≤ x → 1 / G.v x ≤ x / 2 + k) (f) (u : H1) :
    2 * ip f (vl u) - G.F f f ≤ Tk u u + k * ip (vl u) (vl u) := by
  obtain ⟨r, a, b⟩ := Gm.dual ok f (vl u)
  --> r : Space → ℝ;  a : HI r (2 * (ip f) (vl u) - (G.F f) f)
  --> b : ∀ (ξ : Space), r ξ ≤ 1 / G.v (pp ξ) * ‖(ft ξ) (vl u)‖ ^ 2
  refine a.le ((rep_T u).add ((planch _).mul k)) fun ξ => (b ξ).trans ?_
  --> ξ : Space
  --> ⊢ 1 / G.v (pp ξ) * ‖(ft ξ) (vl u)‖ ^ 2 ≤ pp ξ / 2 * ‖(ft ξ) (vl u)‖ ^ 2 + k * ‖(ft ξ) (vl u)‖ ^ 2
  rw [← add_mul]; gcongr; /-> ⊢ 1 / G.v (pp ξ) ≤ pp ξ / 2 + k -/ exact h _ (sq_nonneg _)
lemma mult2 {G K L : Gm} (ok : G.ok) (ok2 : K.ok) (ok3 : L.ok) {a l k : ℝ}
    (h : ∀ p y, |y| ≤ p → 1 / G.v (p ^ 2) + 1 / K.v (p ^ 2) + 1 / L.v (p ^ 2) ≤ a * (p ^ 2 / 2) + l * Real.cos (1.5 * y) + k) (f g e) (u : H1) :
    (2 * ip f (vl u) - G.F f f) + (2 * ip g (vl u) - K.F g g) + (2 * ip e (vl u) - L.F e e) ≤ a * Tk u u + l * ip (vl u) (cs (vl u)) + k * ip (vl u) (vl u) := by
  obtain ⟨r, a1, b1⟩ := Gm.dual ok f (vl u)
  --> r : Space → ℝ;  a1 : HI r (2 * (ip f) (vl u) - (G.F f) f)
  --> b1 : ∀ (ξ : Space), r ξ ≤ 1 / G.v (pp ξ) * ‖(ft ξ) (vl u)‖ ^ 2
  obtain ⟨r2, a2, b2⟩ := Gm.dual ok2 g (vl u)
  --> r2 : Space → ℝ;  a2 : HI r2 (2 * (ip g) (vl u) - (K.F g) g)
  --> b2 : ∀ (ξ : Space), r2 ξ ≤ 1 / K.v (pp ξ) * ‖(ft ξ) (vl u)‖ ^ 2
  obtain ⟨r3, a3, b3⟩ := Gm.dual ok3 e (vl u)
  --> r3 : Space → ℝ;  a3 : HI r3 (2 * (ip e) (vl u) - (L.F e) e)
  --> b3 : ∀ (ξ : Space), r3 ξ ≤ 1 / L.v (pp ξ) * ‖(ft ξ) (vl u)‖ ^ 2
  rw [cs_ip, add_self_div_two]
  --> ⊢ … ≤ a * (Tk u) u + l * (ip (vl u)) ((sh sv) (vl u)) + k * (ip (vl u)) (vl u)
  refine ((a1.add a2).add a3).le ((((rep_T u).mul a).add ((rep_sh _ sv).mul l)).add ((planch _).mul k)) fun ξ => ?_
  --> ξ : Space
  --> ⊢ r ξ + r2 ξ + r3 ξ ≤ a * (pp ξ / 2 * ‖(ft ξ) (vl u)‖ ^ 2) + l * (Real.cos (2 * pi * inner ℝ sv ξ) * ‖(ft ξ) (vl u)‖ ^ 2) + k * ‖(ft ξ) (vl u)‖ ^ 2
  have := mul_le_mul_of_nonneg_right (h (2 * pi * ‖ξ‖) (2 * pi * ξ 1) (by
    --> ⊢ |2 * pi * ξ.ofLp 1| ≤ 2 * pi * ‖ξ‖
    rw [abs_mul, abs_of_pos (by positivity)]; gcongr; exact coord_le _ _)) (sq_nonneg ‖ft ξ (vl u)‖)
  --> this : (1 / G.v ((2 * pi * ‖ξ‖) ^ 2) + 1 / K.v ((2 * pi * ‖ξ‖) ^ 2) + 1 / L.v ((2 * pi * ‖ξ‖) ^ 2)) * ‖(ft ξ) (vl u)‖ ^ 2 ≤ (a * ((2 * pi * ‖ξ‖) ^ 2 / 2) + l * Real.cos (1.5 * (2 * pi * ξ.ofLp 1)) + k) * ‖(ft ξ) (vl u)‖ ^ 2
  rw [show 2 * pi * inner ℝ sv ξ = 1.5 * (2 * pi * ξ 1) by simp [sv, PiLp.inner_apply, Fin.sum_univ_three]; /-> ⊢ 2 * pi * (ξ.ofLp 1 * 1.5) = 1.5 * (2 * pi * ξ.ofLp 1) -/ ring]
  --> ⊢ r ξ + r2 ξ + r3 ξ ≤ … + l * (Real.cos (1.5 * (2 * pi * ξ.ofLp 1)) * ‖(ft ξ) (vl u)‖ ^ 2) + k * ‖(ft ξ) (vl u)‖ ^ 2
  have b1 := b1 ξ; have b2 := b2 ξ; have b3 := b3 ξ
  --> b1 : r ξ ≤ 1 / G.v (pp ξ) * ‖(ft ξ) (vl u)‖ ^ 2;  b2 : r2 ξ ≤ 1 / K.v (pp ξ) * ‖(ft ξ) (vl u)‖ ^ 2
  --> b3 : r3 ξ ≤ 1 / L.v (pp ξ) * ‖(ft ξ) (vl u)‖ ^ 2
  unfold pp at *; linarith
end
section
def Poin {X} [MeasureSpace X] (f g : X → ℝ) := (∫ x, f x * f x) - (∫ x, f x) ^ 2 ≤ ∫ x, g x
lemma IsM.fin {X} [MeasureSpace X] [IsFiniteMeasure (volume : Measure X)] {f : X → ℝ} (h : IsM f) : Integrable f := by
  simpa using h.int (integrable_const (1:ℝ))
lemma isM_cpt {X} [MeasureSpace X] [TopologicalSpace X] [CompactSpace X] [OpensMeasurableSpace X] {f : X → ℝ} (h : Continuous f) : IsM f :=
  ⟨h.measurable, (HasCompactSupport.of_compactSpace f).exists_bound_of_continuous h⟩
lemma poin_prod {X Y} [MeasureSpace X] [MeasureSpace Y] [IsProbabilityMeasure (volume : Measure X)] [IsProbabilityMeasure (volume : Measure Y)]
    {f g h : X × Y → ℝ} (mf : IsM f) (mg : IsM g) (mh : IsM h) (p : ∀ y, Poin (fun x => f (x, y)) fun x => g (x, y))
    (q : ∀ x, Poin (fun y => f (x, y)) fun y => h (x, y)) : Poin f fun z => g z + h z := by
  obtain ⟨C, hC⟩ := mf.b
  --> C : ℝ;  hC : ∀ (x : X × Y), |f x| ≤ C
  have ma : IsM fun x => ∫ y, f (x, y) := ⟨mf.m.stronglyMeasurable.integral_prod_right'.measurable, _, fun x =>
    norm_integral_le_of_norm_le_const (f := fun y => f (x, y)) (ae_of_all _ fun _ => hC _)⟩
  have mb : IsM fun y => ∫ x, f (x, y) := ⟨mf.m.stronglyMeasurable.integral_prod_left'.measurable, _, fun y =>
    norm_integral_le_of_norm_le_const (f := fun x => f (x, y)) (ae_of_all _ fun _ => hC _)⟩
  have ff := hi (mf.mul mf).fin
  --> ff : HI (fun x => f x * f x) (∫ (x : X × Y), f x * f x)
  have aa := hi (ma.mul ma).fin
  --> aa : HI (fun x => (∫ (y : Y), f (x, y)) * ∫ (y : Y), f (x, y)) (∫ (x : X), (∫ (y : Y), f (x, y)) * ∫ (y : Y), f (x, y))
  have bb := hi (mb.mul mb).fin
  --> bb : HI (fun x => (∫ (x_1 : X), f (x_1, x)) * ∫ (x_1 : X), f (x_1, x)) (∫ (x : Y), (∫ (x_1 : X), f (x_1, x)) * ∫ (x_1 : X), f (x_1, x))
  have f1 := hi mf.fin
  --> f1 : HI f (∫ (x : X × Y), f x)
  have fa := hi ((ma.comp measurable_fst).mul mf).fin
  --> fa : HI (fun x => (∫ (y : Y), f (x.1, y)) * f x) (∫ (x : X × Y), (∫ (y : Y), f (x.1, y)) * f x)
  have fb := hi ((mb.comp measurable_snd).mul mf).fin
  --> fb : HI (fun x => (∫ (x_1 : X), f (x_1, x.2)) * f x) (∫ (x : X × Y), (∫ (x_1 : X), f (x_1, x.2)) * f x)
  have e1 := fa.fst.uq aa fun x => by dsimp only; /-> x : X  ⊢ ∫ (y : Y), (∫ (y : Y), f (x, y)) * f (x, y) = (∫ (y : Y), f (x, y)) * ∫ (y : Y), f (x, y) -/ rw [integral_const_mul]
  --> e1 : ∫ (x : X × Y), (∫ (y : Y), f (x.1, y)) * f x = ∫ (x : X), (∫ (y : Y), f (x, y)) * ∫ (y : Y), f (x, y)
  have e2 := fb.snd.uq bb fun x => by dsimp only; /-> x : Y  ⊢ ∫ (x_1 : X), (∫ (x_2 : X), f (x_2, x)) * f (x_1, x) = (∫ (x_1 : X), f (x_1, x)) * ∫ (x_1 : X), f (x_1, x) -/ rw [integral_const_mul]
  --> e2 : ∫ (x : X × Y), (∫ (x_1 : X), f (x_1, x.2)) * f x = ∫ (x : Y), (∫ (x_1 : X), f (x_1, x)) * ∫ (x_1 : X), f (x_1, x)
  have ab : HI (fun z : X × Y => (∫ y, f (z.1, y)) * ∫ x, f (x, z.2)) ((∫ z, f z) * ∫ z, f z) :=
    ⟨ma.fin.mul_prod mb.fin, (integral_prod_mul (fun x => ∫ y, f (x, y)) (fun y => ∫ x, f (x, y))).trans (by rw [f1.fst.e, f1.snd.e])⟩
  have m1 : MeasurePreserving (Prod.fst : X × Y → X) := measurePreserving_fst
  have m2 : MeasurePreserving (Prod.snd : X × Y → Y) := measurePreserving_snd
  have one : HI (fun _ : X × Y => (∫ z, f z) ^ 2) ((∫ z, f z) ^ 2) := ⟨integrable_const _, by simp⟩
  --> one : HI (fun x => (∫ (z : X × Y), f z) ^ 2) ((∫ (z : X × Y), f z) ^ 2)
  have := (((((ff.add (aa.comp m1)).add (bb.comp m2)).add (((ab.sub fa).sub fb).mul 2)).add
    (((f1.sub (f1.fst.comp m1)).sub (f1.snd.comp m2)).mul (2 * ∫ z, f z))).add one).pos fun z => by
      --> z : X × Y
      --> ⊢ 0 ≤ ((f z * f z + (∫ (y : Y), f (z.1, y)) * ∫ (y : Y), f (z.1, y)) + (∫ (x : X), f (x, z.2)) * ∫ (x : X), f (x, z.2)) + 2 * (((∫ (y : Y), f (z.1, y)) * ∫ (x : X), f (x, z.2)) - (∫ (y : Y), f (z.1, y)) * f z - (∫ (x : X), f (x, z.2)) * f z) + (2 * ∫ (z : X × Y), f z) * ((f z - ∫ (y : Y), f (z.1, y)) - ∫ (x : X), f (x, z.2)) + (∫ (z : X × Y), f z) ^ 2
      linarith [sq_nonneg (f z - (∫ y, f (z.1, y)) - (∫ x, f (x, z.2)) + ∫ z, f z)]
  have l1 := (ff.snd.sub bb).le (hi mg.fin).snd fun y => by simpa only [Poin, pow_two] using p y
  --> l1 : (∫ (x : X × Y), f x * f x) - ∫ (x : Y), (∫ (x_1 : X), f (x_1, x)) * ∫ (x_1 : X), f (x_1, x) ≤ ∫ (x : X × Y), g x
  have l2 := (ff.fst.sub aa).le (hi mh.fin).fst fun y => by simpa only [Poin, pow_two] using q y
  --> l2 : (∫ (x : X × Y), f x * f x) - ∫ (x : X), (∫ (y : Y), f (x, y)) * ∫ (y : Y), f (x, y) ≤ ∫ (x : X × Y), h x
  rw [Poin, integral_add mg.fin mh.fin]; /-> ⊢ (∫ (x : X × Y), f x * f x) - (∫ (x : X × Y), f x) ^ 2 ≤ (∫ (a : X × Y), g a) + ∫ (a : X × Y), h a -/ linarith
lemma int_I (F : ℝ → ℝ) : ∫ t : unitInterval, F t = ∫ t in (0:ℝ)..1, F t := by
  rw [intervalIntegral.integral_of_le zero_le_one, ← integral_Icc_eq_integral_Ioc]
  exact integral_subtype_comap measurableSet_Icc F
lemma poin_1 {f g : ℝ → ℝ} (h : ∀ t, HasDerivAt f (g t) t) (cg : Continuous g) : Poin (fun t : unitInterval => f t) fun t => g t ^ 2 / 8 := by
  have cf : Continuous f := continuous_iff_continuousAt.2 fun t => (h t).continuousAt
  have I {F : ℝ → ℝ} {a b} (c : Continuous F) : IntervalIntegrable F volume a b := c.intervalIntegrable _ _
  have k {a b c d : ℝ} (h1 : c ≤ a) (h2 : a ≤ b) (h3 : b ≤ d) : (f b - f a) ^ 2 ≤ (b - a) * ∫ t in c..d, g t ^ 2 := by
    rcases h2.eq_or_lt with rfl | l
    --> h2 : a ≤ a;  h3 : a ≤ d  ⊢ (f a - f a) ^ 2 ≤ (a - a) * ∫ (t : ℝ) in c..d, g t ^ 2
    · simp
    --> l : a < b
    obtain ⟨s, hs⟩ : ∃ s, f b - f a = s * (b - a) := ⟨_, (div_mul_cancel₀ _ (sub_pos.2 l).ne').symm⟩
    have := (intervalIntegral.integral_mono_on (f := fun t => 2 * s * g t - s ^ 2) (g := fun t => g t ^ 2) h2 (I (by fun_prop)) (I (by fun_prop))
      fun t _ => by nlinarith [sq_nonneg (g t - s)]).trans (intervalIntegral.integral_mono_interval h1 h2 h3 (ae_of_all _ fun _ => sq_nonneg _) (I (by fun_prop)))
    --> this : ∫ (u : ℝ) in a..b, 2 * s * g u - s ^ 2 ≤ ∫ (x : ℝ) in c..d, g x ^ 2
    rw [intervalIntegral.integral_sub (I (by fun_prop)) (I (by fun_prop)), intervalIntegral.integral_const_mul,
      intervalIntegral.integral_eq_sub_of_hasDerivAt (fun t _ => h t) (I cg), intervalIntegral.integral_const, hs, smul_eq_mul] at this
    --> this : 2 * s * (s * (b - a)) - (b - a) * s ^ 2 ≤ ∫ (x : ℝ) in c..d, g x ^ 2
    rw [hs]; /-> ⊢ (s * (b - a)) ^ 2 ≤ (b - a) * ∫ (t : ℝ) in c..d, g t ^ 2 -/ linarith [mul_le_mul_of_nonneg_left this (sub_pos.2 l).le]
  have a := intervalIntegral.integral_mono_on (a := 0) (b := 1/2) (f := fun t => (f t - f (1/2)) ^ 2) (g := fun t => (1/2 - t) * ∫ t in (0:ℝ)..1/2, g t ^ 2)
    (by norm_num) (I (by fun_prop)) (I (by fun_prop)) fun t ht => by linarith [k ht.1 ht.2 le_rfl]
  --> a : ∫ (u : ℝ) in 0..1 / 2, (f u - f (1 / 2)) ^ 2 ≤ ∫ (u : ℝ) in 0..1 / 2, (1 / 2 - u) * ∫ (t : ℝ) in 0..1 / 2, g t ^ 2
  have b := intervalIntegral.integral_mono_on (a := 1/2) (b := 1) (f := fun t => (f t - f (1/2)) ^ 2) (g := fun t => (t - 1/2) * ∫ t in (1/2:ℝ)..1, g t ^ 2)
    (by norm_num) (I (by fun_prop)) (I (by fun_prop)) fun t ht => k le_rfl ht.1 ht.2
  --> b : ∫ (u : ℝ) in 1 / 2..1, (f u - f (1 / 2)) ^ 2 ≤ ∫ (u : ℝ) in 1 / 2..1, (u - 1 / 2) * ∫ (t : ℝ) in 1 / 2..1, g t ^ 2
  rw [intervalIntegral.integral_mul_const, intervalIntegral.integral_sub (I (by fun_prop)) (I (by fun_prop)), integral_id, intervalIntegral.integral_const, smul_eq_mul] at a b
  --> a : … ≤ ((1 / 2 - 0) * (1 / 2) - ((1 / 2) ^ 2 - 0 ^ 2) / 2) * ∫ (t : ℝ) in 0..1 / 2, g t ^ 2
  --> b : … ≤ ((1 ^ 2 - (1 / 2) ^ 2) / 2 - (1 - 1 / 2) * (1 / 2)) * ∫ (t : ℝ) in 1 / 2..1, g t ^ 2
  have c := add_le_add a b
  --> c : (∫ (u : ℝ) in 0..1 / 2, (f u - f (1 / 2)) ^ 2) + ∫ (u : ℝ) in 1 / 2..1, (f u - f (1 / 2)) ^ 2 ≤ (((1 / 2 - 0) * (1 / 2) - ((1 / 2) ^ 2 - 0 ^ 2) / 2) * ∫ (t : ℝ) in 0..1 / 2, g t ^ 2) + ((1 ^ 2 - (1 / 2) ^ 2) / 2 - (1 - 1 / 2) * (1 / 2)) * ∫ (t : ℝ) in 1 / 2..1, g t ^ 2
  rw [intervalIntegral.integral_add_adjacent_intervals (I (by fun_prop)) (I (by fun_prop))] at c
  --> c : ∫ (x : ℝ) in 0..1, (f x - f (1 / 2)) ^ 2 ≤ …
  simp only [show ∀ x y : ℝ, (x - y) ^ 2 = x * x - 2 * y * x + y ^ 2 from fun _ _ => by ring] at c
  --> c : ∫ (x : ℝ) in 0..1, f x * f x - 2 * f (1 / 2) * f x + f (1 / 2) ^ 2 ≤ …
  rw [intervalIntegral.integral_add (I (by fun_prop)) (I (by fun_prop)), intervalIntegral.integral_sub (I (by fun_prop)) (I (by fun_prop)),
    intervalIntegral.integral_const_mul, intervalIntegral.integral_const, smul_eq_mul] at c
  --> c : ((∫ (x : ℝ) in 0..1, f x * f x) - 2 * f (1 / 2) * ∫ (x : ℝ) in 0..1, f x) + (1 - 0) * f (1 / 2) ^ 2 ≤ …
  rw [Poin, integral_div, int_I f, int_I fun t => f t * f t, int_I fun t => g t ^ 2,
    ← intervalIntegral.integral_add_adjacent_intervals (f := fun t => g t ^ 2) (b := 1/2) (I (by fun_prop)) (I (by fun_prop))]
  --> ⊢ (∫ (t : ℝ) in 0..1, f t * f t) - (∫ (t : ℝ) in 0..1, f t) ^ 2 ≤ ((∫ (x : ℝ) in 0..1 / 2, g x ^ 2) + ∫ (x : ℝ) in 1 / 2..1, g x ^ 2) / 8
  linarith [sq_nonneg ((∫ t in (0:ℝ)..1, f t) - f (1/2))]
def ind (a b x : ℝ) : ℝ := if a < x ∧ x ≤ b then 1 else 0
lemma ind_nonneg (a b x) : 0 ≤ ind a b x := by unfold ind; positivity
lemma ind_eq (a b) (F : ℝ → ℝ) : (fun x => ind a b x * F x) = (Set.Ioc a b).indicator F := by ext; simp [ind, Set.indicator]
lemma ind_int {a b : ℝ} (h : a ≤ b) (F : ℝ → ℝ) : ∫ x, ind a b x * F x = ∫ x in a..b, F x := by
  rw [ind_eq, integral_indicator measurableSet_Ioc, intervalIntegral.integral_of_le h]
lemma ind_HI {a b : ℝ} (h : a ≤ b) {F P : ℝ → ℝ} (c : Continuous F) (d : ∀ x, HasDerivAt P (F x) x) : HI (fun x => ind a b x * F x) (P b - P a) :=
  ⟨by rw [ind_eq, integrable_indicator_iff measurableSet_Ioc]; /-> ⊢ IntegrableOn F (Set.Ioc a b) volume -/ exact c.integrableOn_Ioc,
    (ind_int h F).trans (intervalIntegral.integral_eq_sub_of_hasDerivAt (fun t _ => d t) (c.intervalIntegrable _ _))⟩
lemma ind_one (a b : ℝ) : HI (ind a b) (max (b - a) 0) := by
  have := ind_eq a b fun _ => 1
  --> this : (fun x => ind a b x * 1) = (Set.Ioc a b).indicator fun x => 1
  simp only [mul_one] at this
  --> this : (fun x => ind a b x) = (Set.Ioc a b).indicator fun x => 1
  rw [show ind a b = _ from this]
  --> ⊢ HI ((Set.Ioc a b).indicator fun x => 1) (max (b - a) 0)
  exact ⟨(integrable_indicator_iff measurableSet_Ioc).2 continuous_const.integrableOn_Ioc, by simp⟩
lemma ind_M (a b) : IsM (ind a b) := ⟨Measurable.ite measurableSet_Ioc measurable_const measurable_const, 1, fun x => by unfold ind; /-> ⊢ |if a < x ∧ x ≤ b then 1 else 0| ≤ 1 -/ split_ifs <;> simp⟩
lemma mp3 : MeasurePreserving fun z : ℝ × ℝ × ℝ => (!₂[z.1, z.2.1, z.2.2] : Space) := by
  convert (PiLp.volume_preserving_toLp (Fin 3)).comp ((volume_preserving_piFinSuccAbove (fun _ : Fin 3 => ℝ) 0).symm.comp
    ((MeasurePreserving.id volume).prod (volume_preserving_finTwoArrow ℝ).symm)) using 1
  · ext z i; fin_cases i <;> rfl
  all_goals rfl
lemma hprod {f : Fin 3 → ℝ → ℝ} {v : Fin 3 → ℝ} (h : ∀ d, HI (f d) (v d)) : HI (fun p : Space => ∏ d, f d (p d)) (∏ d, v d) :=
  HI.comp (f := fun p : Fin 3 → ℝ => ∏ d, f d (p d)) ⟨Integrable.fintype_prod fun d => (h d).i, by
    rw [integral_fintype_prod_volume_eq_prod]; simp only [(h _).e]⟩ (PiLp.volume_preserving_ofLp (Fin 3))
def bx (l h : ℕ → ℝ) : Bd Space := ⟨fun p => ∏ d : Fin 3, ind (l d) (h d) (p d), by
  --> ⊢ IsM fun p => ∏ d, ind (l ↑d) (h ↑d) (p.ofLp d)
  simp only [Fin.prod_univ_three]
  --> ⊢ IsM fun p => ind (l ↑0) (h ↑0) (p.ofLp 0) * ind (l ↑1) (h ↑1) (p.ofLp 1) * ind (l ↑2) (h ↑2) (p.ofLp 2)
  exact (((ind_M _ _).comp (by fun_prop)).mul ((ind_M _ _).comp (by fun_prop))).mul ((ind_M _ _).comp (by fun_prop)), (hprod fun d => ind_one _ _).i⟩
lemma bx_f (l h p) : bx l h p = ∏ d : Fin 3, ind (l d) (h d) (p d) := rfl
def inb (l h : ℕ → ℝ) (p : Space) := ∀ d : Fin 3, l d < p d ∧ p d ≤ h d
lemma bx_in {l h p} (k : inb l h p) : bx l h p = 1 := by rw [bx_f]; apply prod_eq_one; /-> ⊢ ∀ x ∈ univ, ind (l ↑x) (h ↑x) (p.ofLp x) = 1 -/ exact fun d _ => if_pos (k d)
lemma bx_out {l h p} (k : ¬ inb l h p) : bx l h p = 0 := by
  obtain ⟨d, k⟩ := not_forall.1 k; rw [bx_f]; apply prod_eq_zero (mem_univ d); /-> d : Fin 3;  k : ¬(l ↑d < p.ofLp d ∧ p.ofLp d ≤ h ↑d)  ⊢ ind (l ↑d) (h ↑d) (p.ofLp d) = 0 -/ exact if_neg k
def vol (l h : ℕ → ℝ) := ∏ d ∈ range 3, (h d - l d)
lemma poin_box {l h : ℕ → ℝ} (lt : ∀ d < 3, l d < h d) (u : H1) :
    ∫ p, bx l h p * (vl u p * vl u p) ≤ ip (bx l h) (vl u) ^ 2 / vol l h + ∑ d : Fin 3, (h d - l d) ^ 2 / 8 * ∫ p, bx l h p * (dr d u p * dr d u p) := by
  let e (x y z : ℝ) : Space := !₂[(h 0 - l 0) * x + l 0, (h 1 - l 1) * y + l 1, (h 2 - l 2) * z + l 2]
  have v0 : 0 < vol l h := prod_pos fun d hd => sub_pos.2 (lt d (mem_range.1 hd))
  have k1 (d) (hd : d < 3) (F : ℝ → ℝ) : ∫ x, ind (l d) (h d) x * F x = (h d - l d) * ∫ t : unitInterval, F ((h d - l d) * t + l d) := by
    rw [ind_int (lt d hd).le, int_I fun t => F (_ * t + _), intervalIntegral.mul_integral_comp_mul_add]; /-> ⊢ ∫ (x : ℝ) in l d..h d, F x = ∫ (x : ℝ) in (h d - l d) * 0 + l d..(h d - l d) * 1 + l d, F x -/ simp
  have k (F : Space → ℝ) (m : IsM F) : ∫ p, bx l h p * F p = vol l h * ∫ t : unitInterval × unitInterval × unitInterval, F (e t.1 t.2.1 t.2.2) := by
    have nest {X} [MeasureSpace X] [SFinite (volume : Measure X)] (f : X × X × X → ℝ) (i : Integrable f) : ∫ t, f t = ∫ x, ∫ y, ∫ z, f (x, y, z) :=
      (integral_prod _ i).trans (integral_congr_ae (i.prod_right_ae.mono fun x i => integral_prod _ i))
    have i := ((hi (m.int (bx l h).B.i)).comp mp3)
    --> i : HI (fun y => F !₂[y.1, y.2.1, y.2.2] * (bx l h).f !₂[y.1, y.2.1, y.2.2]) (∫ (x : Space), F x * (bx l h).f x)
    simp only [mul_comm (F _)] at i
    --> i : HI (fun y => (bx l h).f !₂[y.1, y.2.1, y.2.2] * F !₂[y.1, y.2.1, y.2.2]) (∫ (x : Space), (bx l h).f x * F x)
    rw [← i.e, nest _ i.i, nest _ (m.comp (g := fun t : unitInterval × unitInterval × unitInterval => e t.1 t.2.1 t.2.2) (Continuous.measurable (by fun_prop))).fin]
    --> nest : ∀ {X : Type} [inst : MeasureSpace X] [SFinite volume] (f : X × X × X → ℝ), …
    --> ⊢ ∫ (x : ℝ) (y : ℝ) (z : ℝ), (bx l h).f !₂[(x, y, z).1, (x, y, z).2.1, (x, y, z).2.2] * F !₂[(x, y, z).1, (x, y, z).2.1, (x, y, z).2.2] = vol l h * ∫ (x : ↑unitInterval) (y : ↑unitInterval) (z : ↑unitInterval), F (e ↑(x, y, z).1 ↑(x, y, z).2.1 ↑(x, y, z).2.2)
    simp [bx_f, Fin.prod_univ_three, mul_assoc, integral_const_mul, k1, vol, prod_range_succ, e]
  have c := u.c; have cd := u.cd
  --> c : Continuous (vl u).f;  cd : ∀ (d : Fin 3), Continuous ((dr d) u).f
  have p (d : Fin 3) (γ : ℝ → Space) (hγ : ∀ t, γ t = γ 0 + ((h d - l d) * t) • ee d) :
      Poin (fun t : unitInterval => vl u (γ t)) fun t => (h d - l d) ^ 2 / 8 * (dr d u (γ t) * dr d u (γ t)) := by
    have := poin_1 (f := fun t => vl u (γ t)) (g := fun t => dr d u (γ t) * (h d - l d)) (fun t => by
      --> t : ℝ  ⊢ HasDerivAt (fun t => (vl u).f (γ t)) (((dr d) u).f (γ t) * (h ↑d - l ↑d)) t
      refine (((u.ld d (γ t)).comp_of_eq t (((hasDerivAt_id' t).sub_const t).const_mul (h d - l d)) (by simp)).congr_deriv (by simp)).congr_of_eventuallyEq (.of_forall fun s => ?_)
      --> s : ℝ
      --> ⊢ (fun t => (vl u).f (γ t)) s = ((fun t_1 => (vl u).f (γ t + t_1 • ee d)) ∘ fun y => (h ↑d - l ↑d) * (y - t)) s
      simp only [Function.comp]; congr 1; rw [hγ s, hγ t]; module) (by rw [funext hγ]; /-> ⊢ Continuous fun t => ((dr d) u).f ((fun x => γ 0 + ((h ↑d - l ↑d) * x) • ee d) t) * (h ↑d - l ↑d) -/ fun_prop)
    --> this : Poin (fun t => (vl u).f (γ ↑t)) fun t => (((dr d) u).f (γ ↑t) * (h ↑d - l ↑d)) ^ 2 / 8
    convert this using 2; /-> x✝ : ↑unitInterval  ⊢ (h ↑d - l ↑d) ^ 2 / 8 * (((dr d) u).f (γ ↑x✝) * ((dr d) u).f (γ ↑x✝)) = (((dr d) u).f (γ ↑x✝) * (h ↑d - l ↑d)) ^ 2 / 8 -/ ring
  let g (d : Fin 3) (x y z : unitInterval) := (h d - l d) ^ 2 / 8 * (dr d u (e x y z) * dr d u (e x y z))
  have mg d : IsM fun t : unitInterval × unitInterval × unitInterval => g d t.1 t.2.1 t.2.2 := isM_cpt (by fun_prop)
  have P := poin_prod (f := fun t : unitInterval × unitInterval × unitInterval => vl u (e t.1 t.2.1 t.2.2)) (isM_cpt (by fun_prop)) (mg 0) ((mg 1).add (mg 2))
    (fun t => p 0 (e · t.1 t.2) fun t => by ext i; /-> t✝ : ↑unitInterval × ↑unitInterval;  t : ℝ;  i : Fin 3  ⊢ (e t ↑t✝.1 ↑t✝.2).ofLp i = (e 0 ↑t✝.1 ↑t✝.2 + ((h ↑0 - l ↑0) * t) • ee 0).ofLp i -/ fin_cases i <;> simp [e, ee, add_comm])
    fun x => poin_prod (f := fun t : unitInterval × unitInterval => vl u (e x t.1 t.2)) (g := fun t => g 1 x t.1 t.2) (h := fun t => g 2 x t.1 t.2)
      (isM_cpt (by fun_prop)) (isM_cpt (by fun_prop)) (isM_cpt (by fun_prop))
      (fun z => p 1 (e x · z) fun t => by ext i; /-> x z : ↑unitInterval;  t : ℝ;  i : Fin 3  ⊢ (e (↑x) t ↑z).ofLp i = (e (↑x) 0 ↑z + ((h ↑1 - l ↑1) * t) • ee 1).ofLp i -/ fin_cases i <;> simp [e, ee, add_comm])
      (fun y => p 2 (e x y ·) fun t => by ext i; /-> x y : ↑unitInterval;  t : ℝ;  i : Fin 3  ⊢ (e (↑x) (↑y) t).ofLp i = (e (↑x) (↑y) 0 + ((h ↑2 - l ↑2) * t) • ee 2).ofLp i -/ fin_cases i <;> simp [e, ee, add_comm])
  --> P : Poin (fun t => (vl u).f (e ↑t.1 ↑t.2.1 ↑t.2.2)) fun z => g 0 z.1 z.2.1 z.2.2 + (g 1 z.1 z.2.1 z.2.2 + g 2 z.1 z.2.1 z.2.2)
  rw [Poin, ((hi (mg 0).fin).add ((hi (mg 1).fin).add (hi (mg 2).fin))).e] at P
  simp only [g, integral_const_mul] at P
  simp only [ip_def, k _ (vl u).M, fun f : Bd Space => k _ (f.M.mul f.M), Fin.sum_univ_three]
  rw [show ∀ x : ℝ, (vol l h * x) ^ 2 / vol l h = vol l h * x ^ 2 from fun x => by field_simp]
  linarith [mul_le_mul_of_nonneg_left P v0.le]

def E1 (a x : ℝ) := √pi / 2 * Numerics.erf (√a * x) / √a
def E2 (a x : ℝ) := x * E1 a x + exp (-a * x ^ 2) / (2 * a)
lemma E1_d {a : ℝ} (h : 0 < a) (x) : HasDerivAt (E1 a) (exp (-a * x ^ 2)) x := by
  have := (Continuous.integral_hasStrictDerivAt (f := fun v => exp (-v ^ 2)) (by fun_prop) 0 (√a * x)).hasDerivAt.comp x ((hasDerivAt_id' x).const_mul √a)
  refine (((this.const_mul (2 / √pi)).const_mul (√pi / 2)).div_const √a).congr_deriv ?_
  rw [mul_pow, Real.sq_sqrt h.le]; field_simp
lemma E2_d {a : ℝ} (h : 0 < a) (x) : HasDerivAt (E2 a) (E1 a x) x := …  -- left out, as it's much like another proof
lemma bx_gauss {l h : ℕ → ℝ} (lt : ∀ d < 3, l d < h d) {a : ℝ} (ha : 0 < a) (c : Space) :
    HI (fun p => bx l h p * exp (-a * ‖p - c‖ ^ 2)) (∏ d : Fin 3, (E1 a (h d - c d) - E1 a (l d - c d))) :=
  (hprod fun d => ind_HI (lt d d.2).le (F := fun x => exp (-a * (x - c d) ^ 2)) (by fun_prop) fun x => (E1_d ha _).comp_sub_const x (c d)).cg fun p => by
    --> ⊢ (bx l h).f p * exp (-a * ‖p - c‖ ^ 2) = ∏ d, ind (l ↑d) (h ↑d) (p.ofLp d) * exp (-a * (p.ofLp d - c.ofLp d) ^ 2)
    simp only [bx_f, Fin.prod_univ_three, nsq, mul_add, Real.exp_add, PiLp.sub_apply]; ring
lemma bx_heat {l h l' h' : ℕ → ℝ} (lt : ∀ d < 3, l d < h d) (lt' : ∀ d < 3, l' d < h' d) {a : ℝ} (ha : 0 < a) :
    ip (bx l h) (heat a (bx l' h')) = ∏ d ∈ range 3, (E2 a (l' d - h d) - E2 a (h' d - h d) - (E2 a (l' d - l d) - E2 a (h' d - l d))) := by
  have c : Continuous (E1 a) := continuous_iff_continuousAt.2 fun t => (E1_d ha t).continuousAt
  rw [prod_range]
  --> ⊢ (ip (bx l h)) ((heat a) (bx l' h')) = ∏ i, (E2 a (l' ↑i - h ↑i) - E2 a (h' ↑i - h ↑i) - (E2 a (l' ↑i - l ↑i) - E2 a (h' ↑i - l ↑i)))
  refine (hip _ _).uq (hprod fun d => ind_HI (lt d d.2).le (F := fun x => E1 a (h' d - x) - E1 a (l' d - x)) (by fun_prop) fun x =>
    (((E2_d ha _).comp_const_sub (l' d) x).fun_sub ((E2_d ha _).comp_const_sub (h' d) x)).congr_deriv (by ring)) fun p => ?_
  --> p : Space
  --> ⊢ (bx l h).f p * ((heat a) (bx l' h')).f p = ∏ d, ind (l ↑d) (h ↑d) (p.ofLp d) * (E1 a (h' ↑d - p.ofLp d) - E1 a (l' ↑d - p.ofLp d))
  rw [heat_f ha, (bx_gauss lt' ha p).e, bx_f, prod_mul_distrib]
lemma bx_bx (l h l' h' : ℕ → ℝ) : ip (bx l h) (bx l' h') = ∏ d ∈ range 3, max (min (h d) (h' d) - max (l d) (l' d)) 0 := by
  rw [prod_range]
  --> ⊢ (ip (bx l h)) (bx l' h') = ∏ i, max (min (h ↑i) (h' ↑i) - max (l ↑i) (l' ↑i)) 0
  refine (hip _ _).uq (hprod fun d => ind_one _ _) fun p => ?_
  --> p : Space
  --> ⊢ (bx l h).f p * (bx l' h').f p = ∏ d, ind (max (l ↑d) (l' ↑d)) (min (h ↑d) (h' ↑d)) (p.ofLp d)
  rw [bx_f, bx_f, ← prod_mul_distrib]; refine prod_congr rfl fun d _ => ?_
  --> d : Fin 3;  x✝ : d ∈ univ  ⊢ ind (l ↑d) (h ↑d) (p.ofLp d) * ind (l' ↑d) (h' ↑d) (p.ofLp d) = …
  simp only [ind, max_lt_iff, le_min_iff]; /-> ⊢ ((if l ↑d < p.ofLp d ∧ p.ofLp d ≤ h ↑d then 1 else 0) * if l' ↑d < p.ofLp d ∧ p.ofLp d ≤ h' ↑d then 1 else 0) = if (l ↑d < p.ofLp d ∧ l' ↑d < p.ofLp d) ∧ p.ofLp d ≤ h ↑d ∧ p.ofLp d ≤ h' ↑d then 1 else 0 -/ grind
def Ga.cc (g : Ga) (d : ℕ) := if d = 0 then g.x else if d = 1 then g.y else g.z
lemma Ga.c_cc (g : Ga) (d : Fin 3) : g.c d = g.cc d := by fin_cases d <;> rfl
lemma bx_ga {l h : ℕ → ℝ} (lt : ∀ d < 3, l d < h d) {g : Ga} (ha : 0 < g.a) :
    ∫ p, bx l h p * g.ev p = g.k * ∏ d ∈ range 3, (E1 g.a (h d - g.cc d) - E1 g.a (l d - g.cc d)) :=
  (((bx_gauss lt ha g.c).mul g.k).cv (fun p => by rw [Ga.ev]; ring) (by simp only [prod_range, Ga.c_cc])).e
end
section
abbrev Conf := Fin 5 → Space
instance : (volume : Measure Conf).IsAddHaarMeasure := Measure.pi.isAddHaarMeasure _
def dv (i : Fin 5) (d : Fin 3) : Conf := Pi.single i (ee d)
def pd (i d) (f : Conf → ℝ) (x : Conf) := fderiv ℝ f x (dv i d)
abbrev Sm {E} [NormedAddCommGroup E] [NormedSpace ℝ E] (f : E → ℝ) := ContDiff ℝ (⊤ : ℕ∞) f
lemma Sm.ld {f : Conf → ℝ} (h : Sm f) (i d) : LD f (pd i d f) (dv i d) := fun x =>
  (h.differentiable (by simp) x).hasFDerivAt.hasLineDerivAt _
lemma Sm.pd_eq {f g : Conf → ℝ} (h : Sm f) {i d} (k : LD f g (dv i d)) : pd i d f = g := funext fun x => (h.ld i d x).unique (k x)
lemma pd_add {f g : Conf → ℝ} (h : Sm f) (k : Sm g) (i d) : pd i d (fun x => f x + g x) = fun x => pd i d f x + pd i d g x :=
  Sm.pd_eq (h.add k) fun x => (h.ld i d x).add (k.ld i d x)
lemma pd_smul {f : Conf → ℝ} (h : Sm f) (c i d) : pd i d (fun x => c * f x) = fun x => c * pd i d f x :=
  Sm.pd_eq (contDiff_const.mul h) fun x => (h.ld i d x).const_mul c
def Nfs : Submodule ℝ (Bd Conf) where
  carrier := {u | Sm u.f ∧ ∀ i d, IsB (pd i d u.f)}
  add_mem' h k := ⟨h.1.add k.1, fun i d => (congrArg IsB (pd_add h.1 k.1 i d)).mpr ((h.2 i d).add (k.2 i d))⟩
  zero_mem' := ⟨contDiff_const, fun i d => (congrArg IsB (Sm.pd_eq (f := fun _ => 0) (g := fun _ => 0) contDiff_const fun x => hasDerivAt_const _ _)).mpr (0 : Bd Conf).B⟩
  smul_mem' c u h := ⟨contDiff_const.mul h.1, fun i d => (congrArg IsB (pd_smul h.1 c i d)).mpr ((IsM.const c).mulB (h.2 i d))⟩
def Nf : Type := Nfs
instance : AddCommGroup Nf := inferInstanceAs (AddCommGroup Nfs)
instance : Module ℝ Nf := inferInstanceAs (Module ℝ Nfs)
def nv : Nf →ₗ[ℝ] Bd Conf := ⟨⟨fun u => u.1, fun _ _ => rfl⟩, fun _ _ => rfl⟩
lemma Nf.sm (u : Nf) : Sm (nv u).f := u.2.1
def nd (i : Fin 5) (d : Fin 3) : Nf →ₗ[ℝ] Bd Conf :=
  ⟨⟨fun u => ⟨_, u.2.2 i d⟩, fun u v => Bd.ext (pd_add u.sm v.sm i d)⟩, fun c u => Bd.ext (pd_smul u.sm c i d)⟩
lemma nd_f (i d) (u : Nf) : (nd i d u).f = pd i d (nv u) := rfl
lemma mkNf {f : Conf → ℝ} (s : Sm f) (b : IsB f) (h : ∀ i d, IsB (pd i d f)) : ∃ u : Nf, (nv u).f = f := ⟨⟨⟨f, b⟩, s, h⟩, rfl⟩
lemma isB_cc {X} [MeasureSpace X] [TopologicalSpace X] [OpensMeasurableSpace X] [IsFiniteMeasureOnCompacts (volume : Measure X)]
    {f : X → ℝ} (h : Continuous f) (k : HasCompactSupport f) : IsB f :=
  ⟨⟨h.measurable, k.exists_bound_of_continuous h⟩, h.integrable_of_hasCompactSupport k⟩
lemma Sm.pd {f : Conf → ℝ} (h : Sm f) (i d) : Sm (pd i d f) := (h.fderiv_right (by simp)).clm_apply contDiff_const
lemma ccNf {f : Conf → ℝ} (s : Sm f) (c : HasCompactSupport f) : ∃ u : Nf, (nv u).f = f :=
  mkNf s (isB_cc s.continuous c) fun i d => isB_cc (s.pd i d).continuous (c.fderiv_apply ℝ _)
def Kin : Nf →ₗ[ℝ] Nf →ₗ[ℝ] ℝ := ∑ i, ∑ d, ip.compl₁₂ (nd i d) (nd i d)
lemma Kin_def (u v) : Kin u v = ∑ i, ∑ d, ip (nd i d u) (nd i d v) := by simp [Kin]
lemma Kin_ge (u i) : ∑ d, ip (nd i d u) (nd i d u) ≤ Kin u u := by
  rw [Kin_def]; /-> ⊢ ∑ d, (ip ((nd i d) u)) ((nd i d) u) ≤ ∑ i, ∑ d, (ip ((nd i d) u)) ((nd i d) u) -/ exact single_le_sum (f := fun i => ∑ d, ip (nd i d u) (nd i d u)) (fun _ _ => sum_nonneg fun _ _ => ip_nonneg _) (mem_univ i)
def Small (w : Conf → ℝ) := Measurable w ∧ ∀ ε > 0, ∃ C, ∀ u : Nf, Integrable (fun x => |w x| * nv u x ^ 2) ∧
  ∫ x, |w x| * nv u x ^ 2 ≤ ε * Kin u u + C * ip (nv u) (nv u)
lemma Small.add {v w} (h : Small v) (k : Small w) : Small fun x => v x + w x := by
  refine ⟨h.1.add k.1, fun ε e => ?_⟩
  --> ε : ℝ;  e : ε > 0
  --> ⊢ ∃ C, ∀ (u : Nf), Integrable (fun x => |(fun x => v x + w x) x| * (nv u).f x ^ 2) volume ∧ ∫ (x : Conf), |(fun x => v x + w x) x| * (nv u).f x ^ 2 ≤ ε * (Kin u) u + C * (ip (nv u)) (nv u)
  obtain ⟨C, a⟩ := h.2 _ (half_pos e); obtain ⟨D, b⟩ := k.2 _ (half_pos e)
  --> C : ℝ
  --> a : ∀ (u : Nf), Integrable (fun x => |v x| * (nv u).f x ^ 2) volume ∧ ∫ (x : Conf), |v x| * (nv u).f x ^ 2 ≤ ε / 2 * (Kin u) u + C * (ip (nv u)) (nv u)
  --> D : ℝ
  --> b : ∀ (u : Nf), Integrable (fun x => |w x| * (nv u).f x ^ 2) volume ∧ ∫ (x : Conf), |w x| * (nv u).f x ^ 2 ≤ ε / 2 * (Kin u) u + D * (ip (nv u)) (nv u)
  refine ⟨C + D, fun u => ?_⟩
  --> u : Nf  ⊢ … ∧ … ≤ ε * (Kin u) u + (C + D) * (ip (nv u)) (nv u)
  have I := (hi (a u).1).add (hi (b u).1)
  --> I : HI (fun x => |v x| * (nv u).f x ^ 2 + |w x| * (nv u).f x ^ 2) ((∫ (x : Conf), |v x| * (nv u).f x ^ 2) + ∫ (x : Conf), |w x| * (nv u).f x ^ 2)
  have l x : |v x + w x| * nv u x ^ 2 ≤ |v x| * nv u x ^ 2 + |w x| * nv u x ^ 2 := by rw [← add_mul]; gcongr; /-> ⊢ |v x + w x| ≤ |v x| + |w x| -/ exact abs_add_le _ _
  have i : Integrable fun x => |v x + w x| * nv u x ^ 2 := I.i.mono' ((h.1.add k.1).abs.mul ((nv u).M.m.pow_const 2)).aestronglyMeasurable
    (ae_of_all _ fun x => by rw [Real.norm_of_nonneg (by positivity)]; /-> x : Conf  ⊢ |v x + w x| * (nv u).f x ^ 2 ≤ |v x| * (nv u).f x ^ 2 + |w x| * (nv u).f x ^ 2 -/ exact l x)
  exact ⟨i, by linarith [(hi i).le I l, (a u).2, (b u).2]⟩
lemma Small.const (c) : Small fun _ => c := ⟨measurable_const, fun ε e => ⟨|c|, fun u => ⟨(nv u).B.sq.const_mul _, by
  --> ⊢ ∫ (x : Conf), |(fun x => c) x| * (nv u).f x ^ 2 ≤ ε * (Kin u) u + |c| * (ip (nv u)) (nv u)
  simp only [integral_const_mul, pow_two, ip_def]
  --> ⊢ |c| * ∫ (a : Conf), (nv u).f a * (nv u).f a ≤ ε * (Kin u) u + |c| * ∫ (x : Conf), (nv u).f x * (nv u).f x
  exact le_add_of_nonneg_left (mul_nonneg e.le ((sum_nonneg fun _ _ => ip_nonneg _).trans (Kin_ge u 0)))⟩⟩⟩
lemma Small.mul {w} (h : Small w) {c} (hc : c ≠ 0) : Small fun x => c * w x := by
  refine ⟨h.1.const_mul c, fun ε e => ?_⟩
  --> ε : ℝ;  e : ε > 0
  --> ⊢ ∃ C, ∀ (u : Nf), Integrable (fun x => |(fun x => c * w x) x| * (nv u).f x ^ 2) volume ∧ ∫ (x : Conf), |(fun x => c * w x) x| * (nv u).f x ^ 2 ≤ ε * (Kin u) u + C * (ip (nv u)) (nv u)
  obtain ⟨C, a⟩ := h.2 (ε / |c|) (by positivity)
  --> C : ℝ
  --> a : ∀ (u : Nf), Integrable (fun x => |w x| * (nv u).f x ^ 2) volume ∧ ∫ (x : Conf), |w x| * (nv u).f x ^ 2 ≤ ε / |c| * (Kin u) u + C * (ip (nv u)) (nv u)
  refine ⟨|c| * C, fun u => ?_⟩
  --> u : Nf  ⊢ … ∧ … ≤ ε * (Kin u) u + |c| * C * (ip (nv u)) (nv u)
  simp only [abs_mul, mul_assoc, integral_const_mul]
  --> ⊢ Integrable (fun x => |c| * (|w x| * (nv u).f x ^ 2)) volume ∧ |c| * ∫ (a : Conf), |w a| * (nv u).f a ^ 2 ≤ ε * (Kin u) u + |c| * (C * (ip (nv u)) (nv u))
  exact ⟨(a u).1.const_mul _, (mul_le_mul_of_nonneg_left (a u).2 (abs_nonneg c)).trans_eq (by field_simp)⟩
lemma Small.sum {ι} (s : Finset ι) {f : ι → Conf → ℝ} (h : ∀ i ∈ s, Small (f i)) : Small (fun x => ∑ i ∈ s, f i x) := by
  rw [← Finset.sum_fn]; /-> ⊢ Small (∑ c ∈ s, f c) -/ exact Finset.sum_induction _ Small (fun _ _ => Small.add) (Small.const 0) h
lemma small_X {X : Conf → Space} (i) (c : Continuous X) (h : ∀ x d (t : ℝ), X (x + t • dv i d) = X x + t • ee d) : Small fun x => ‖X x‖⁻¹ :=
  ⟨by fun_prop, fun ε e => ⟨1 / (4 * ε), fun u => by
    --> ⊢ Integrable (fun x => |(fun x => ‖X x‖⁻¹) x| * (nv u).f x ^ 2) volume ∧ ∫ (x : Conf), |(fun x => ‖X x‖⁻¹) x| * (nv u).f x ^ 2 ≤ ε * (Kin u) u + 1 / (4 * ε) * (ip (nv u)) (nv u)
    have := hydrogen (f := nv u) (g := fun d => nd i d u) (u.sm.ld i) c h e
    --> this : Integrable (fun x => ‖X x‖⁻¹ * (nv u).f x ^ 2) volume ∧ ∫ (x : Conf), ‖X x‖⁻¹ * (nv u).f x ^ 2 ≤ ε * ∑ d, (ip ((nd i d) u)) ((nd i d) u) + 1 / (4 * ε) * (ip (nv u)) (nv u)
    simp only [abs_inv, abs_norm]
    --> ⊢ Integrable (fun x => ‖X x‖⁻¹ * (nv u).f x ^ 2) volume ∧ ∫ (x : Conf), ‖X x‖⁻¹ * (nv u).f x ^ 2 ≤ …
    exact ⟨this.1, this.2.trans (by gcongr; /-> ⊢ ∑ d, (ip ((nd i d) u)) ((nd i d) u) ≤ (Kin u) u -/ exact Kin_ge u i)⟩⟩⟩
lemma small_n (i) (R : Space) : Small fun x => ‖x i - R‖⁻¹ := small_X i (by fun_prop) fun x d t => by simp [dv]; /-> ⊢ x i + t • ee d - R = x i - R + t • ee d -/ abel
lemma small_e {i j} (h : i ≠ j) : Small fun x => ‖x i - x j‖⁻¹ := small_X i (by fun_prop) fun x d t => by simp [dv, h.symm]; /-> ⊢ x i + t • ee d - x j = x i - x j + t • ee d -/ abel
lemma Small.int {w} (h : Small w) (u v : Nf) : Integrable fun x => w x * (nv u x * nv v x) := by
  obtain ⟨C, a⟩ := h.2 1 one_pos
  --> C : ℝ
  --> a : ∀ (u : Nf), Integrable (fun x => |w x| * (nv u).f x ^ 2) volume ∧ ∫ (x : Conf), |w x| * (nv u).f x ^ 2 ≤ 1 * (Kin u) u + C * (ip (nv u)) (nv u)
  exact (int_cross _ _ h.1.abs (fun _ => abs_nonneg _) (a u).1 (a v).1).mono (h.1.mul ((nv u).M.m.mul (nv v).M.m)).aestronglyMeasurable (by simp)
def nuc (A : ℕ) : Ga := ⟨if A = 0 then 4 else 1, 0, if A = 0 then -1.017 else if A = 1 then 1.865 else 2.204,
  if A = 0 then -0.018 else if A = 1 then 0.666 else -0.596, 0⟩
lemma nuc_k (A) : 0 < (nuc A).k := by simp only [nuc]; /-> ⊢ 0 < if A = 0 then 4 else 1 -/ positivity
abbrev Sys := molecule 5 3 nuclei
lemma pot_eq : Sys.potential = fun x => ∑ i, (∑ j ∈ Iio i, ‖x j - x i‖⁻¹ + ∑ A ∈ range 3, -(nuc A).k * ‖x i - (nuc A).c‖⁻¹) + nuclearRepulsion nuclei := by
  ext x; simp only [molecule, coulomb]; congr 2; ext i
  --> x : Fin 5 → Space;  i : Fin 5
  --> ⊢ ∑ j < i, 1 / ‖x i - x j‖ - (List.map (fun n => n.1 / ‖x i - n.2‖) nuclei).sum = ∑ j < i, ‖x j - x i‖⁻¹ + …
  simp [nuclei, sum_range_succ, nuc, Ga.c, norm_sub_rev (x i)]; /-> ⊢ ∑ x_1 < i, ‖x x_1 - x i‖⁻¹ - (4 / ‖!₂[-1.017, -18e-3, 0] - x i‖ + (‖!₂[1.865, 0.666, 0] - x i‖⁻¹ + ‖!₂[2.204, -0.596, 0] - x i‖⁻¹)) = ∑ j < i, ‖x j - x i‖⁻¹ + (-‖!₂[2.204, -0.596, 0] - x i‖⁻¹ + (-‖!₂[1.865, 0.666, 0] - x i‖⁻¹ + -(4 * ‖!₂[-1.017, -18e-3, 0] - x i‖⁻¹))) -/ ring
lemma small_pot : Small Sys.potential := by
  rw [pot_eq]
  --> ⊢ Small fun x => ∑ i, (∑ j < i, ‖x j - x i‖⁻¹ + ∑ A ∈ range 3, -(nuc A).k * ‖x i - (nuc A).c‖⁻¹) + nuclearRepulsion nuclei
  exact (Small.sum _ fun i _ => (Small.sum _ fun j h => small_e (mem_Iio.1 h).ne).add
    (Small.sum _ fun A _ => (small_n _ _).mul (neg_ne_zero.2 (nuc_k A).ne'))).add (.const _)
def Pot : Nf →ₗ[ℝ] Nf →ₗ[ℝ] ℝ := LinearMap.mk₂ ℝ (fun u v => ∫ x, Sys.potential x * (nv u x * nv v x))
  (fun f g h => by simp [add_mul, mul_add, integral_add (small_pot.int f h) (small_pot.int g h)])
  (fun c g h => by simp [mul_assoc, mul_left_comm _ c, integral_const_mul])
  (fun f g h => by simp [mul_add, integral_add (small_pot.int f g) (small_pot.int f h)])
  (fun c g h => by simp [mul_left_comm _ c, integral_const_mul])
lemma hPot (u v : Nf) : HI (fun x => Sys.potential x * (nv u x * nv v x)) (Pot u v) := hi (small_pot.int u v)
def Hf : Nf →ₗ[ℝ] Nf →ₗ[ℝ] ℝ := (1 / 2 : ℝ) • Kin + Pot
lemma Hf_def (u v) : Hf u v = 1 / 2 * Kin u v + Pot u v := rfl
lemma hHf (u v : Nf) : HI (fun x => 1 / 2 * ∑ i, ∑ d, pd i d (nv u) x * pd i d (nv v) x + Sys.potential x * (nv u x * nv v x)) (Hf u v) := by
  rw [Hf_def, Kin_def]
  --> ⊢ HI … (1 / 2 * ∑ i, ∑ d, (ip ((nd i d) u)) ((nd i d) v) + (Pot u) v)
  exact ((HI.sum univ fun i _ => HI.sum univ fun d _ => hip (nd i d u) (nd i d v)).mul _).add (hPot u v)
lemma Hf_comm (u v) : Hf u v = Hf v u := (hHf u v).uq (hHf v u) (by simp [mul_comm])
lemma energy_eq (u : Nf) : Sys.energy (nv u) = Hf u u := ((hHf u u).cg fun x => by
  --> ⊢ kinetic Sys.mass (nv u).f x + Sys.potential x * (nv u).f x ^ 2 = 1 / 2 * ∑ i, ∑ d, pd i d (nv u).f x * pd i d (nv u).f x + Sys.potential x * ((nv u).f x * (nv u).f x)
  simp only [kinetic, mul_sum, pow_two]; congr 2; ext i; congr 1; ext d; simp only [molecule, pd, dv, ee]; ring).e
lemma norm_eq (u : Nf) : ∫ x, nv u x ^ 2 = ip (nv u) (nv u) := by simp only [pow_two, ip_def]
lemma Hf_bound : ∃ C, ∀ u, Kin u u / 4 - C * ip (nv u) (nv u) ≤ Hf u u ∧ Hf u u ≤ 3 / 4 * Kin u u + C * ip (nv u) (nv u) := by
  obtain ⟨C, h⟩ := small_pot.2 (1/4) (by norm_num)
  --> C : ℝ
  --> h : ∀ (u : Nf), Integrable (fun x => |Sys.potential x| * (nv u).f x ^ 2) volume ∧ ∫ (x : Conf), |Sys.potential x| * (nv u).f x ^ 2 ≤ 1 / 4 * (Kin u) u + C * (ip (nv u)) (nv u)
  refine ⟨C, fun u => ?_⟩
  --> u : Nf
  have : |Pot u u| ≤ _ := (norm_integral_le_of_norm_le (f := fun x => Sys.potential x * (nv u x * nv u x)) (h u).1 (by simp [pow_two])).trans (h u).2
  --> this : |(Pot u) u| ≤ 1 / 4 * (Kin u) u + C * (ip (nv u)) (nv u)
  rw [abs_le] at this; rw [Hf_def]; /-> this : -(1 / 4 * (Kin u) u + C * (ip (nv u)) (nv u)) ≤ (Pot u) u ∧ (Pot u) u ≤ …  ⊢ … ≤ 1 / 2 * (Kin u) u + (Pot u) u ∧ 1 / 2 * (Kin u) u + (Pot u) u ≤ … -/ constructor <;> linarith [this.1, this.2]
abbrev E0 := Sys.groundEnergy
lemma var_cc (u : Nf) (c : HasCompactSupport (nv u).f) (p : Pauli 3 (nv u).f) : E0 * ip (nv u) (nv u) ≤ Hf u u := by
  obtain ⟨C, h⟩ := Hf_bound
  --> C : ℝ
  --> h : ∀ (u : Nf), (Kin u) u / 4 - C * (ip (nv u)) (nv u) ≤ (Hf u) u ∧ (Hf u) u ≤ 3 / 4 * (Kin u) u + C * (ip (nv u)) (nv u)
  have K (u) : 0 ≤ Kin u u := (sum_nonneg fun _ _ => ip_nonneg _).trans (Kin_ge u 0)
  rcases (ip_nonneg (nv u)).eq_or_lt with e | l
  --> e : 0 = (ip (nv u)) (nv u)
  · have := (h u).1; rw [← e] at *; /-> e : 0 = 0;  this : (Kin u) u / 4 - C * 0 ≤ (Hf u) u  ⊢ E0 * 0 ≤ (Hf u) u -/ linarith [K u]
  --> l : 0 < (ip (nv u)) (nv u)
  obtain ⟨t, ht⟩ : ∃ t : ℝ, t * t = (ip (nv u) (nv u))⁻¹ := ⟨_, Real.mul_self_sqrt (by positivity)⟩
  have : E0 ≤ Hf (t • u) (t • u) := by
    refine csInf_le ⟨-C, ?_⟩ ⟨_, ⟨(t • u).sm, c.mul_left (f := fun _ => t), fun i j a b x => ?_, ?_⟩, energy_eq _⟩
    --> ⊢ -C ∈ lowerBounds (Sys.energy '' {ψ | Sys.IsState ψ})
    · rintro _ ⟨f, ⟨s, c, -, n⟩, rfl⟩
      --> f : (Fin 5 → Space) → ℝ;  s : ContDiff ℝ (↑⊤) f;  c : HasCompactSupport f
      --> n : ∫ (x : Fin 5 → Space), f x ^ 2 = 1  ⊢ -C ≤ Sys.energy f
      obtain ⟨v, rfl⟩ := ccNf s c
      --> v : Nf;  s : ContDiff ℝ (↑⊤) (nv v).f;  c : HasCompactSupport (nv v).f
      --> n : ∫ (x : Fin 5 → Space), (nv v).f x ^ 2 = 1  ⊢ -C ≤ Sys.energy (nv v).f
      have := (h v).1; rw [← norm_eq, n] at this; rw [energy_eq]; /-> this : (Kin v) v / 4 - C * 1 ≤ (Hf v) v  ⊢ -C ≤ (Hf v) v -/ linarith [K v]
    --> i j : Fin 5;  a : i ≠ j;  b : ↑i < 3 ↔ ↑j < 3;  x : Fin 5 → Space
    --> ⊢ (nv (t • u)).f (x ∘ ⇑(Equiv.swap i j)) = -(nv (t • u)).f x
    · simp [p i j a b x]
    --> ⊢ ∫ (x : Fin 5 → Space), (nv (t • u)).f x ^ 2 = 1
    · rw [norm_eq]; /-> ⊢ (ip (nv (t • u))) (nv (t • u)) = 1 -/ simp [← mul_assoc, ht, l.ne']
  simp only [map_smul, LinearMap.smul_apply, smul_eq_mul, ← mul_assoc, ht] at this
  --> this : E0 ≤ ((ip (nv u)) (nv u))⁻¹ * (Hf u) u
  rwa [le_inv_mul_iff₀' l] at this
lemma variational (u : Nf) (p : Pauli 3 (nv u).f) : E0 * ip (nv u) (nv u) ≤ Hf u u := by
  obtain ⟨θ, s, c, z, y⟩ : ∃ θ : Conf → ℝ, Sm θ ∧ HasCompactSupport θ ∧ θ 0 = 1 ∧ ∀ (σ : Equiv.Perm (Fin 5)) x, θ (x ∘ σ) = θ x := by
    let b : ContDiffBump (0 : Space) := default
    refine ⟨fun x => ∏ i, b (x i), contDiff_prod fun i _ => b.contDiff.comp (contDiff_apply ℝ Space i), ?_, ?_, fun σ x => σ.prod_comp univ (fun i => b (x i)) (by simp)⟩
    --> ⊢ HasCompactSupport fun x => ∏ i, ↑b (x i)
    · refine HasCompactSupport.intro (isCompact_univ_pi fun _ : Fin 5 => b.hasCompactSupport) fun x hx => ?_
      --> x : Conf;  hx : x ∉ Set.univ.pi fun x => tsupport ↑b  ⊢ ∏ i, ↑b (x i) = 0
      simp only [Set.mem_univ_pi, not_forall] at hx
      --> hx : ∃ x_1, x x_1 ∉ tsupport ↑b
      obtain ⟨i, h⟩ := hx
      --> i : Fin 5;  h : x i ∉ tsupport ↑b
      exact prod_eq_zero (mem_univ i) (image_eq_zero_of_notMem_tsupport h)
    --> ⊢ (fun x => ∏ i, ↑b (x i)) 0 = 1
    · simp [b.one_of_mem_closedBall (Metric.mem_closedBall_self b.rIn_pos.le)]
  obtain ⟨θ, rfl⟩ := ccNf s c
  --> θ : Nf;  s : Sm (nv θ).f;  c : HasCompactSupport (nv θ).f;  z : (nv θ).f 0 = 1
  --> y : ∀ (σ : Equiv.Perm (Fin 5)) (x : Fin 5 → Space), (nv θ).f (x ∘ ⇑σ) = (nv θ).f x
  have k {a b : Bd Conf} (ca : Sm a.f) (cb : Sm b.f) {F v} (hF : HI F v) : ∃ I : ℝ → ℝ, Continuous I ∧ I 0 = a 0 * b 0 * v ∧
      ∀ t, HI (fun x => a (t • x) * b (t • x) * F x) (I t) := by
    have ca := ca.continuous; have cb := cb.continuous
    --> ca : Continuous a.f;  cb : Continuous b.f
    have i (t : ℝ) := ((a.M.mul b.M).comp (g := fun x : Conf => t • x) (by fun_prop)).int hF.i
    --> i : ∀ (t : ℝ), Integrable (fun x => a.f (t • x) * b.f (t • x) * F x) volume
    obtain ⟨C, h⟩ := (a.M.mul b.M).b
    --> C : ℝ;  h : ∀ (x : Conf), |a.f x * b.f x| ≤ C
    refine ⟨_, continuous_of_dominated (fun t => (i t).1) (fun t => ae_of_all _ fun x => ?_) (hF.i.norm.const_mul C) (ae_of_all _ fun x => by fun_prop),
      by simp [integral_const_mul, hF.e], fun t => hi (i t)⟩
    --> t : ℝ;  x : Conf  ⊢ ‖a.f (t • x) * b.f (t • x) * F x‖ ≤ C * ‖F x‖
    rw [norm_mul]; gcongr; /-> ⊢ ‖a.f (t • x) * b.f (t • x)‖ ≤ C -/ exact h _
  obtain ⟨I, cI, zI, hI⟩ := k s s ((hHf u u).sub ((hip (nv u) (nv u)).mul E0))
  --> I : ℝ → ℝ;  cI : Continuous I
  --> zI : I 0 = (nv θ).f 0 * (nv θ).f 0 * ((Hf u) u - E0 * (ip (nv u)) (nv u))
  --> hI : ∀ (t : ℝ), HI (fun x => (nv θ).f (t • x) * (nv θ).f (t • x) * (1 / 2 * ∑ i, ∑ d, pd i d (nv u).f x * pd i d (nv u).f x + Sys.potential x * ((nv u).f x * (nv u).f x) - E0 * ((nv u).f x * (nv u).f x))) (I t)
  choose J cJ _ hJ using fun i d => k (b := nd i d θ) s (s.pd i d) (hip (nv u) (nd i d u))
  --> J : Fin 5 → Fin 3 → ℝ → ℝ;  cJ : ∀ (i : Fin 5) (d : Fin 3), Continuous (J i d)
  --> h✝ : ∀ (i : Fin 5) (d : Fin 3), J i d 0 = (nv θ).f 0 * ((nd i d) θ).f 0 * (ip (nv u)) ((nd i d) u)
  --> hJ : ∀ (i : Fin 5) (d : Fin 3) (t : ℝ), HI (fun x => (nv θ).f (t • x) * ((nd i d) θ).f (t • x) * ((nv u).f x * ((nd i d) u).f x)) (J i d t)
  choose K cK _ hK using fun i d => k (a := nd i d θ) (b := nd i d θ) (s.pd i d) (s.pd i d) (hip (nv u) (nv u))
  --> K : Fin 5 → Fin 3 → ℝ → ℝ;  cK : ∀ (i : Fin 5) (d : Fin 3), Continuous (K i d)
  --> h✝ : ∀ (i : Fin 5) (d : Fin 3), K i d 0 = ((nd i d) θ).f 0 * ((nd i d) θ).f 0 * (ip (nv u)) (nv u)
  --> hK : ∀ (i : Fin 5) (d : Fin 3) (t : ℝ), HI (fun x => ((nd i d) θ).f (t • x) * ((nd i d) θ).f (t • x) * ((nv u).f x * (nv u).f x)) (K i d t)
  have C : Continuous fun t => I t + ∑ i, ∑ d, (t * J i d t + t ^ 2 / 2 * K i d t) := by fun_prop
  have := ge_of_tendsto (b := 0) ((C.tendsto 0).mono_left (nhdsWithin_le_nhds (s := Set.Ioi 0))) (by
    --> ⊢ ∀ᶠ (c : ℝ) in 𝓝[>] 0, 0 ≤ I c + ∑ i, ∑ d, (c * J i d c + c ^ 2 / 2 * K i d c)
    filter_upwards [self_mem_nhdsWithin] with t ht
    --> t : ℝ;  ht : t ∈ Set.Ioi 0  ⊢ 0 ≤ I t + ∑ i, ∑ d, (t * J i d t + t ^ 2 / 2 * K i d t)
    have s2 : Sm fun x => nv θ (t • x) * nv u x := (s.comp (contDiff_const_smul t)).mul u.sm
    have c2 : HasCompactSupport fun x => nv θ (t • x) * nv u x := (c.comp_smul (ne_of_gt ht)).mul_right
    obtain ⟨v, e⟩ := ccNf s2 c2
    --> v : Nf;  e : (nv v).f = fun x => (nv θ).f (t • x) * (nv u).f x
    have D i d := s2.pd_eq (i := i) (d := d) (g := fun x => pd i d (nv θ) (t • x) * t * nv u x + nv θ (t • x) * pd i d (nv u) x) fun x => by
      --> i : Fin 5;  d : Fin 3;  x : Conf
      --> ⊢ HasDerivAt (fun t_1 => (fun x => (nv θ).f (t • x) * (nv u).f x) (x + t_1 • dv i d)) ((fun x => pd i d (nv θ).f (t • x) * t * (nv u).f x + (nv θ).f (t • x) * pd i d (nv u).f x) x) 0
      simpa [mul_smul] using ((s.ld i d (t • x)).comp_of_eq 0 ((hasDerivAt_id' (0:ℝ)).const_mul t) (by simp)).fun_mul (u.sm.ld i d x)
    --> D : ∀ (i : Fin 5) (d : Fin 3), (pd i d fun x => (nv θ).f (t • x) * (nv u).f x) = fun x => pd i d (nv θ).f (t • x) * t * (nv u).f x + (nv θ).f (t • x) * pd i d (nv u).f x
    refine (sub_nonneg.2 (var_cc v (e ▸ c2) fun i j a b x => ?_)).trans_eq (((hHf v v).sub ((hip _ _).mul _)).uq
      ((hI t).add (HI.sum _ fun i _ => HI.sum _ fun d _ => ((hJ i d t).mul _).add ((hK i d t).mul _))) fun x => ?_)
    --> i j : Fin 5;  a : i ≠ j;  b : ↑i < 3 ↔ ↑j < 3;  x : Fin 5 → Space
    --> ⊢ (nv v).f (x ∘ ⇑(Equiv.swap i j)) = -(nv v).f x
    · simp only [e, p i j a b x, mul_neg]; congr 2; /-> ⊢ (nv θ).f (t • x ∘ ⇑(Equiv.swap i j)) = (nv θ).f (t • x) -/ exact y _ (t • x)
    --> x : Conf  ⊢ (long)
    · simp only [e, D, nd_f, Fin.sum_univ_five, Fin.sum_univ_three]; ring)
  --> this : 0 ≤ I 0 + ∑ i, ∑ d, (0 * J i d 0 + 0 ^ 2 / 2 * K i d 0)
  simpa [zI, z] using this

open Function (update)
def cperm (σ : Equiv.Perm (Fin 5)) (x : Conf) : Conf := x ∘ σ
lemma mp_perm (σ) : MeasurePreserving (cperm σ) := (volume_measurePreserving_piCongrLeft (fun _ : Fin 5 => Space) σ).symm
lemma mp_sw (i : Fin 5) : MeasurePreserving fun z : Conf × Space => (update z.1 i z.2, z.1 i) := by
  have a := volume_preserving_piFinSuccAbove (fun _ : Fin 5 => Space) i
  --> a : MeasurePreserving (⇑(MeasurableEquiv.piFinSuccAbove (fun x => Space) i)) volume volume
  have d := MeasurePreserving.id (volume : Measure Space)
  --> d : MeasurePreserving id volume volume
  have := (a.symm.prod d).comp ((Measure.measurePreserving_swap.prod d).comp (Measure.measurePreserving_swap.comp
    ((measurePreserving_prodAssoc volume volume volume).comp (a.prod d))))
  --> this : MeasurePreserving (Prod.map (⇑(MeasurableEquiv.piFinSuccAbove (fun x => Space) i).symm) id ∘ Prod.map Prod.swap id ∘ Prod.swap ∘ ⇑MeasurableEquiv.prodAssoc ∘ Prod.map (⇑(MeasurableEquiv.piFinSuccAbove (fun x => Space) i)) id) (volume.prod volume) (volume.prod volume)
  refine (congrArg (MeasurePreserving · _ _) (funext fun z => ?_)).mp this
  --> z : Conf × Space
  --> ⊢ (Prod.map (⇑(MeasurableEquiv.piFinSuccAbove (fun x => Space) i).symm) id ∘ Prod.map Prod.swap id ∘ Prod.swap ∘ ⇑MeasurableEquiv.prodAssoc ∘ Prod.map (⇑(MeasurableEquiv.piFinSuccAbove (fun x => Space) i)) id) z = (update z.1 i z.2, z.1 i)
  exact Prod.ext (Fin.insertNth_removeNth (n := 4) (α := fun _ => Space) i z.2 z.1) rfl
def wt := (Ga.pt pi 0).ev
lemma wt_pos (x) : 0 < wt x := by rw [wt, Ga.pt_ev]; /-> ⊢ 0 < exp (-pi * ‖x - 0‖ ^ 2) -/ positivity
lemma wt_int : HI wt 1 := (Ga.int (g := .pt pi 0) Real.pi_pos).cv (fun _ => rfl) (by simp [Ga.mass, Ga.pt, p32])
lemma HI.prod {X Y} [MeasureSpace X] [MeasureSpace Y] [SFinite (volume : Measure X)] [SFinite (volume : Measure Y)] {f : X → ℝ} {g : Y → ℝ} {u v}
    (h : HI f u) (k : HI g v) : HI (fun z : X × Y => f z.1 * g z.2) (u * v) :=
  ⟨h.i.mul_prod k.i, (integral_prod_mul f g).trans (by rw [h.e, k.e])⟩
lemma HI.slice {F : Conf → ℝ} {v} (h : HI F v) (i) : HI (fun x : Conf => wt (x i) * ∫ y, F (update x i y)) v :=
  ((h.prod wt_int).comp (mp_sw i)).fst.cv (fun x => by dsimp only; rw [integral_mul_const, mul_comm]) (mul_one _).symm
def up2 (i j : Fin 5) (x : Conf) (z : Space × Space) : Conf := update (update x j z.2) i z.1
lemma HI.slice2 {F : Conf → ℝ} {v} (h : HI F v) {i j} (n : i ≠ j) :
    HI (fun x : Conf => wt (x i) * wt (x j) * ∫ z, F (up2 i j x z)) v ∧ ∀ᵐ x, Integrable fun z => F (up2 i j x z) := by
  have : HI (fun z : Conf × Space × Space => wt (z.1 i) * wt (z.1 j) * F (up2 i j z.1 z.2)) v := by
    have A := measurePreserving_prodAssoc (volume : Measure Conf) (volume : Measure Space) (volume : Measure Space)
    --> A : MeasurePreserving (⇑MeasurableEquiv.prodAssoc) ((volume.prod volume).prod volume) (volume.prod (volume.prod volume))
    have S : MeasurePreserving fun z : Conf × Space × Space => ((z.1, z.2.2), z.2.1) :=
      A.symm.comp ((MeasurePreserving.id volume).prod Measure.measurePreserving_swap)
    have T : MeasurePreserving fun z : Conf × Space × Space => ((update z.1 j z.2.2, z.2.1), z.1 j) :=
      S.comp (A.comp (((mp_sw j).prod (MeasurePreserving.id volume)).comp S))
    exact ((((h.prod wt_int).comp (mp_sw i)).prod wt_int).comp T).cv (fun z => by simp [up2, n]; ring) (by ring)
  exact ⟨this.fst.cg fun x => by dsimp only; rw [integral_const_mul], this.i.prod_right_ae.mono fun x h =>
    (integrable_const_mul_iff (mul_pos (wt_pos _) (wt_pos _)).ne'.isUnit _).1 h⟩
lemma isM_con {X Y} [MeasureSpace X] [MeasureSpace Y] [SFinite (volume : Measure Y)] (g : Bd Y) {F : X × Y → ℝ} (h : IsM F) :
    IsM fun x => ∫ y, g y * F (x, y) := by
  obtain ⟨C, b⟩ := h.b
  --> C : ℝ;  b : ∀ (x : X × Y), |F x| ≤ C
  refine ⟨(StronglyMeasurable.integral_prod_right' (f := fun z : X × Y => g z.2 * F z) ((g.M.m.comp measurable_snd).mul h.m).stronglyMeasurable).measurable,
    _, fun x => norm_integral_le_of_norm_le (f := fun y => g y * F (x, y)) (g.B.i.norm.mul_const C) (ae_of_all _ fun y => ?_)⟩
  --> x : X;  y : Y  ⊢ ‖g.f y * F (x, y)‖ ≤ ‖g.f y‖ * C
  rw [norm_mul]; gcongr; /-> ⊢ ‖F (x, y)‖ ≤ C -/ exact b _
lemma Bd.iM {X} [MeasureSpace X] (g : Bd X) {F : X → ℝ} (h : IsM F) : Integrable fun y => g y * F y := by
  simpa only [mul_comm] using h.int g.B.i
lemma E_isB (i) (f g : Bd Space) (u : Bd Conf) : IsB fun x : Conf => f (x i) * ∫ y, g y * u (update x i y) :=
  ⟨(f.M.comp (measurable_pi_apply i)).mul (isM_con g (u.M.comp (mp_sw i).measurable.fst)),
    ((((hi ((g.M.comp (measurable_pi_apply i)).int u.B.i)).prod (hi f.B.i)).comp (mp_sw i)).fst.cg fun x => by
      --> ⊢ f.f (x i) * ∫ (y : Space), g.f y * u.f (update x i y) = ∫ (y : Space), g.f ((update (x, y).1 i (x, y).2, (x, y).1 i).1 i) * u.f (update (x, y).1 i (x, y).2, (x, y).1 i).1 * f.f (update (x, y).1 i (x, y).2, (x, y).1 i).2
      simp only [Function.update_self]; rw [integral_mul_const, mul_comm]).i⟩
lemma E_int (i x) (g : Bd Space) (u : Bd Conf) : Integrable fun y => g y * u (update x i y) := g.iM (u.M.comp (measurable_update x))
def Eo (i : Fin 5) : Bd Space →ₗ[ℝ] Bd Space →ₗ[ℝ] Bd Conf →ₗ[ℝ] Bd Conf := LinearMap.mk₂ ℝ (fun f g =>
  { toFun := fun u => ⟨_, E_isB i f g u⟩
    map_add' := fun u v => by ext x; /-> x : Conf  ⊢ { f := fun x => f.f (x i) * ∫ (y : Space), g.f y * (u + v).f (update x i y), B := ⋯ }.f x = ({ f := fun x => f.f (x i) * ∫ (y : Space), g.f y * u.f (update x i y), B := ⋯ } + { f := fun x => f.f (x i) * ∫ (y : Space), g.f y * v.f (update x i y), B := ⋯ }).f x -/ simp [mul_add, integral_add (E_int i x g u) (E_int i x g v)]
    map_smul' := fun c u => by ext x; simp [mul_left_comm _ c, integral_const_mul] })
  (fun _ _ _ => by ext; simp [add_mul]) (fun _ _ _ => by ext; /-> x✝¹ : Bd Conf;  x✝ : Conf  ⊢ ({ toFun := fun u => { f := fun x => (x✝⁴ • x✝³).f (x i) * ∫ (y : Space), x✝².f y * u.f (update x i y), B := ⋯ }, map_add' := ⋯, map_smul' := ⋯ } x✝¹).f x✝ = ((x✝⁴ • { toFun := fun u => { f := fun x => x✝³.f (x i) * ∫ (y : Space), x✝².f y * u.f (update x i y), B := ⋯ }, map_add' := ⋯, map_smul' := ⋯ }) x✝¹).f x✝ -/ simp [mul_assoc])
  (fun _ g h => by ext u x; /-> u : Bd Conf;  x : Conf  ⊢ (long) -/ simp [add_mul, mul_add, integral_add (E_int i x g u) (E_int i x h u)])
  (fun c _ _ => by ext; /-> x✝¹ : Bd Conf;  x✝ : Conf  ⊢ ({ toFun := fun u => { f := fun x => x✝³.f (x i) * ∫ (y : Space), (c • x✝²).f y * u.f (update x i y), B := ⋯ }, map_add' := ⋯, map_smul' := ⋯ } x✝¹).f x✝ = ((c • { toFun := fun u => { f := fun x => x✝³.f (x i) * ∫ (y : Space), x✝².f y * u.f (update x i y), B := ⋯ }, map_add' := ⋯, map_smul' := ⋯ }) x✝¹).f x✝ -/ simp [mul_assoc, mul_left_comm _ c, integral_const_mul])
lemma Eo_f (i f g u x) : Eo i f g u x = f (x i) * ∫ y, g y * u (update x i y) := rfl
lemma Eo_adj (i f g u v) : ip (Eo i f g u) v = ip u (Eo i g f v) := by
  refine ((hip _ _).slice i).uq ((hip _ _).slice i) fun x => ?_
  --> x : Conf
  --> ⊢ wt (x i) * ∫ (y : Space), ((((Eo i) f) g) u).f (update x i y) * v.f (update x i y) = wt (x i) * ∫ (y : Space), u.f (update x i y) * ((((Eo i) g) f) v).f (update x i y)
  simp only [Eo_f, Function.update_self, Function.update_idem, mul_right_comm (f _), ← mul_assoc, integral_mul_const]
  --> ⊢ (wt (x i) * ∫ (a : Space), f.f a * v.f (update x i a)) * ∫ (y : Space), g.f y * u.f (update x i y) = (wt (x i) * ∫ (a : Space), u.f (update x i a) * g.f a) * ∫ (y : Space), f.f y * v.f (update x i y)
  simp only [mul_comm (u _)]; /-> ⊢ … = (wt (x i) * ∫ (a : Space), g.f a * u.f (update x i a)) * … -/ ring
lemma Eo_Eo (i f g a b u) : Eo i f g (Eo i a b u) = ip g a • Eo i f b u := by
  ext x; simp only [Eo_f, Function.update_self, Function.update_idem, ← mul_assoc, integral_mul_const, Bd.smul_f, ip_def]; /-> x : Conf  ⊢ (f.f (x i) * ∫ (a_1 : Space), g.f a_1 * a.f a_1) * ∫ (y : Space), b.f y * u.f (update x i y) = (∫ (x : Space), g.f x * a.f x) * f.f (x i) * ∫ (y : Space), b.f y * u.f (update x i y) -/ ring
def tens : Bd Space →ₗ[ℝ] Bd Space →ₗ[ℝ] Bd (Space × Space) := LinearMap.mk₂ ℝ
  (fun f g => ⟨fun z => f z.1 * g z.2, (f.M.comp measurable_fst).mul (g.M.comp measurable_snd), f.B.i.mul_prod g.B.i⟩)
  (fun _ _ _ => by ext; simp [add_mul]) (fun _ _ _ => by ext; /-> x✝ : Space × Space  ⊢ { f := fun z => (x✝³ • x✝²).f z.1 * x✝¹.f z.2, B := ⋯ }.f x✝ = (x✝³ • { f := fun z => x✝².f z.1 * x✝¹.f z.2, B := ⋯ }).f x✝ -/ simp [mul_assoc])
  (fun _ _ _ => by ext; simp [mul_add]) (fun c _ _ => by ext; /-> x✝ : Space × Space  ⊢ { f := fun z => x✝².f z.1 * (c • x✝¹).f z.2, B := ⋯ }.f x✝ = (c • { f := fun z => x✝².f z.1 * x✝¹.f z.2, B := ⋯ }).f x✝ -/ simp [mul_left_comm _ c])
@[simp] lemma tens_f (f g z) : tens f g z = f z.1 * g z.2 := rfl
lemma up2_c (i j x) : Continuous (up2 i j x) := by unfold up2; /-> ⊢ Continuous fun z => update (update x j z.2) i z.1 -/ fun_prop
lemma up2_sw {i j} (n : i ≠ j) (x z) : up2 j i x z = up2 i j x z.swap := Function.update_comm n ..
lemma int_sw (F : Space × Space → ℝ) : ∫ z, F z = ∫ z : Space × Space, F z.swap := (integral_prod_swap F).symm
lemma Eo2 {i j} (n : i ≠ j) (a b c d u x) : Eo i a c (Eo j b d u) x = a (x i) * b (x j) * ∫ z, tens c d z * u (up2 i j x z) := by
  rw [← (hi ((tens c d).iM (u.M.comp (up2_c i j x).measurable))).fst.e]
  --> ⊢ … = a.f (x i) * b.f (x j) * ∫ (x_1 : Space) (y : Space), ((tens c) d).f (x_1, y) * u.f (up2 i j x (x_1, y))
  simp only [Eo_f, Function.update_of_ne n.symm, mul_left_comm _ (b _), tens_f, mul_assoc, integral_const_mul, up2, Function.update_comm n]
lemma Eo_comm {i j} (n : i ≠ j) (a b c d u) : Eo i a c (Eo j b d u) = Eo j b d (Eo i a c u) := by
  ext x; rw [Eo2 n, Eo2 n.symm, int_sw]; /-> x : Conf  ⊢ a.f (x i) * b.f (x j) * ∫ (z : Space × Space), ((tens c) d).f z.swap * u.f (up2 i j x z.swap) = b.f (x j) * a.f (x i) * ∫ (z : Space × Space), ((tens d) c).f z * u.f (up2 j i x z) -/ simp only [up2_sw n, tens_f, Prod.fst_swap, Prod.snd_swap, mul_comm]
def Anti (i j : Fin 5) (u : Bd Conf) := ∀ x, u (x ∘ Equiv.swap i j) = - u x
lemma Anti.up {i j u} (h : Anti i j u) (n : i ≠ j) (x) (z : Space × Space) : u (up2 i j x z.swap) = - u (up2 i j x z) := by
  rw [← h]; congr 1; funext k; simp only [up2, Function.comp, Equiv.swap_apply_def, Function.update_apply]; /-> k : Fin 5  ⊢ (if k = i then z.swap.1 else if k = j then z.swap.2 else x k) = if (if k = i then j else if k = j then i else k) = i then z.1 else if (if k = i then j else if k = j then i else k) = j then z.2 else x (if k = i then j else if k = j then i else k) -/ grind
lemma Eo_anti {i j u} (h : Anti i j u) (n : i ≠ j) (a b c d) : Eo i a c (Eo j b d u) = - Eo i a d (Eo j b c u) := by
  ext x; rw [Bd.neg_f, Eo2 n, Eo2 n, int_sw]; /-> x : Conf  ⊢ a.f (x i) * b.f (x j) * ∫ (z : Space × Space), ((tens c) d).f z.swap * u.f (up2 i j x z.swap) = -(a.f (x i) * b.f (x j) * ∫ (z : Space × Space), ((tens d) c).f z * u.f (up2 i j x z)) -/ simp [h.up n, integral_neg, mul_comm (c _)]
lemma Eo_perm {i j u} (h : Anti i j u) (k f g x) : Eo k f g u (x ∘ Equiv.swap i j) = - Eo (Equiv.swap i j k) f g u x := by
  simp only [Eo_f, ← Function.update_comp_eq_of_injective _ (Equiv.injective _), h _, mul_neg, integral_neg, Function.comp_apply]

lemma param (g : Bd Space) (L : Space → Conf) (cL : Continuous L) {f : Conf → ℝ} (s : Sm f) (c : HasCompactSupport f) :
    Differentiable ℝ (fun x => ∫ y, g y * f (x + L y)) ∧ ∀ x v, fderiv ℝ (fun x => ∫ y, g y * f (x + L y)) x v = ∫ y, g y * fderiv ℝ f (x + L y) v := by
  have cf := s.continuous_fderiv (by simp)
  --> cf : Continuous (fderiv ℝ f)
  obtain ⟨C, b⟩ := (c.fderiv ℝ).exists_bound_of_continuous cf
  --> C : ℝ;  b : ∀ (x : Conf), ‖fderiv ℝ f x‖ ≤ C
  have m x : AEStronglyMeasurable fun y => g y • fderiv ℝ f (x + L y) := g.B.i.1.smul (Continuous.aestronglyMeasurable (by fun_prop))
  have l x y : ‖g y • fderiv ℝ f (x + L y)‖ ≤ ‖g y‖ * C := by rw [norm_smul]; gcongr; /-> ⊢ ‖fderiv ℝ f (x + L y)‖ ≤ C -/ exact b _
  have i x := g.iM ((isB_cc s.continuous c).M.comp (g := fun y => x + L y) (Continuous.measurable (by fun_prop)))
  --> i : ∀ (x : Conf), Integrable (fun y => g.f y * f (x + L y)) volume
  have D x := hasFDerivAt_integral_of_dominated_of_fderiv_le (𝕜 := ℝ) (F := fun x y => g y * f (x + L y)) (F' := fun x y => g y • fderiv ℝ f (x + L y)) (x₀ := x)
    univ_mem (.of_forall fun x => (i x).1) (i x) (m x) (ae_of_all _ fun y x _ => l x y) (g.B.i.norm.mul_const C)
    (ae_of_all _ fun y x _ => ((hasFDerivAt_comp_add_right (L y)).2 (s.differentiable (by simp) _).hasFDerivAt).const_mul (g y))
  --> D : ∀ (x : Conf), HasFDerivAt (fun x => ∫ (a : Space), g.f a * f (x + L a) ∂volume) (∫ (a : Space), g.f a • fderiv ℝ f (x + L a) ∂volume) x
  refine ⟨fun x => (D x).differentiableAt, fun x v => ?_⟩
  --> x v : Conf
  rw [(D x).fderiv, ContinuousLinearMap.integral_apply ((g.B.i.norm.mul_const C).mono' (m x) (ae_of_all _ (l x)))]; /-> ⊢ ∫ (x_1 : Space), (g.f x_1 • fderiv ℝ f (x + L x_1)) v = ∫ (y : Space), g.f y * (fderiv ℝ f (x + L y)) v -/ rfl
lemma param_sm (g : Bd Space) (L : Space → Conf) (cL : Continuous L) {f : Conf → ℝ} (s : Sm f) (c : HasCompactSupport f) :
    Sm fun x => ∫ y, g y * f (x + L y) := by
  refine contDiff_infty.2 fun n => ?_
  --> n : ℕ  ⊢ ContDiff ℝ ↑n fun x => ∫ (y : Space), g.f y * f (x + L y)
  induction n generalizing f with
  --> ⊢ ContDiff ℝ ↑0 fun x => ∫ (y : Space), g.f y * f (x + L y)
  | zero => exact contDiff_zero.2 (param g L cL s c).1.continuous
  | succ n ih =>
    --> ih : ∀ {f : Conf → ℝ}, Sm f → HasCompactSupport f → ContDiff ℝ ↑n fun x => ∫ (y : Space), g.f y * f (x + L y)
    --> ⊢ ContDiff ℝ ↑(n + 1) fun x => ∫ (y : Space), g.f y * f (x + L y)
    refine (contDiff_succ_iff_fderiv_apply (n := n)).2 ⟨(param g L cL s c).1, by simp, fun v => ?_⟩
    --> v : Conf  ⊢ ContDiff ℝ ↑n fun x => (fderiv ℝ (fun x => ∫ (y : Space), g.f y * f (x + L y)) x) v
    simp only [(param g L cL s c).2]
    --> ⊢ ContDiff ℝ ↑n fun x => ∫ (y : Space), g.f y * (fderiv ℝ f (x + L y)) v
    exact ih (f := fun x => fderiv ℝ f x v) ((s.fderiv_right (by simp)).clm_apply contDiff_const) (c.fderiv_apply ℝ v)
lemma Eo_nice (i) (f : H1) (sf : Sm (vl f).f) (g : Bd Space) (u : Nf) (c : HasCompactSupport (nv u).f) :
    ∃ v : Nf, nv v = Eo i (vl f) g (nv u) ∧ ∀ j d, nd j d v = if j = i then Eo i (dr d f) g (nv u) else Eo i (vl f) g (nd j d u) := by
  have e (x : Conf) y : update x i 0 + update (0 : Conf) i y = update x i y := by rw [← Function.update_add]; /-> ⊢ update (x + 0) i (0 + y) = update x i y -/ simp
  have cL : Continuous (update (0 : Conf) i) := by fun_prop
  have s : Sm (Eo i (vl f) g (nv u)).f := by
    have : ContDiff ℝ (⊤ : ℕ∞) fun x : Conf => update x i 0 := contDiff_pi.2 fun k => by
      --> k : Fin 5  ⊢ ContDiff ℝ ↑⊤ fun x => update x i 0 k
      simp only [Function.update_apply]; /-> ⊢ ContDiff ℝ ↑⊤ fun x => if k = i then 0 else x k -/ split_ifs <;> fun_prop
    have := (param_sm g _ cL u.sm c).comp this
    --> this : ContDiff ℝ (↑⊤) ((fun x => ∫ (y : Space), g.f y * (nv u).f (x + update 0 i y)) ∘ fun x => update x i 0)
    simp only [Function.comp_def, e] at this
    --> this : ContDiff ℝ ↑⊤ fun x => ∫ (y : Space), g.f y * (nv u).f (update x i y)
    exact (sf.comp (contDiff_apply ℝ Space i)).mul this
  have D j d : pd j d (Eo i (vl f) g (nv u)) = (if j = i then Eo i (dr d f) g (nv u) else Eo i (vl f) g (nd j d u)).f := by
    refine s.pd_eq fun x => ?_
    --> x : Conf  ⊢ HasDerivAt (fun t => ((((Eo i) (vl f)) g) (nv u)).f (x + t • dv j d)) (… x) 0
    split_ifs with h
    --> h : j = i
    --> ⊢ HasDerivAt (fun t => ((((Eo i) (vl f)) g) (nv u)).f (x + t • dv j d)) (((((Eo i) ((dr d) f)) g) (nv u)).f x) 0
    · subst h
      --> e : ∀ (x : Conf) (y : Space), update x j 0 + update 0 j y = update x j y
      --> cL : Continuous (update 0 j);  s : Sm ((((Eo j) (vl f)) g) (nv u)).f
      --> ⊢ HasDerivAt (fun t => ((((Eo j) (vl f)) g) (nv u)).f (x + t • dv j d)) (((((Eo j) ((dr d) f)) g) (nv u)).f x) 0
      have (t : ℝ) y : update (x + t • dv j d) j y = update x j y := by funext k; /-> k : Fin 5  ⊢ update (x + t • dv j d) j y k = update x j y k -/ by_cases h : k = j <;> simp [dv, h]
      simp only [Eo_f, this]
      --> ⊢ HasDerivAt (fun t => (vl f).f ((x + t • dv j d) j) * ∫ (y : Space), g.f y * (nv u).f (update x j y)) (((dr d) f).f (x j) * ∫ (y : Space), g.f y * (nv u).f (update x j y)) 0
      simpa [dv] using (f.ld d (x j)).mul_const (∫ y, g y * nv u (update x j y))
    --> h : ¬j = i  ⊢ HasDerivAt … (((((Eo i) (vl f)) g) ((nd j d) u)).f x) 0
    · have (t : ℝ) y : update (x + t • dv j d) i y = update x i 0 + t • dv j d + update (0 : Conf) i y := by
        funext k; /-> k : Fin 5  ⊢ update (x + t • dv j d) i y k = (update x i 0 + t • dv j d + update 0 i y) k -/ by_cases h2 : k = i <;> simp [dv, h2, Ne.symm h]
      have P := param g _ cL u.sm c
      --> P : (Differentiable ℝ fun x => ∫ (y : Space), g.f y * (nv u).f (x + update 0 i y)) ∧ ∀ (x v : Conf), (fderiv ℝ (fun x => ∫ (y : Space), g.f y * (nv u).f (x + update 0 i y)) x) v = ∫ (y : Space), g.f y * (fderiv ℝ (nv u).f (x + update 0 i y)) v
      have k := HasDerivAt.const_mul (vl f (x i)) ((P.1 (update x i 0)).hasFDerivAt.hasLineDerivAt (dv j d))
      --> k : HasDerivAt (fun y => (vl f).f (x i) * (fun x => ∫ (y : Space), g.f y * (nv u).f (x + update 0 i y)) (update x i 0 + y • dv j d)) ((vl f).f (x i) * (fderiv ℝ (fun x => ∫ (y : Space), g.f y * (nv u).f (x + update 0 i y)) (update x i 0)) (dv j d)) 0
      simp only [P.2, e] at k
      --> k : HasDerivAt (fun y => (vl f).f (x i) * ∫ (y_1 : Space), g.f y_1 * (nv u).f (update x i 0 + y • dv j d + update 0 i y_1)) ((vl f).f (x i) * ∫ (y : Space), g.f y * (fderiv ℝ (nv u).f (update x i y)) (dv j d)) 0
      simp only [Eo_f, this, show ∀ t : ℝ, (x + t • dv j d) i = x i by simp [dv, Ne.symm h]]
      --> ⊢ HasDerivAt (fun t => (vl f).f (x i) * ∫ (y : Space), g.f y * (nv u).f (update x i 0 + t • dv j d + update 0 i y)) ((vl f).f (x i) * ∫ (y : Space), g.f y * ((nd j d) u).f (update x i y)) 0
      exact k
  obtain ⟨v, hv⟩ := mkNf s (Bd.B _) fun j d => by rw [D]; /-> j : Fin 5;  d : Fin 3  ⊢ IsB (if j = i then (((Eo i) ((dr d) f)) g) (nv u) else (((Eo i) (vl f)) g) ((nd j d) u)).f -/ exact Bd.B _
  --> v : Nf;  hv : (nv v).f = ((((Eo i) (vl f)) g) (nv u)).f
  exact ⟨v, Bd.ext hv, fun j d => Bd.ext (by rw [nd_f, hv, D])⟩
lemma Eo_bd (i f g u) : ip (Eo i f g u) (Eo i f g u) ≤ ip f f * (ip g g + 1) * ip u u := by
  have := ip_nonneg ((ip g g + 1) • u - Eo i g g u)
  --> this : 0 ≤ (ip (((ip g) g + 1) • u - (((Eo i) g) g) u)) (((ip g) g + 1) • u - (((Eo i) g) g) u)
  simp only [map_sub, map_smul, LinearMap.sub_apply, LinearMap.smul_apply, Eo_adj, Eo_Eo, smul_eq_mul] at this ⊢
  --> this : 0 ≤ ((ip g) g + 1) * (((ip g) g + 1) * (ip u) u - (ip u) ((((Eo i) g) g) u)) - (((ip g) g + 1) * (ip u) ((((Eo i) g) g) u) - (ip g) g * (ip u) ((((Eo i) g) g) u))
  --> ⊢ (ip f) f * (ip u) ((((Eo i) g) g) u) ≤ (ip f) f * ((ip g) g + 1) * (ip u) u
  rw [mul_assoc]; refine mul_le_mul_of_nonneg_left ?_ (ip_nonneg _)
  --> ⊢ (ip u) ((((Eo i) g) g) u) ≤ ((ip g) g + 1) * (ip u) u
  have a := ip_nonneg g; have b := ip_nonneg u
  --> a : 0 ≤ (ip g) g;  b : 0 ≤ (ip u) u
  by_contra h; push Not at h
  --> h : ((ip g) g + 1) * (ip u) u < (ip u) ((((Eo i) g) g) u)  ⊢ False
  nlinarith [mul_nonneg a b, mul_le_mul_of_nonneg_left h.le a]
end
section
abbrev B2 := Bd (Space × Space)
def sw : B2 →ₗ[ℝ] B2 := pull (g := Prod.swap) Measure.measurePreserving_swap
@[simp] lemma sw_f (u z) : sw u z = u z.swap := rfl
@[simp] lemma sw_sw (u) : sw (sw u) = u := rfl
@[simp] lemma sw_tens (f g) : sw (tens f g) = tens g f := by ext; simp [mul_comm]
lemma sw_adj (u v) : ip u (sw v) = ip (sw u) v := int_sw _
def con (g : Bd Space) (u : B2) : Bd Space := ⟨fun y => ∫ x, g x * u (x, y), isM_con g (sw u).M, (hi ((g.M.comp measurable_fst).int u.B.i)).snd.i⟩
lemma con_f (g u y) : con g u y = ∫ x, g x * u (x, y) := rfl
lemma ip_tens (f g u) : ip (tens f g) u = ip g (con f u) := (hip _ _).snd.uq (hip _ _) fun y => by
  --> ⊢ ∫ (x : Space), ((tens f) g).f (x, y) * u.f (x, y) = g.f y * (con f u).f y
  rw [con_f, ← integral_const_mul]; congr 1; ext; simp; /-> ⊢ f.f x✝ * g.f y * u.f (x✝, y) = g.f y * (f.f x✝ * u.f (x✝, y)) -/ ring
lemma ip_tt (f g a b) : ip (tens f g) (tens a b) = ip f a * ip g b := (hip _ _).uq ((hip _ _).prod (hip _ _)) fun z => by simp; /-> ⊢ f.f z.1 * g.f z.2 * (a.f z.1 * b.f z.2) = f.f z.1 * a.f z.1 * (g.f z.2 * b.f z.2) -/ ring
def h0 : H1 →ₗ[ℝ] H1 →ₗ[ℝ] ℝ := Tk - ∑ A ∈ range 3, (nuc A).k • Uc (nuc A).c
lemma h0_def (u v) : h0 u v = Tk u v - ∑ A ∈ range 3, (nuc A).k * Uc (nuc A).c u v := by simp [h0]
def Vr (z : Space × Space) := ‖z.1 - z.2‖⁻¹
lemma Vr_sw (z : Space × Space) : Vr z.swap = Vr z := by simp [Vr, norm_sub_rev]
lemma fro_anti {n A B} (a : ∀ i j, A i j = - A j i) (b : ∀ i j, B i j = B j i) : fro n A B = 0 := by
  have : fro n A B = - fro n A B := by
    simp only [fro, ← sum_neg_distrib]; rw [sum_comm]; /-> ⊢ ∑ y ∈ range n, ∑ x ∈ range n, A x y * B x y = ∑ x ∈ range n, ∑ x_1 ∈ range n, -(A x x_1 * B x x_1) -/ exact sc fun i _ => sc fun j _ => by rw [a, b]; /-> i : ℕ;  x✝¹ : i < n;  j : ℕ;  x✝ : j < n  ⊢ -A i j * B i j = -(A i j * B i j) -/ ring
  linarith
lemma hqf {X} [MeasureSpace X] {n} (A) {G : ℕ → ℕ → ℝ} {a b : ℕ → Bd X} (h : ∀ i < n, ∀ j < n, G i j = ip (a i) (b j)) :
    HI (fun y => dot n (a · y) (mv n A (b · y))) (fro n A G) :=
  (HI.sum _ fun i hi => HI.sum _ fun j hj => ((hip (a i) (b j)).cv (fun _ => rfl) (h i (mem_range.1 hi) j (mem_range.1 hj))).mul (A i j)).cg
    fun y => by rw [qf_eq]; /-> ⊢ ∑ i ∈ range n, ∑ j ∈ range n, (a i).f y * A i j * (b j).f y = ∑ i ∈ range n, ∑ i_1 ∈ range n, A i i_1 * ((a i).f y * (b i_1).f y) -/ sums
lemma lc_f {X} [MeasureSpace X] (n) (f : ℕ → Bd X) (x y) : lc n f x y = ∑ i ∈ range n, x i * f i y := by simp [lc_def]
structure Par where
  M : ℕ
  φ : ℕ → H1
  (O N h Cp : ℕ → ℕ → ℝ)
  J : ℕ → ℕ → ℕ → ℝ
  (lam eps q : ℝ)
  w : Space → ℝ
  ph : ℕ → Bd Space
  L : ℕ → B2
  Z : ℕ → ℕ → ℕ → ℝ
  NT : ℕ → ℝ
def mm (m : ℕ → ℕ → ℝ) (a b c d : ℕ) := m a b * m c d
namespace Par
variable (P : Par)
def f (a : ℕ) := vl (P.φ a)
def opH (A : ℕ → ℕ → ℝ) (v : H1) : H1 := lc P.M P.φ (mv P.M A fun a => ip (P.f a) (vl v))
def Kf (v : H1) := h0 v v + 2 * h0 v (P.opH P.O v) + P.lam * ip (vl v) (cs (vl v)) + ip (vl v) (mulOp (P.ph 0).M (vl v)) +
  ∑ k ∈ range 3, ip (vl v) (mulOp (P.ph (k + 1)).M (vl (P.opH (P.J k) v)))
def O1 (u : B2) : B2 := ∑ a ∈ range P.M, ∑ b ∈ range P.M, P.O a b • tens (P.f a) (con (P.f b) u)
def m (u : B2) (a b : ℕ) := ip (tens (P.f a) (P.f b)) u
def g1 (u : B2) (a c : ℕ) := ip (con (P.f a) u) (con (P.f c) u)
def pq (u : B2) (a c : ℕ) := P.g1 u a c - ∑ b ∈ range P.M, mm (P.m u) a b c b
def zz (k : ℕ) (u : B2) := fro P.M (P.Z k) (P.m u)
def tl (u : B2) := ∑ k ∈ range 2, (P.zz k u * ip (P.L k) u + P.NT k * P.zz k u ^ 2)
def VI (u : B2) (V : ℝ) := HI (fun z => (Vr z - P.w (z.1 - z.2)) * (u z * u z) + 2 * (Vr z * (u z * (P.O1 u z + P.O1 (sw u) z.swap)))) V
def PairB (s : ℝ) (W : ℕ → ℕ → ℕ → ℕ → ℝ) := ∀ u V, P.VI u V →
  s * P.tl u + s * P.tl (sw u) - P.q * ip u u + fro4 P.M W (mm (P.m u)) - fro P.M P.Cp (P.pq u) - fro P.M P.Cp (P.pq (sw u)) ≤ V
structure Ok : Prop where
  on : ∀ a < P.M, ∀ b < P.M, ip (P.f a) (P.f b) = if a = b then 1 else 0
  sm : ∀ a, Sm (P.f a).f
  aO : ∀ a b, P.O a b = - P.O b a
  aJ : ∀ k a b, P.J k a b = - P.J k b a
  wM : IsM P.w
  ons : ∀ (x : Conf) (c : ℕ → ℝ), 0 ≤ c 0 * c 0 * ∑ i, ∑ j, P.w (x i - x j) - 2 * c 0 * ∑ k ∈ range 4, c k * ∑ i, P.ph k (x i) + dot 4 c (mv 4 P.N c)
def f1 (u : B2) : B2 := ∑ a ∈ range P.M, ∑ b ∈ range P.M, P.O a b • tens (P.f a) (lc P.M P.f (P.m u b))
def rr (u : B2) (b : ℕ) := con (P.f b) u - lc P.M P.f (P.m u b)
def gq (u : B2) := P.O1 u - P.f1 u
lemma gq_eq (u) : P.gq u = ∑ a ∈ range P.M, ∑ b ∈ range P.M, P.O a b • tens (P.f a) (P.rr u b) := by simp [gq, O1, f1, rr, smul_sub]
lemma m_sw (u a b) : P.m (sw u) a b = P.m u b a := by rw [m, sw_adj, sw_tens, m]
variable {P} (ok : P.Ok)
include ok
lemma f_rr (u b) {a} (h : a < P.M) : ip (P.f a) (P.rr u b) = 0 := by
  simp only [rr, lc_def, map_sub, map_sum, map_smul]
  --> ⊢ (ip (P.f a)) (con (P.f b) u) - ∑ x ∈ range P.M, P.m u b x • (ip (P.f a)) (P.f x) = 0
  rw [sc fun c hc => by rw [ok.on a h c hc]]; /-> ⊢ ((ip (P.f a)) (con (P.f b) u) - ∑ i ∈ range P.M, P.m u b i • if a = i then 1 else 0) = 0 -/ simp [h, m, ip_tens]
lemma c_rr (u a b) : ip (con (P.f a) u) (P.rr u b) = P.pq u a b := by
  simp only [rr, lc_def, map_sub, map_sum, map_smul, pq, g1, mm]; congr 1
  --> ⊢ ∑ x ∈ range P.M, P.m u b x • (ip (con (P.f a) u)) (P.f x) = ∑ b_1 ∈ range P.M, P.m u a b_1 * P.m u b b_1
  exact sc fun c _ => by rw [ip_comm, ← ip_tens, smul_eq_mul, mul_comm]; /-> c : ℕ;  x✝ : c < P.M  ⊢ (ip ((tens (P.f a)) (P.f c))) u * P.m u b c = P.m u a c * P.m u b c -/ rfl
lemma u_gq (u) : ip u (P.gq u) = 0 := by
  refine Eq.trans ?_ (fro_anti (n := P.M) (B := P.pq u) ok.aO fun i j => by simp [pq, g1, mm, mul_comm, ip_comm])
  --> ⊢ (ip u) (P.gq u) = fro P.M P.O (P.pq u)
  simp only [gq_eq, map_sum, map_smul]
  --> ⊢ ∑ x ∈ range P.M, ∑ x_1 ∈ range P.M, P.O x x_1 • (ip u) ((tens (P.f x)) (P.rr u x_1)) = fro P.M P.O (P.pq u)
  exact sc fun a _ => sc fun b _ => by rw [ip_comm, ip_tens, ip_comm, c_rr ok]; /-> a : ℕ;  x✝¹ : a < P.M;  b : ℕ;  x✝ : b < P.M  ⊢ P.O a b • P.pq u a b = P.O a b * P.pq u a b -/ rfl
lemma t_gq (u f) {c} (h : c < P.M) : ip (tens f (P.f c)) (P.gq u) = 0 := by simp [gq_eq, ip_tt, f_rr ok _ _ h]
lemma gq_bound {τ k a : ℝ} (t0 : 0 ≤ τ) (k0 : 0 ≤ k) (a0 : 0 < a)
    (h : ∀ r v, v = lc P.M P.φ (mv P.M P.O r) → τ * (a * (2 * Tk v v) + 1 / (4 * a) * ip (vl v) (vl v)) + k * ip (vl v) (vl v) = dot P.M r (mv P.M P.Cp r)) (u) :
    ∃ v, HI (fun z => (τ * Vr z + k) * P.gq u z ^ 2) v ∧ v ≤ fro P.M P.Cp (P.pq u) := by
  have Q := hqf (n := P.M) P.Cp (G := P.pq u) (a := P.rr u) (b := P.rr u) fun i _ j _ => by
    --> i : ℕ;  x✝¹ : i < P.M;  j : ℕ;  x✝ : j < P.M  ⊢ P.pq u i j = (ip (P.rr u i)) (P.rr u j)
    rw [← c_rr ok, rr.eq_1 P u i]; simp only [lc_def, map_sub, map_sum, map_smul, LinearMap.sub_apply, LinearMap.sum_apply, LinearMap.smul_apply]
    --> ⊢ (ip (con (P.f i) u)) (P.rr u j) = (ip (con (P.f i) u)) (P.rr u j) - ∑ x ∈ range P.M, P.m u i x • (ip (P.f x)) (P.rr u j)
    rw [sc fun c hc => by rw [f_rr ok _ _ hc]]; /-> ⊢ (ip (con (P.f i) u)) (P.rr u j) = (ip (con (P.f i) u)) (P.rr u j) - ∑ i_1 ∈ range P.M, P.m u i i_1 • 0 -/ simp
  --> Q : HI (fun y => dot P.M (fun x => (P.rr u x).f y) (mv P.M P.Cp fun x => (P.rr u x).f y)) (fro P.M P.Cp (P.pq u))
  have S y : ∃ v, HI (fun x => (τ * Vr (x, y) + k) * P.gq u (x, y) ^ 2) v ∧ v ≤ dot P.M (P.rr u · y) (mv P.M P.Cp (P.rr u · y)) := by
    obtain ⟨v, hv⟩ : ∃ v, v = lc P.M P.φ (mv P.M P.O (P.rr u · y)) := ⟨_, rfl⟩
    have e x : P.gq u (x, y) = vl v x := by
      simp only [hv, lc_map, lc_f, gq_eq, Bd.sum_f, Bd.smul_f, tens_f, mv, sum_mul, f]; /-> ⊢ ∑ i ∈ range P.M, ∑ i_1 ∈ range P.M, P.O i i_1 * ((vl (P.φ i)).f x * (P.rr u i_1).f y) = ∑ x_1 ∈ range P.M, ∑ i ∈ range P.M, P.O x_1 i * (P.rr u i).f y * (vl (P.φ x_1)).f x -/ sums
    refine ⟨_, (((hi (v.hyd y a0).1).mul τ).add ((hip (vl v) (vl v)).mul k)).cg fun x => by rw [e, Vr]; ring, ?_⟩
    --> ⊢ (τ * ∫ (x : Space), ‖x - y‖⁻¹ * (vl v).f x ^ 2) + k * (ip (vl v)) (vl v) ≤ …
    rw [← h _ _ hv]; gcongr; /-> ⊢ ∫ (x : Space), ‖x - y‖⁻¹ * (vl v).f x ^ 2 ≤ a * (2 * (Tk v) v) + 1 / (4 * a) * (ip (vl v)) (vl v) -/ exact (v.hyd y a0).2
  choose v hv l using S
  --> v : Space → ℝ;  hv : ∀ (y : Space), HI (fun x => (τ * Vr (x, y) + k) * (P.gq u).f (x, y) ^ 2) (v y)
  --> l : ∀ (y : Space), v y ≤ dot P.M (fun x => (P.rr u x).f y) (mv P.M P.Cp fun x => (P.rr u x).f y)
  have n z : 0 ≤ (τ * Vr z + k) * P.gq u z ^ 2 := by unfold Vr; /-> ⊢ 0 ≤ (τ * ‖z.1 - z.2‖⁻¹ + k) * (P.gq u).f z ^ 2 -/ positivity
  have m : Measurable fun z => (τ * Vr z + k) * P.gq u z ^ 2 := Measurable.mul (by unfold Vr; fun_prop) ((P.gq u).M.m.pow_const 2)
  have i := hi ((integrable_prod_iff' m.aestronglyMeasurable).2 ⟨ae_of_all _ fun y => (hv y).i,
    Q.i.mono' m.norm.stronglyMeasurable.integral_prod_left'.aestronglyMeasurable (ae_of_all _ fun y => by
      --> y : Space
      --> ⊢ ‖∫ (x : Space), ‖(τ * Vr (x, y) + k) * (P.gq u).f (x, y) ^ 2‖ ∂volume‖ ≤ dot P.M (fun x => (P.rr u x).f y) (mv P.M P.Cp fun x => (P.rr u x).f y)
      simp only [Real.norm_of_nonneg (n _), (hv y).e, Real.norm_of_nonneg ((hv y).pos fun _ => n _), l])⟩)
  --> i : HI (fun z => (τ * Vr z + k) * (P.gq u).f z ^ 2) (∫ (x : Space × Space), (τ * Vr x + k) * (P.gq u).f x ^ 2)
  exact ⟨_, i, i.snd.le Q fun y => (hv y).e.trans_le (l y)⟩
lemma core {τ k t c : ℝ} {Q : Space × Space → ℝ → ℝ → ℝ}
    (hg : ∀ u, ∃ v, HI (fun z => (2 * τ * Vr z + 2 * k) * P.gq u z ^ 2) v ∧ v ≤ fro P.M P.Cp (P.pq u)) (t0 : 0 ≤ τ) (k0 : 0 ≤ k)
    (pw : ∀ z : Space × Space, z.1 ≠ z.2 → ∀ u f g F G : ℝ, 2 * F * (u + g) - 2 * G * g - Q z F f - t * Q z G f - (τ * Vr z + k) * g ^ 2 ≤
      (Vr z - P.w (z.1 - z.2) + P.q) * u ^ 2 + 2 * Vr z * u * f + 2 * (Vr z - c) * u * g)
    {u f g F G : B2} {V a b} (hV : P.VI u V) (ef : f = P.f1 u + sw (P.f1 (sw u))) (eg : g = P.gq u + sw (P.gq (sw u)))
    (ha : HI (fun z => Q z (F z) (f z)) a) (hb : HI (fun z => Q z (G z) (f z)) b) :
    2 * ip F (u + g) - 2 * ip G g - a - t * b - fro P.M P.Cp (P.pq u) - fro P.M P.Cp (P.pq (sw u)) ≤ V + P.q * ip u u := by
  obtain ⟨v1, i1, l1⟩ := hg u; obtain ⟨v2, i2, l2⟩ := hg (sw u)
  --> v1 : ℝ;  i1 : HI (fun z => (2 * τ * Vr z + 2 * k) * (P.gq u).f z ^ 2) v1
  --> l1 : v1 ≤ fro P.M P.Cp (P.pq u);  v2 : ℝ
  --> i2 : HI (fun z => (2 * τ * Vr z + 2 * k) * (P.gq (sw u)).f z ^ 2) v2
  --> l2 : v2 ≤ fro P.M P.Cp (P.pq (sw u))
  have z : ip u g = 0 := by rw [eg, map_add, sw_adj, u_gq ok, u_gq ok, add_zero]
  have ae : ∀ᵐ z : Space × Space, z.1 ≠ z.2 := (Measure.ae_prod_iff_ae_ae (isOpen_ne_fun continuous_fst continuous_snd).measurableSet).2
    (ae_of_all _ fun x => (Measure.ae_ne volume x).mono fun _ h => h.symm)
  have := (((((((hip F (u + g)).mul 2).sub ((hip G g).mul 2)).sub ha).sub (hb.mul t)).sub i1).sub (i2.comp (g := Prod.swap) Measure.measurePreserving_swap)).le_ae
    ((HI.add hV ((hip u u).mul P.q)).sub ((hip u g).mul (2 * c))) (ae.mono fun z n => by
      --> z : Space × Space;  n : z.1 ≠ z.2
      --> ⊢ 2 * (F.f z * (u + g).f z) - 2 * (G.f z * g.f z) - Q z (F.f z) (f.f z) - t * Q z (G.f z) (f.f z) - (2 * τ * Vr z + 2 * k) * (P.gq u).f z ^ 2 - (2 * τ * Vr z.swap + 2 * k) * (P.gq (sw u)).f z.swap ^ 2 ≤ (Vr z - P.w (z.1 - z.2)) * (u.f z * u.f z) + 2 * (Vr z * (u.f z * ((P.O1 u).f z + (P.O1 (sw u)).f z.swap))) + P.q * (u.f z * u.f z) - 2 * c * (u.f z * g.f z)
      have p := pw z n (u z) (f z) (g z) (F z) (G z)
      --> p : 2 * F.f z * (u.f z + g.f z) - 2 * G.f z * g.f z - Q z (F.f z) (f.f z) - t * Q z (G.f z) (f.f z) - (τ * Vr z + k) * g.f z ^ 2 ≤ (Vr z - P.w (z.1 - z.2) + P.q) * u.f z ^ 2 + 2 * Vr z * u.f z * f.f z + 2 * (Vr z - c) * u.f z * g.f z
      have q : 0 ≤ (τ * Vr z + k) * (P.gq u z - P.gq (sw u) z.swap) ^ 2 := by unfold Vr; /-> ⊢ 0 ≤ (τ * ‖z.1 - z.2‖⁻¹ + k) * ((P.gq u).f z - (P.gq (sw u)).f z.swap) ^ 2 -/ positivity
      generalize Q z (F z) (f z) = A at p ⊢; generalize Q z (G z) (f z) = B at p ⊢
      --> A B : ℝ;  p : … - A - t * B - (τ * Vr z + k) * g.f z ^ 2 ≤ …  ⊢ … - A - t * B - … - … ≤ …
      simp only [ef, eg, gq, Bd.add_f, Bd.sub_f, sw_f, Vr_sw] at p q ⊢; /-> q : 0 ≤ (τ * Vr z + k) * ((P.O1 u).f z - (P.f1 u).f z - ((P.O1 (sw u)).f z.swap - (P.f1 (sw u)).f z.swap)) ^ 2  ⊢ (long) -/ linarith)
  --> this : 2 * (ip F) (u + g) - 2 * (ip G) g - a - t * b - v1 - v2 ≤ V + P.q * (ip u) u - 2 * c * (ip u) g
  rw [z] at this; /-> this : 2 * (ip F) (u + g) - 2 * (ip G) g - a - t * b - v1 - v2 ≤ V + P.q * (ip u) u - 2 * c * 0 -/ linarith
end Par
end
section
open Function (update)
def Sl (i : Fin 5) (x : Conf) (u : Nf) (v : H1) := ∀ y, nv u (update x i y) = vl v y
lemma upd_line (i x y d) (t : ℝ) : update x i y + t • dv i d = update x i (y + t • ee d) := by
  funext k; /-> k : Fin 5  ⊢ (update x i y + t • dv i d) k = update x i (y + t • ee d) k -/ by_cases h : k = i <;> simp [dv, h]
lemma Sl.d {i x u v} (h : Sl i x u v) (d y) : nd i d u (update x i y) = dr d v y := by
  have := u.sm.ld i d (update x i y)
  --> this : HasDerivAt (fun t => (nv u).f (update x i y + t • dv i d)) (pd i d (nv u).f (update x i y)) 0
  simp only [upd_line, h _] at this; /-> this : HasDerivAt (fun t => (vl v).f (y + t • ee d)) (pd i d (nv u).f (update x i y)) 0 -/ exact this.unique (v.ld d y)
lemma cc_comp {X Y} [TopologicalSpace X] [TopologicalSpace Y] [T2Space Y] {f : Y → ℝ} (c : HasCompactSupport f) {g : X → Y} (r : Y → X)
    (cg : Continuous g) (cr : Continuous r) (h : ∀ x, r (g x) = x) : HasCompactSupport fun x => f (g x) :=
  c.comp_isClosedEmbedding (Function.LeftInverse.isClosedEmbedding h cr cg)
lemma ex_Sl {u : Nf} (c : HasCompactSupport (nv u).f) (i x) : ∃ v, Sl i x u v := by
  have cu : Continuous (update x i) := by fun_prop
  have b {f : Conf → ℝ} (s : Sm f) (c : HasCompactSupport f) : IsB fun y => f (update x i y) :=
    isB_cc (s.continuous.comp cu) (cc_comp c (· i) cu (by fun_prop) (by simp))
  exact ⟨⟨(⟨_, b u.sm c⟩, fun d => ⟨_, b (u.sm.pd i d) (c.fderiv_apply ℝ _)⟩), u.sm.continuous.comp cu, fun d =>
    ⟨(u.sm.pd i d).continuous.comp cu, fun y => by simpa only [upd_line] using u.sm.ld i d (update x i y)⟩⟩, fun _ => rfl⟩
def hd (i : Fin 5) (u v : Nf) (x : Conf) := 1 / 2 * ∑ d, nd i d u x * nd i d v x - ∑ A ∈ range 3, (nuc A).k * (‖x i - (nuc A).c‖⁻¹ * (nv u x * nv v x))
def hh (i u v) := ∫ x, hd i u v x
lemma hhd (i u v) : HI (hd i u v) (hh i u v) :=
  hi (((HI.sum _ fun d _ => hip (nd i d u) (nd i d v)).mul _).sub (HI.sum _ fun A _ => (hi ((small_n i (nuc A).c).int u v)).mul _)).i
lemma Sl.hd {i x u v a b} (h : Sl i x u a) (k : Sl i x v b) : HI (fun y => hd i u v (update x i y)) (h0 a b) :=
  (((HI.sum univ fun d _ => hip (dr d a) (dr d b)).mul (1 / 2)).sub (HI.sum (range 3) fun A _ => (hUc (nuc A).c a b).mul (nuc A).k)).cv
    (fun y => by simp only [BH.hd, h.d, k.d, h y, k y, Function.update_self]) (by rw [h0_def, Tk_def]; /-> ⊢ (Tk a) b - ∑ A ∈ range 3, (nuc A).k * ((Uc (nuc A).c) a) b = 1 / 2 * (2 * (Tk a) b) - ∑ i ∈ range 3, (nuc i).k * ((Uc (nuc i).c) a) b -/ ring)
def vv (i j : Fin 5) (u v : Nf) := ∫ x : Conf, ‖x i - x j‖⁻¹ * (nv u x * nv v x)
lemma hvv {i j} (n : i ≠ j) (u v) : HI (fun x : Conf => ‖x i - x j‖⁻¹ * (nv u x * nv v x)) (vv i j u v) := hi ((small_e n).int u v)
lemma Hf_split (u v) : Hf u v = ∑ i, (hh i u v + ∑ j ∈ Iio i, vv j i u v) + nuclearRepulsion nuclei * ip (nv u) (nv v) :=
  (hHf u v).uq ((HI.sum _ fun i _ => (hhd i u v).add (HI.sum _ fun j h => hvv (mem_Iio.1 h).ne u v)).add ((hip _ _).mul _)) fun x => by
    --> ⊢ 1 / 2 * ∑ i, ∑ d, pd i d (nv u).f x * pd i d (nv v).f x + Sys.potential x * ((nv u).f x * (nv v).f x) = ∑ i, (hd i u v x + ∑ i_1 < i, ‖x i_1 - x i‖⁻¹ * ((nv u).f x * (nv v).f x)) + nuclearRepulsion nuclei * ((nv u).f x * (nv v).f x)
    rw [pot_eq]; dsimp only
    --> ⊢ … + (∑ i, (∑ j < i, ‖x j - x i‖⁻¹ + ∑ A ∈ range 3, -(nuc A).k * ‖x i - (nuc A).c‖⁻¹) + nuclearRepulsion nuclei) * ((nv u).f x * (nv v).f x) = …
    rw [add_mul, ← add_assoc, mul_sum, sum_mul, ← sum_add_distrib]; congr 1
    --> ⊢ ∑ x_1, (1 / 2 * ∑ d, pd x_1 d (nv u).f x * pd x_1 d (nv v).f x + (∑ j < x_1, ‖x j - x x_1‖⁻¹ + ∑ A ∈ range 3, -(nuc A).k * ‖x x_1 - (nuc A).c‖⁻¹) * ((nv u).f x * (nv v).f x)) = …
    refine sum_congr rfl fun i _ => ?_
    --> i : Fin 5;  x✝ : i ∈ univ
    --> ⊢ 1 / 2 * ∑ d, pd i d (nv u).f x * pd i d (nv v).f x + (∑ j < i, ‖x j - x i‖⁻¹ + ∑ A ∈ range 3, -(nuc A).k * ‖x i - (nuc A).c‖⁻¹) * ((nv u).f x * (nv v).f x) = hd i u v x + …
    simp only [hd, nd_f, ← sum_mul, sum_range_succ, sum_range_zero]; ring
lemma pairs5 (f : Fin 5 → Fin 5 → ℝ) : ∑ i, ∑ j ∈ Iio i, f j i = f 0 1 + f 0 2 + f 1 2 + f 0 3 + f 1 3 + f 2 3 + f 0 4 + f 1 4 + f 2 4 + f 3 4 := by
  simp only [← filter_gt_eq_Iio, sum_filter, Fin.sum_univ_five]; simp; /-> ⊢ f 0 1 + (f 0 2 + f 1 2) + (f 0 3 + f 1 3 + f 2 3) + (f 0 4 + f 1 4 + f 2 4 + f 3 4) = … -/ ring
def sp (i : Fin 5) : ℕ := if i.val < 3 then 0 else 1
lemma anti_of {u : Bd Conf} (p : Pauli 3 u.f) {i j} (n : i ≠ j) (s : sp i = sp j) : Anti i j u := p i j n (by revert i j; /-> ⊢ ∀ {i j : Fin 5}, i ≠ j → sp i = sp j → (↑i < 3 ↔ ↑j < 3) -/ decide)
def trc (n : ℕ) (A : ℕ → ℕ → ℝ) := ∑ a ∈ range n, A a a
section
variable {n : ℕ} (A B C : ℕ → ℕ → ℝ) (c : ℝ)
lemma fro_add : fro n (fun a b => A a b + B a b) C = fro n A C + fro n B C := by simp [fro, add_mul, sum_add_distrib]
lemma fro_sub : fro n (fun a b => A a b - B a b) C = fro n A C - fro n B C := by simp [fro, sub_mul]
lemma fro_smul : fro n (fun a b => c * A a b) C = c * fro n A C := by simp [fro, mul_sum, mul_assoc]
lemma fro_id : fro n (fun a b => if a = b then c else 0) C = c * trc n C := by simp +contextual [fro, trc, mul_sum]
end
structure Good (n : Space → Space → ℝ) (N : ℝ) : Prop where
  m : Measurable fun z : Space × Space => n z.1 z.2
  d : HI (fun y => n y y) N
  b : ∀ a b x y, |a * b * n x y| ≤ a * a * n x x + b * b * n y y
  p : ∀ z : Space → ℝ, IsM (fun y => z y * z y / wt y) → 0 ≤ ∫ p : Space × Space, z p.1 * z p.2 * n p.1 p.2
lemma good_of {V} [AddCommGroup V] [Module ℝ V] (B : V →ₗ[ℝ] V →ₗ[ℝ] ℝ) (s : ∀ a b, B a b = B b a) (p : ∀ a, 0 ≤ B a a) (f : Space → V) {n : Space → Space → ℝ} {N}
    (e : ∀ x y, n x y = B (f x) (f y)) (m : Measurable fun z : Space × Space => n z.1 z.2) (d : HI (fun y => n y y) N) : Good n N := by
  refine ⟨m, d, fun a b x y => ?_, fun z M => ?_⟩
  --> a b : ℝ;  x y : Space  ⊢ |a * b * n x y| ≤ a * a * n x x + b * b * n y y
  · have k (a b : ℝ) := p (a • f x + b • f y)
    --> k : ∀ (a b : ℝ), 0 ≤ (B (a • f x + b • f y)) (a • f x + b • f y)
    simp only [map_add, map_smul, LinearMap.add_apply, LinearMap.smul_apply, smul_eq_mul, s (f y) (f x)] at k
    --> k : ∀ (a b : ℝ), 0 ≤ a * (a * (B (f x)) (f x) + b * (B (f x)) (f y)) + b * (a * (B (f x)) (f y) + b * (B (f y)) (f y))
    simp only [e, abs_le]; /-> ⊢ -(a * a * (B (f x)) (f x) + b * b * (B (f y)) (f y)) ≤ a * b * (B (f x)) (f y) ∧ a * b * (B (f x)) (f y) ≤ a * a * (B (f x)) (f x) + b * b * (B (f y)) (f y) -/ constructor <;> linarith [k a b, k a (-b)]
  --> z : Space → ℝ;  M : IsM fun y => z y * z y / wt y
  --> ⊢ 0 ≤ ∫ (p : Space × Space), z p.1 * z p.2 * n p.1 p.2
  by_cases i : Integrable fun p : Space × Space => z p.1 * z p.2 * n p.1 p.2; swap; /-> i : ¬Integrable (fun p => z p.1 * z p.2 * n p.1 p.2) volume -/ · rw [integral_undef i]
  --> i : Integrable (fun p => z p.1 * z p.2 * n p.1 p.2) volume
  have hI := (hi i).fst; have hD := hi (M.int d.i)
  --> hI : HI (fun x => ∫ (y : Space), z (x, y).1 * z (x, y).2 * n (x, y).1 (x, y).2) (∫ (x : Space × Space), z x.1 * z x.2 * n x.1 x.2)
  --> hD : HI (fun x => z x * z x / wt x * n x x) (∫ (x : Space), z x * z x / wt x * n x x)
  generalize ∫ p : Space × Space, z p.1 * z p.2 * n p.1 p.2 = I at hI ⊢; generalize ∫ y, z y * z y / wt y * n y y = D at hD
  --> I : ℝ;  hI : HI (fun x => ∫ (y : Space), z (x, y).1 * z (x, y).2 * n (x, y).1 (x, y).2) I;  D : ℝ
  --> hD : HI (fun x => z x * z x / wt x * n x x) D  ⊢ 0 ≤ I
  have K (k : ℕ) : ∀ a m, HI (fun y => z y * B a (f y)) m → 0 ≤ B a a + 2 * k * m + k * (k - 1) * I + k * D := by
    induction k with
    --> ⊢ ∀ (a : V) (m : ℝ), HI (fun y => z y * (B a) (f y)) m → 0 ≤ (B a) a + 2 * ↑0 * m + ↑0 * (↑0 - 1) * I + ↑0 * D
    | zero => simp [p]
    | succ k ih =>
      --> ih : ∀ (a : V) (m : ℝ), HI (fun y => z y * (B a) (f y)) m → 0 ≤ (B a) a + 2 * ↑k * m + ↑k * (↑k - 1) * I + ↑k * D
      --> ⊢ ∀ (a : V) (m : ℝ), HI (fun y => z y * (B a) (f y)) m → 0 ≤ (B a) a + 2 * ↑(k + 1) * m + ↑(k + 1) * (↑(k + 1) - 1) * I + ↑(k + 1) * D
      intro a m h
      --> a : V;  m : ℝ;  h : HI (fun y => z y * (B a) (f y)) m
      have := (wt_int.mul 0).le_ae ((((wt_int.mul (B a a + 2 * k * m + k * (k - 1) * I + k * D)).add (h.mul 2)).add hD).add (hI.mul (2 * k))) (i.prod_right_ae.mono fun y j => by
        --> y : Space;  j : Integrable (fun y_1 => z (y, y_1).1 * z (y, y_1).2 * n (y, y_1).1 (y, y_1).2) volume
        --> ⊢ 0 * wt y ≤ ((B a) a + 2 * ↑k * m + ↑k * (↑k - 1) * I + ↑k * D) * wt y + 2 * (z y * (B a) (f y)) + z y * z y / wt y * n y y + 2 * ↑k * ∫ (y_1 : Space), z (y, y_1).1 * z (y, y_1).2 * n (y, y_1).1 (y, y_1).2
        have w := wt_pos y
        --> w : 0 < wt y
        rw [zero_mul]; refine (mul_nonneg w.le (ih (a + (z y / wt y) • f y) _ ((h.add ((hi j).mul (1 / wt y))).cg fun x => by simp [e]; ring))).trans_eq ?_
        --> ⊢ wt y * ((B (a + (z y / wt y) • f y)) (a + (z y / wt y) • f y) + 2 * ↑k * (m + 1 / wt y * ∫ (x : Space), z (y, x).1 * z (y, x).2 * n (y, x).1 (y, x).2) + ↑k * (↑k - 1) * I + ↑k * D) = …
        dsimp only; generalize ∫ x, z y * z x * n y x = r
        --> r : ℝ  ⊢ wt y * (… + 2 * ↑k * (m + 1 / wt y * r) + ↑k * (↑k - 1) * I + ↑k * D) = … + 2 * ↑k * r
        simp [e, s (f y) a]; field_simp; /-> ⊢ wt y * (wt y * (B a) a + z y * (B a) (f y)) + z y * (wt y * (B a) (f y) + z y * (B (f y)) (f y)) + wt y * 2 * ↑k * (wt y * m + r) + wt y ^ 2 * ↑k * (↑k - 1) * I + wt y ^ 2 * ↑k * D = wt y * (wt y * … + z y * (B a) (f y) * 2) + z y ^ 2 * (B (f y)) (f y) + wt y * 2 * ↑k * r -/ ring)
      --> this : 0 * 1 ≤ ((B a) a + 2 * ↑k * m + ↑k * (↑k - 1) * I + ↑k * D) * 1 + 2 * m + D + 2 * ↑k * I
      push_cast; /-> ⊢ 0 ≤ (B a) a + 2 * (↑k + 1) * m + (↑k + 1) * (↑k + 1 - 1) * I + (↑k + 1) * D -/ linarith
  by_contra h; push Not at h
  --> h : I < 0  ⊢ False
  obtain ⟨k, l⟩ := exists_nat_gt (D / -I)
  --> k : ℕ;  l : D / -I < ↑k
  rw [div_lt_iff₀ (by linarith)] at l
  --> l : D < ↑k * -I
  have := K (k + 1) 0 0 ⟨by simp, by simp⟩
  --> this : 0 ≤ (B 0) 0 + 2 * ↑(k + 1) * 0 + ↑(k + 1) * (↑(k + 1) - 1) * I + ↑(k + 1) * D
  simp at this; /-> this : 0 ≤ (↑k + 1) * ↑k * I + (↑k + 1) * D -/ nlinarith [k.cast_nonneg (α := ℝ)]
lemma up2_idem (i j x z z') : up2 i j (up2 i j x z) z' = up2 i j x z' := by funext k; simp only [up2, Function.update_apply]; /-> k : Fin 5  ⊢ (if k = i then z'.1 else if k = j then z'.2 else if k = i then z.1 else if k = j then z.2 else x k) = if k = i then z'.1 else if k = j then z'.2 else x k -/ grind
namespace Par
variable (P : Par)
def E (i a b) := Eo i (P.f a) (P.f b)
def Op (i : Fin 5) (A : ℕ → ℕ → ℝ) (u : Bd Conf) := ∑ a ∈ range P.M, ∑ b ∈ range P.M, A a b • P.E i a b u
lemma Op_sl {i x u v} (h : Sl i x u v) (A y) : P.Op i A (nv u) (update x i y) = vl (P.opH A v) y := by
  simp only [Op, E, opH, lc_map, lc_f, mv, sum_mul, Bd.sum_f, Bd.smul_f, Eo_f, Function.update_self, Function.update_idem, h _, ip_def, f]; /-> ⊢ ∑ x ∈ range P.M, ∑ x_1 ∈ range P.M, A x x_1 * ((vl (P.φ x)).f y * ∫ (y : Space), (vl (P.φ x_1)).f y * (vl v).f y) = ∑ x ∈ range P.M, ∑ i ∈ range P.M, (A x i * ∫ (x : Space), (vl (P.φ i)).f x * (vl v).f x) * (vl (P.φ x)).f y -/ sums
lemma Op_anti {A : ℕ → ℕ → ℝ} (h : ∀ a b, A a b = - A b a) (i u) : ip u (P.Op i A u) = 0 := by
  simp only [Op, map_sum, map_smul]; /-> ⊢ ∑ x ∈ range P.M, ∑ x_1 ∈ range P.M, A x x_1 • (ip u) ((P.E i x x_1) u) = 0 -/ exact fro_anti h fun a b => by rw [ip_comm, E, Eo_adj, E]
lemma Op_w {A : ℕ → ℕ → ℝ} (h : ∀ a b, A a b = - A b a) {u : Nf} (c : HasCompactSupport (nv u).f) (i) {w : Conf → ℝ} {v}
    (I : HI (fun x => w x * (nv u x * P.Op i A (nv u) x)) v) (hw : ∀ x y, w (update x i y) = w x) : v = 0 := by
  rw [← (I.slice i).e]; refine integral_eq_zero_of_ae (ae_of_all _ fun x => ?_)
  --> x : Conf
  --> ⊢ (fun x => wt (x i) * ∫ (y : Space), w (update x i y) * ((nv u).f (update x i y) * (P.Op i A (nv u)).f (update x i y))) x = 0 x
  obtain ⟨v, s⟩ := ex_Sl c i x
  --> I : HI (fun x => w x * ((nv u).f x * (P.Op i A (nv u)).f x)) v✝;  v : H1;  s : Sl i x u v
  have : ip (vl v) (vl (P.opH A v)) = 0 := by
    refine Eq.trans ?_ (fro_anti (n := P.M) (B := fun a b => ip (P.f b) (vl v) * ip (P.f a) (vl v)) h fun _ _ => mul_comm _ _)
    --> ⊢ (ip (vl v)) (vl (P.opH A v)) = fro P.M A fun a b => (ip (P.f b)) (vl v) * (ip (P.f a)) (vl v)
    simp only [opH, lc_def, map_sum, map_smul, mv, smul_eq_mul, sum_mul, fro, mul_assoc, f]; /-> ⊢ ∑ x ∈ range P.M, ∑ x_1 ∈ range P.M, A x x_1 * ((ip (vl (P.φ x_1))) (vl v) * (ip (vl v)) (vl (P.φ x))) = ∑ i ∈ range P.M, ∑ j ∈ range P.M, A i j * ((ip (vl (P.φ j))) (vl v) * (ip (vl (P.φ i))) (vl v)) -/ simp only [ip_comm (vl v)]
  simp [hw, s _, P.Op_sl s, integral_const_mul, ← ip_def, this]
def ga (u : Bd Conf) (i) (a c : ℕ) := ip u (P.E i a c u)
def Gam (u : Bd Conf) (i j) (a b c d : ℕ) := ip u (P.E i a c (P.E j b d u))
def PQ (u : Bd Conf) (i j) (a c : ℕ) := P.ga u i a c - ∑ b ∈ range P.M, P.Gam u i j a b c b
def IsO (u : Nf) (χ : Fin 5 → Nf) := ∀ i, nv (χ i) = P.Op i P.O (nv u) ∧ ∀ j d, nd j d (χ i) =
  if j = i then ∑ a ∈ range P.M, ∑ b ∈ range P.M, P.O a b • Eo i (dr d (P.φ a)) (P.f b) (nv u) else P.Op i P.O (nd j d u)
def JJ (u : Bd Conf) := ∑ k ∈ range 3, ∑ l ∈ range 3, P.N (k + 1) (l + 1) * ip (∑ i, P.Op i (P.J k) u) (∑ i, P.Op i (P.J l) u)
def Fi (u : Bd Conf) (i : Fin 5) := ∫ x, P.ph 0 (x i) * (u x * u x) + ∑ k ∈ range 3, P.ph (k + 1) (x i) * (u x * P.Op i (P.J k) u x)
lemma hFi (u : Bd Conf) (i) : HI (fun x => P.ph 0 (x i) * (u x * u x) + ∑ k ∈ range 3, P.ph (k + 1) (x i) * (u x * P.Op i (P.J k) u x)) (P.Fi u i) :=
  have m k (v : Bd Conf) := hi (((P.ph k).M.comp (measurable_pi_apply i)).int (u.i2 v))
  hi ((m 0 u).add (HI.sum _ fun k _ => m (k + 1) (P.Op i (P.J k) u))).i
def ww (u : Bd Conf) (i j : Fin 5) := ∫ x, P.w (x i - x j) * (u x * u x)
def Ki (u : Nf) (χ : Fin 5 → Nf) (i) := hh i u u + 2 * hh i u (χ i) + P.lam * (∫ x, nv u x * nv u (update x i (x i + sv))) + P.Fi (nv u) i
def TailB := ∃ n : ℕ → Space → Space → ℝ, (∀ k < 2, Good (n k) (P.NT k)) ∧ ∀ (v : H1) (T : Finset (Fin 5)) (y : Conf) (z : ℕ → Fin 5 → ℝ),
  P.eps * ip (vl v) (vl v) + ip (vl v) (vl (P.opH P.h v)) ≤ P.Kf v +
    ∑ k ∈ range 2, ∑ j ∈ T, (z k j * (∫ x, P.L k (x, y j) * vl v x) + ∑ l ∈ T, z k j * z k l * n k (y j) (y l))
def ZB (k : ℕ) : B2 := ∑ a ∈ range P.M, ∑ b ∈ range P.M, P.Z k a b • tens (P.f a) (P.f b)
def zc (u : Bd Conf) (i j k) (x : Conf) := ∫ z, P.ZB k z * u (up2 i j x z)
def tN (u : Bd Conf) (i j) := ∑ k ∈ range 2, ((∫ x, P.zc u i j k x * P.L k (x i, x j) * u x) + P.NT k * ∫ x, P.zc u i j k x * P.ZB k (x i, x j) * u x)
lemma zc_M (u : Bd Conf) (i j) (k : ℕ) : IsM (P.zc u i j k) := isM_con _ (u.M.comp (g := fun z : Conf × Space × Space => up2 i j z.1 z.2) (Continuous.measurable (by unfold up2; /-> ⊢ Continuous fun z => update (update z.1 j z.2.2) i z.2.1 -/ fun_prop)))
lemma zc_I (u : Bd Conf) (i j k) (L : B2) : Integrable fun x => P.zc u i j k x * L (x i, x j) * u x := ((P.zc_M u i j k).mul (L.M.comp (by fun_prop))).int u.B.i
lemma zc_av (u : Bd Conf) {i j} (n : i ≠ j) (k) (L : B2) : HI (fun x => wt (x i) * wt (x j) * (P.zc u i j k x * ∫ z, L z * u (up2 i j x z))) (∫ x, P.zc u i j k x * L (x i, x j) * u x) :=
  ((hi (P.zc_I u i j k L)).slice2 n).1.cg fun x => by
    --> ⊢ wt (x i) * wt (x j) * (P.zc u i j k x * ∫ (z : Space × Space), L.f z * u.f (up2 i j x z)) = wt (x i) * wt (x j) * ∫ (z : Space × Space), P.zc u i j k (up2 i j x z) * L.f (up2 i j x z i, up2 i j x z j) * u.f (up2 i j x z)
    simp only [zc, up2_idem, show ∀ z, (up2 i j x z i, up2 i j x z j) = z by simp [up2, n.symm], mul_assoc, integral_const_mul]
variable {P} (ok : P.Ok)
include ok
lemma hww (u : Bd Conf) (i j) : HI (fun x => P.w (x i - x j) * (u x * u x)) (P.ww u i j) := hi ((ok.wM.comp (by fun_prop)).int (u.i2 u))
lemma onsager (ws : ∀ x y, P.w (x - y) = P.w (y - x)) (u : Bd Conf) {u' : Nf} (c : HasCompactSupport (nv u').f) (eu : u = nv u') :
    ∑ i, P.Fi u i - (P.N 0 0 + 5 * P.w 0) / 2 * ip u u - P.JJ u / 2 ≤ ∑ i, ∑ j ∈ Iio i, P.ww u j i := by
  let v k := ∑ i, P.Op i (P.J k) u
  have z k : ip u (v k) = 0 := by simp [v, P.Op_anti (ok.aJ k)]
  have F i : HI (fun x => P.ph 0 (x i) * (u x * u x) + ∑ k ∈ range 3, P.ph (k + 1) (x i) * (u x * v k x)) (P.Fi u i) := by
    have Z k j (n : j ∈ univ.erase i) : HI (fun x => P.ph (k + 1) (x i) * (u x * P.Op j (P.J k) u x)) 0 := by
      subst eu
      --> z : ∀ (k : ℕ), (ip (nv u')) (v k) = 0
      --> ⊢ HI (fun x => (P.ph (k + 1)).f (x i) * ((nv u').f x * (P.Op j (P.J k) (nv u')).f x)) 0
      have I := hi (((P.ph (k + 1)).M.comp (measurable_pi_apply i)).int ((nv u').i2 (P.Op j (P.J k) (nv u'))))
      --> I : HI (fun x => (P.ph (k + 1)).f (x i) * ((nv u').f x * (P.Op j (P.J k) (nv u')).f x)) (∫ (x : Conf), (P.ph (k + 1)).f (x i) * ((nv u').f x * (P.Op j (P.J k) (nv u')).f x))
      exact ⟨I.i, P.Op_w (ok.aJ k) c j I (by simp [(mem_erase.1 n).1.symm])⟩
    refine ((P.hFi u i).add (HI.sum (range 3) fun k _ => HI.sum _ (Z k))).cv (fun x => ?_) (by simp)
    --> x : Conf
    --> ⊢ … = (P.ph 0).f (x i) * (u.f x * u.f x) + ∑ k ∈ range 3, (P.ph (k + 1)).f (x i) * (u.f x * (P.Op i (P.J k) u).f x) + ∑ i_1 ∈ range 3, ∑ i_2 ∈ univ.erase i, (P.ph (i_1 + 1)).f (x i) * (u.f x * (P.Op i_2 (P.J i_1) u).f x)
    simp [v, mul_sum]
  have := (((((HI.sum univ fun i _ => HI.sum (Iio i) fun j _ => hww ok u j i).sub (HI.sum univ fun i _ => F i)).mul 2).add ((hip u u).mul (P.N 0 0 + 5 * P.w 0))).add
    ((HI.sum (range 3) fun k _ => HI.sum (range 3) fun l _ => (hip (v k) (v l)).mul (P.N (k+1) (l+1))).add
    (HI.sum (range 3) fun k _ => (hip u (v k)).mul (P.N 0 (k+1) + P.N (k+1) 0)))).pos fun x => by
      --> x : Conf
      --> ⊢ 0 ≤ 2 * (∑ i, ∑ i_1 < i, P.w (x i_1 - x i) * (u.f x * u.f x) - ∑ i, ((P.ph 0).f (x i) * (u.f x * u.f x) + ∑ k ∈ range 3, (P.ph (k + 1)).f (x i) * (u.f x * (v k).f x))) + (P.N 0 0 + 5 * P.w 0) * (u.f x * u.f x) + (∑ i ∈ range 3, ∑ i_1 ∈ range 3, P.N (i + 1) (i_1 + 1) * ((v i).f x * (v i_1).f x) + ∑ i ∈ range 3, (P.N 0 (i + 1) + P.N (i + 1) 0) * (u.f x * (v i).f x))
      refine (ok.ons x fun k => if k = 0 then u x else v (k - 1) x).trans_eq ?_
      --> ⊢ ((if 0 = 0 then u.f x else (v (0 - 1)).f x) * if 0 = 0 then u.f x else (v (0 - 1)).f x) * ∑ i, ∑ j, P.w (x i - x j) - (2 * if 0 = 0 then u.f x else (v (0 - 1)).f x) * ∑ k ∈ range 4, (if k = 0 then u.f x else (v (k - 1)).f x) * ∑ i, (P.ph k).f (x i) + dot 4 (fun k => if k = 0 then u.f x else (v (k - 1)).f x) (mv 4 P.N fun k => if k = 0 then u.f x else (v (k - 1)).f x) = …
      rw [pairs5 fun j i => P.w (x j - x i) * (u x * u x)]
      --> ⊢ … = 2 * (P.w (x 0 - x 1) * (u.f x * u.f x) + P.w (x 0 - x 2) * (u.f x * u.f x) + P.w (x 1 - x 2) * (u.f x * u.f x) + P.w (x 0 - x 3) * (u.f x * u.f x) + P.w (x 1 - x 3) * (u.f x * u.f x) + P.w (x 2 - x 3) * (u.f x * u.f x) + P.w (x 0 - x 4) * (u.f x * u.f x) + P.w (x 1 - x 4) * (u.f x * u.f x) + P.w (x 2 - x 4) * (u.f x * u.f x) + P.w (x 3 - x 4) * (u.f x * u.f x) - …) + … + …
      simp [dot, mv, sum_range_succ, Fin.sum_univ_five, ws (x 4), ws (x 3) (x 0), ws (x 3) (x 1), ws (x 3) (x 2), ws (x 2) (x 0), ws (x 2) (x 1), ws (x 1) (x 0)]; ring
  --> this : 0 ≤ 2 * (∑ i, ∑ i_1 < i, P.ww u i_1 i - ∑ i, P.Fi u i) + (P.N 0 0 + 5 * P.w 0) * (ip u) u + (∑ i ∈ range 3, ∑ i_1 ∈ range 3, P.N (i + 1) (i_1 + 1) * (ip (v i)) (v i_1) + ∑ i ∈ range 3, (P.N 0 (i + 1) + P.N (i + 1) 0) * (ip u) (v i))
  simp only [z, mul_zero, sum_const_zero] at this; unfold JJ; /-> this : 0 ≤ 2 * (∑ i, ∑ i_1 < i, P.ww u i_1 i - ∑ i, P.Fi u i) + (P.N 0 0 + 5 * P.w 0) * (ip u) u + (∑ i ∈ range 3, ∑ i_1 ∈ range 3, P.N (i + 1) (i_1 + 1) * (ip (v i)) (v i_1) + 0)  ⊢ … - (∑ k ∈ range 3, ∑ l ∈ range 3, P.N (k + 1) (l + 1) * (ip (∑ i, P.Op i (P.J k) u)) (∑ i, P.Op i (P.J l) u)) / 2 ≤ ∑ i, ∑ j < i, P.ww u j i -/ linarith
variable {u : Nf} (c : HasCompactSupport (nv u).f)
include c
lemma ex_O : ∃ χ, P.IsO u χ := by
  choose v a b using fun i a b => Eo_nice i (P.φ a) (ok.sm a) (P.f b) u c
  --> v : Fin 5 → ℕ → ℕ → Nf
  --> a : ∀ (i : Fin 5) (a b : ℕ), nv (v i a b) = (((Eo i) (vl (P.φ a))) (P.f b)) (nv u)
  --> b : ∀ (i : Fin 5) (a b : ℕ) (j : Fin 5) (d : Fin 3), (nd j d) (v i a b) = if j = i then (((Eo i) ((dr d) (P.φ a))) (P.f b)) (nv u) else (((Eo i) (vl (P.φ a))) (P.f b)) ((nd j d) u)
  refine ⟨fun i => ∑ a ∈ range P.M, ∑ b ∈ range P.M, P.O a b • v i a b, fun i => ⟨?_, fun j d => ?_⟩⟩
  --> i : Fin 5
  --> ⊢ nv ((fun i => ∑ a ∈ range P.M, ∑ b ∈ range P.M, P.O a b • v i a b) i) = P.Op i P.O (nv u)
  · simp only [map_sum, map_smul, a]; /-> ⊢ ∑ x ∈ range P.M, ∑ x_1 ∈ range P.M, P.O x x_1 • (((Eo i) (vl (P.φ x))) (P.f x_1)) (nv u) = P.Op i P.O (nv u) -/ rfl
  --> i j : Fin 5;  d : Fin 3
  --> ⊢ (nd j d) ((fun i => ∑ a ∈ range P.M, ∑ b ∈ range P.M, P.O a b • v i a b) i) = if j = i then ∑ a ∈ range P.M, ∑ b ∈ range P.M, P.O a b • (((Eo i) ((dr d) (P.φ a))) (P.f b)) (nv u) else P.Op i P.O ((nd j d) u)
  · simp only [map_sum, map_smul, b]; /-> ⊢ (∑ x ∈ range P.M, ∑ x_1 ∈ range P.M, P.O x x_1 • if j = i then (((Eo i) ((dr d) (P.φ x))) (P.f x_1)) (nv u) else (((Eo i) (vl (P.φ x))) (P.f x_1)) ((nd j d) u)) = … -/ split_ifs <;> rfl
lemma hyper {χ} (h : P.IsO u χ) : Hf u (∑ i, χ i) = ∑ i, (hh i u (χ i) + ∑ j ∈ Iio i, (vv j i u (χ j) + vv j i u (χ i))) := by
  simp only [map_sum, Hf_split, (h _).1, P.Op_anti ok.aO, mul_zero, add_zero]
  --> ⊢ ∑ x, ∑ i, (hh i u (χ x) + ∑ j < i, vv j i u (χ x)) = …
  rw [sum_comm]; refine sum_congr rfl fun i _ => ?_
  --> i : Fin 5;  x✝ : i ∈ univ
  --> ⊢ ∑ x, (hh i u (χ x) + ∑ j < i, vv j i u (χ x)) = hh i u (χ i) + ∑ j < i, (vv j i u (χ j) + vv j i u (χ i))
  rw [sum_add_distrib, sum_comm]; congr 1
  --> ⊢ ∑ x, hh i u (χ x) = hh i u (χ i)
  · refine Fintype.sum_eq_single i fun k n => ?_
    --> k : Fin 5;  n : k ≠ i  ⊢ hh i u (χ k) = 0
    have z A := P.Op_w ok.aO c k (w := fun x => ‖x i - (nuc A).c‖⁻¹) (hi ((h k).1 ▸ (small_n i _).int u (χ k))) (by simp [n.symm])
    --> z : ∀ (A : ℕ), ∫ (x : Conf), ‖x i - (nuc A).c‖⁻¹ * ((nv u).f x * (P.Op k P.O (nv u)).f x) = 0
    rw [(hhd i u (χ k)).uq (((HI.sum _ fun d _ => hip (nd i d u) (nd i d (χ k))).mul _).sub (HI.sum _ fun A _ => (hi ((small_n i (nuc A).c).int u (χ k))).mul (nuc A).k)) fun _ => rfl]
    --> ⊢ 1 / 2 * ∑ i_1, (ip ((nd i i_1) u)) ((nd i i_1) (χ k)) - ∑ i_1 ∈ range 3, (nuc i_1).k * ∫ (x : Conf), ‖x i - (nuc i_1).c‖⁻¹ * ((nv u).f x * (nv (χ k)).f x) = 0
    simp only [(h k).1, z, (h k).2, if_neg n.symm, P.Op_anti ok.aO]; /-> ⊢ 1 / 2 * ∑ x, 0 - ∑ x ∈ range 3, (nuc x).k * 0 = 0 -/ simp
  --> ⊢ ∑ y < i, ∑ x, vv y i u (χ x) = ∑ j < i, (vv j i u (χ j) + vv j i u (χ i))
  · refine sum_congr rfl fun j hj => Fintype.sum_eq_add j i (mem_Iio.1 hj).ne fun k n => ?_
    --> j : Fin 5;  hj : j ∈ Iio i;  k : Fin 5;  n : k ≠ j ∧ k ≠ i  ⊢ vv j i u (χ k) = 0
    exact P.Op_w ok.aO c k (w := fun x => ‖x j - x i‖⁻¹) ((h k).1 ▸ hvv (mem_Iio.1 hj).ne u (χ k)) (by simp [n.1.symm, n.2.symm])
lemma density {χ} (h : P.IsO u χ) (i) : ∃ D, HI D (P.Ki u χ i) ∧ ∀ x v, Sl i x u v → ∫ y, D (update x i y) = P.Kf v := by
  refine ⟨_, (((hhd i u u).add ((hhd i u (χ i)).mul 2)).add ((hi ((nv u).iM ((nv u).M.comp (g := fun x => update x i (x i + sv))
    (Continuous.measurable (by fun_prop))))).mul P.lam)).add (P.hFi (nv u) i), fun x v s => ?_⟩
  --> x : Conf;  v : H1;  s : Sl i x u v
  --> ⊢ ∫ (y : Space), hd i u u (update x i y) + 2 * hd i u (χ i) (update x i y) + P.lam * ((nv u).f (update x i y) * (nv u).f (update (update x i y) i (update x i y i + sv))) + ((P.ph 0).f (update x i y i) * ((nv u).f (update x i y) * (nv u).f (update x i y)) + ∑ k ∈ range 3, (P.ph (k + 1)).f (update x i y i) * ((nv u).f (update x i y) * (P.Op i (P.J k) (nv u)).f (update x i y))) = P.Kf v
  have s2 : Sl i x (χ i) (P.opH P.O v) := fun y => by rw [(h i).1, P.Op_sl s]
  rw [Kf, cs_ip, add_self_div_two]
  --> ⊢ … = (h0 v) v + 2 * (h0 v) (P.opH P.O v) + P.lam * (ip (vl v)) ((sh sv) (vl v)) + (ip (vl v)) ((mulOp ⋯) (vl v)) + ∑ k ∈ range 3, (ip (vl v)) ((mulOp ⋯) (vl (P.opH (P.J k) v)))
  refine ((((((s.hd s).add ((s.hd s2).mul 2)).add ((hip _ _).mul _)).add (hip _ _)).add (HI.sum _ fun k _ => hip _ _)).cg fun y => ?_).e
  --> y : Space
  --> ⊢ … = hd i u u (update x i y) + 2 * hd i u (χ i) (update x i y) + P.lam * ((vl v).f y * ((sh sv) (vl v)).f y) + (vl v).f y * ((mulOp ⋯) (vl v)).f y + ∑ i ∈ range 3, (vl v).f y * ((mulOp ⋯) (vl (P.opH (P.J i) v))).f y
  simp only [Function.update_self, Function.update_idem, s _, P.Op_sl s, sh_f, mulOp_f, sum_range_succ, sum_range_zero]; ring
omit c in
lemma av {i j} (n : i ≠ j) {U : Conf → B2} (hU : ∀ x z, nv u (up2 i j x z) = U x z) :
    (∀ x z, P.Op i P.O (nv u) (up2 i j x z) = P.O1 (U x) z) ∧
    (∀ a c, HI (fun x => wt (x i) * wt (x j) * P.g1 (U x) a c) (P.ga (nv u) i a c)) ∧
    (∀ a b c d, HI (fun x => wt (x i) * wt (x j) * mm (P.m (U x)) a b c d) (P.Gam (nv u) i j a b c d)) := by
  have e a b x z : P.E i a b (nv u) (up2 i j x z) = tens (P.f a) (con (P.f b) (U x)) z := by
    simp only [E, Eo_f, tens_f, con_f, ← hU]; /-> ⊢ (P.f a).f (up2 i j x z i) * ∫ (y : Space), (P.f b).f y * (nv u).f (update (up2 i j x z) i y) = (P.f a).f z.1 * ∫ (x_1 : Space), (P.f b).f x_1 * (nv u).f (up2 i j x (x_1, z.2)) -/ simp [up2]
  refine ⟨fun x z => by simp only [Op, O1, Bd.sum_f, Bd.smul_f, e], fun a c => ((hip _ _).slice2 n).1.cg fun x => ?_, fun a b c d => ((hip _ _).slice2 n).1.cg fun x => ?_⟩
  --> a c : ℕ;  x : Conf
  --> ⊢ … = wt (x i) * wt (x j) * ∫ (z : Space × Space), (nv u).f (up2 i j x z) * ((P.E i a c) (nv u)).f (up2 i j x z)
  · simp only [e, hU, ← ip_def]; /-> ⊢ wt (x i) * wt (x j) * P.g1 (U x) a c = wt (x i) * wt (x j) * (ip (U x)) ((tens (P.f a)) (con (P.f c) (U x))) -/ rw [ip_comm (U x), ip_tens, g1, ip_comm]
  --> a b c d : ℕ;  x : Conf
  --> ⊢ … = wt (x i) * wt (x j) * ∫ (z : Space × Space), (nv u).f (up2 i j x z) * ((P.E i a c) ((P.E j b d) (nv u))).f (up2 i j x z)
  · have e1 z z' : up2 i j (up2 i j x z) z' = up2 i j x z' := by funext k; simp only [up2, Function.update_apply]; grind
    have e2 z : P.f a (up2 i j x z i) * P.f b (up2 i j x z j) = tens (P.f a) (P.f b) z := by simp [up2, n.symm]
    simp only [E, Eo2 n, e1, e2, hU, ← mul_assoc, integral_mul_const, ← ip_def, mm, m]; /-> ⊢ wt (x i) * wt (x j) * (ip ((tens (P.f a)) (P.f b))) (U x) * (ip ((tens (P.f c)) (P.f d))) (U x) = wt (x i) * wt (x j) * (ip (U x)) ((tens (P.f a)) (P.f b)) * (ip ((tens (P.f c)) (P.f d))) (U x) -/ rw [ip_comm (U x)]
lemma ex_U {i j} (n : i ≠ j) : ∃ U : Conf → B2, ∀ x z, nv u (up2 i j x z) = U x z :=
  ⟨fun x => ⟨_, isB_cc (u.sm.continuous.comp (up2_c i j x)) (cc_comp c (fun x => (x i, x j)) (up2_c i j x) (by fun_prop) (by simp [up2, n.symm]))⟩, fun _ _ => rfl⟩
lemma tailN {χ} (h : P.IsO u χ) (B : P.TailB) (i) (T : Finset (Fin 5)) (ni : ∀ j ∈ T, i ≠ j) (an : ∀ j ∈ T, ∀ l ∈ T, j ≠ l → Anti j l (nv u)) :
    P.eps * ip (nv u) (nv u) + fro P.M P.h (P.ga (nv u) i) ≤ P.Ki u χ i + ∑ j ∈ T, P.tN (nv u) i j := by
  obtain ⟨n, G, B⟩ := B
  --> n : ℕ → Space → Space → ℝ;  G : ∀ k < 2, Good (n k) (P.NT k)
  --> B : ∀ (v : H1) (T : Finset (Fin 5)) (y : Conf) (z : ℕ → Fin 5 → ℝ), P.eps * (ip (vl v)) (vl v) + (ip (vl v)) (vl (P.opH P.h v)) ≤ P.Kf v + ∑ k ∈ range 2, ∑ j ∈ T, ((z k j * ∫ (x : Space), (P.L k).f (x, y j) * (vl v).f x) + ∑ l ∈ T, z k j * z k l * n k (y j) (y l))
  obtain ⟨D, I, e⟩ := density ok c h i
  --> D : (Fin 5 → Space) → ℝ;  I : HI D (P.Ki u χ i)
  --> e : ∀ (x : Conf) (v : H1), Sl i x u v → ∫ (y : Space), D (update x i y) = P.Kf v
  have zi j k x y : P.zc (nv u) i j k (update x i y) = P.zc (nv u) i j k x := by
    unfold zc; congr 1; ext z; congr 2; funext a; simp only [up2, Function.update_apply]; /-> z : Space × Space;  a : Fin 5  ⊢ (if a = i then z.1 else if a = j then z.2 else if a = i then y else x a) = if a = i then z.1 else if a = j then z.2 else x a -/ grind
  have dg k (a : k < 2) j (b : j ∈ T) : HI (fun x => wt (x i) * (P.zc (nv u) i j k x * P.zc (nv u) i j k x * n k (x j) (x j))) (P.NT k * ∫ x, P.zc (nv u) i j k x * P.ZB k (x i, x j) * nv u x) := by
    refine (((P.zc_av (nv u) (ni j b) k (P.ZB k)).prod (G k a).d).comp (mp_sw j)).fst.cv (fun x => ?_) (mul_comm _ _)
    --> x : Conf
    --> ⊢ … = ∫ (y : Space), wt ((update (x, y).1 j (x, y).2, (x, y).1 j).1 i) * wt ((update (x, y).1 j (x, y).2, (x, y).1 j).1 j) * (P.zc (nv u) i j k (update (x, y).1 j (x, y).2, (x, y).1 j).1 * ∫ (z : Space × Space), (P.ZB k).f z * (nv u).f (up2 i j (update (x, y).1 j (x, y).2, (x, y).1 j).1 z)) * n k (update (x, y).1 j (x, y).2, (x, y).1 j).2 (update (x, y).1 j (x, y).2, (x, y).1 j).2
    refine ((wt_int.mul _).cv (fun y => ?_) (mul_one _).symm).e.symm
    --> y : Space  ⊢ … = wt (x i) * (P.zc (nv u) i j k x * P.zc (nv u) i j k x * n k (x j) (x j)) * wt y
    simp [zc, up2, ni j b]; /-> ⊢ wt (x i) * wt y * ((∫ (z : Space × Space), (P.ZB k).f z * (nv u).f (update (update x j z.2) i z.1)) * ∫ (z : Space × Space), (P.ZB k).f z * (nv u).f (update (update x j z.2) i z.1)) * n k (x j) (x j) = wt (x i) * (((∫ (z : Space × Space), (P.ZB k).f z * (nv u).f (update (update x j z.2) i z.1)) * ∫ (z : Space × Space), (P.ZB k).f z * (nv u).f (update (update x j z.2) i z.1)) * n k (x j) (x j)) * wt y -/ ring
  have cr k (a : k < 2) j (b : j ∈ T) l (d : l ∈ T.erase j) : ∃ v ≤ 0, HI (fun x => wt (x i) * (P.zc (nv u) i j k x * P.zc (nv u) i l k x * n k (x j) (x l))) v := by
    obtain ⟨ne, d⟩ := mem_erase.1 d
    --> ne : l ≠ j;  d : l ∈ T
    have n1 := ni j b; have n2 := ni l d
    --> n1 : i ≠ j;  n2 : i ≠ l
    have I := hi (f := fun x => wt (x i) * (P.zc (nv u) i j k x * P.zc (nv u) i l k x * n k (x j) (x l))) (((dg k a j b).add (dg k a l d)).i.mono'
      (((Ga.meas _).comp (measurable_pi_apply i)).mul (((P.zc_M ..).m.mul (P.zc_M ..).m).mul ((G k a).m.comp (f := fun x : Conf => (x j, x l)) (by fun_prop)))).aestronglyMeasurable
      (ae_of_all _ fun x => by rw [← mul_add, norm_mul, Real.norm_of_nonneg (wt_pos _).le]; /-> x : Conf  ⊢ wt (x i) * ‖… * n k (x j) (x l)‖ ≤ wt (x i) * (P.zc (nv u) i j k x * P.zc (nv u) i j k x * n k (x j) (x j) + P.zc (nv u) i l k x * P.zc (nv u) i l k x * n k (x l) (x l)) -/ exact mul_le_mul_of_nonneg_left ((G k a).b ..) (wt_pos _).le))
    --> I : HI (fun x => wt (x i) * (P.zc (nv u) i j k x * P.zc (nv u) i l k x * n k (x j) (x l))) (∫ (x : Conf), wt (x i) * (P.zc (nv u) i j k x * P.zc (nv u) i l k x * n k (x j) (x l)))
    refine ⟨_, ?_, I⟩
    --> ⊢ ∫ (x : Conf), wt (x i) * (P.zc (nv u) i j k x * P.zc (nv u) i l k x * n k (x j) (x l)) ≤ 0
    rw [← (I.slice2 ne.symm).1.e]; refine integral_nonpos fun x => mul_nonpos_of_nonneg_of_nonpos (mul_pos (wt_pos _) (wt_pos _)).le ?_
    --> x : Conf
    --> ⊢ ∫ (z : Space × Space), wt (up2 j l x z i) * (P.zc (nv u) i j k (up2 j l x z) * P.zc (nv u) i l k (up2 j l x z) * n k (up2 j l x z j) (up2 j l x z l)) ≤ 0
    let z y := P.zc (nv u) i j k (update x l y)
    have e1 p : P.zc (nv u) i j k (up2 j l x p) = z p.2 := by
      unfold z zc; congr 1; ext z; congr 2; funext a; simp only [up2, Function.update_apply]; clear * -; /-> z : Space × Space;  a : Fin 5  ⊢ (if a = i then z.1 else if a = j then z.2 else if a = j then p.1 else if a = l then p.2 else x a) = if a = i then z.1 else if a = j then z.2 else if a = l then p.2 else x a -/ grind
    have e2 p : P.zc (nv u) i l k (up2 j l x p) = - z p.1 := by
      unfold z zc; rw [← integral_neg]; congr 1; ext z; rw [← mul_neg, ← an j b l d ne.symm]; congr 2; funext a
      --> e1 : ∀ (p : Space × Space), P.zc (nv u) i j k (up2 j l x p) = z✝ p.2;  z : Space × Space;  a : Fin 5
      --> ⊢ up2 i l (up2 j l x p) z a = (up2 i j (update x l p.1) z ∘ ⇑(Equiv.swap j l)) a
      simp only [up2, Function.update_apply, Function.comp, Equiv.swap_apply_def]; clear * - n1 n2 ne; /-> ⊢ (if a = i then z.1 else if a = l then z.2 else if a = j then p.1 else if a = l then p.2 else x a) = if (if a = j then l else if a = l then j else a) = i then z.1 else if (if a = j then l else if a = l then j else a) = j then z.2 else if (if a = j then l else if a = l then j else a) = l then p.1 else x (if a = j then l else if a = l then j else a) -/ grind
    have M : IsM z := (P.zc_M ..).comp (measurable_update x)
    obtain ⟨R, hR⟩ := c.exists_bound_of_continuousOn (f := fun x : Conf => (wt (x l))⁻¹) (((Ga.cont _).comp (continuous_apply l)).inv₀ fun _ => (wt_pos _).ne').continuousOn
    --> R : ℝ;  hR : ∀ x ∈ tsupport (nv u).f, ‖(wt (x l))⁻¹‖ ≤ R
    obtain ⟨C, hC⟩ := (M.mul M).b
    --> C : ℝ;  hC : ∀ (x : Space), |z x * z x| ≤ C
    have := (G k a).p z ⟨(M.mul M).m.div (Ga.meas _), |C| * |R|, fun y => by
      --> y : Space  ⊢ |z y * z y / wt y| ≤ |C| * |R|
      by_cases h : z y = 0; /-> h : z y = 0 -/ · simp [h]; /-> ⊢ 0 ≤ |C| * |R| -/ positivity
      --> h : ¬z y = 0
      obtain ⟨p, h⟩ := exists_ne_zero_of_integral_ne_zero h
      --> p : Space × Space;  h : (P.ZB k).f p * (nv u).f (up2 i j (update x l y) p) ≠ 0
      have := hR _ (subset_tsupport _ (right_ne_zero_of_mul h))
      --> this : ‖(wt (up2 i j (update x l y) p l))⁻¹‖ ≤ R
      rw [show up2 i j (update x l y) p l = y by simp [up2, ne, n2.symm]] at this
      --> this : ‖(wt y)⁻¹‖ ≤ R
      rw [div_eq_mul_inv, abs_mul]; /-> ⊢ |z y * z y| * |(wt y)⁻¹| ≤ |C| * |R| -/ exact mul_le_mul ((hC y).trans (le_abs_self _)) (this.trans (le_abs_self _)) (abs_nonneg _) (abs_nonneg _)⟩
    --> this : 0 ≤ ∫ (p : Space × Space), z p.1 * z p.2 * n k p.1 p.2
    simp only [e1, e2, show ∀ p, up2 j l x p i = x i by simp [up2, n1, n2], show ∀ p, up2 j l x p j = p.1 by simp [up2], show ∀ p, up2 j l x p l = p.2 by simp [up2, ne], integral_const_mul, mul_comm (z _) (-_), neg_mul, integral_neg]
    --> ⊢ wt (x i) * -∫ (a : Space × Space), z a.1 * z a.2 * n k a.1 a.2 ≤ 0
    exact mul_nonpos_of_nonneg_of_nonpos (wt_pos _).le (neg_nonpos.2 this)
  choose! v v0 hv using cr
  --> v : ℕ → Fin 5 → Fin 5 → ℝ;  v0 : ∀ k < 2, ∀ j ∈ T, ∀ l ∈ T.erase j, v k j l ≤ 0
  --> hv : ∀ k < 2, ∀ j ∈ T, ∀ l ∈ T.erase j, HI (fun x => wt (x i) * (P.zc (nv u) i j k x * P.zc (nv u) i l k x * n k (x j) (x l))) (v k j l)
  refine (((((hip _ _).slice i).mul P.eps).add (((hip (nv u) (P.Op i P.h (nv u))).slice i).cv (fun _ => rfl) (by simp [Op, fro, ga]))).le ((I.slice i).add
    (HI.sum (range 2) fun k a => HI.sum T fun j b => ((hi (P.zc_I (nv u) i j k (P.L k))).slice i).add ((dg k (mem_range.1 a) j b).add (HI.sum _ (hv k (mem_range.1 a) j b))))) fun x => ?_).trans ?_
  --> x : Conf  ⊢ (long)
  · obtain ⟨w, s⟩ := ex_Sl c i x
    --> w : H1;  s : Sl i x u w  ⊢ (long)
    refine le_of_eq_of_le ?_ ((mul_le_mul_of_nonneg_left (B w T x fun k j => P.zc (nv u) i j k x) (wt_pos (x i)).le).trans_eq ?_)
    --> ⊢ P.eps * (wt (x i) * ∫ (y : Space), (nv u).f (update x i y) * (nv u).f (update x i y)) + wt (x i) * ∫ (y : Space), (nv u).f (update x i y) * (P.Op i P.h (nv u)).f (update x i y) = wt (x i) * (P.eps * (ip (vl w)) (vl w) + (ip (vl w)) (vl (P.opH P.h w)))
    · simp only [s _, P.Op_sl s, ip_def]; /-> ⊢ P.eps * (wt (x i) * ∫ (y : Space), (vl w).f y * (vl w).f y) + wt (x i) * ∫ (y : Space), (vl w).f y * (vl (P.opH P.h w)).f y = wt (x i) * ((P.eps * ∫ (y : Space), (vl w).f y * (vl w).f y) + ∫ (x : Space), (vl w).f x * (vl (P.opH P.h w)).f x) -/ ring
    rw [e x w s, mul_add, mul_sum]; congr 1; refine sc fun k _ => ?_
    --> k : ℕ;  x✝ : k < 2  ⊢ (long)
    rw [mul_sum]; refine sum_congr rfl fun j b => ?_
    --> j : Fin 5;  b : j ∈ T  ⊢ (long)
    rw [← add_sum_erase _ _ b, ← mul_sum]; simp only [zi, s _, Function.update_self, Function.update_of_ne (ni j b).symm, mul_assoc, integral_const_mul]; ring
  --> ⊢ P.Ki u χ i + ∑ i_1 ∈ range 2, ∑ i_2 ∈ T, ((∫ (x : Conf), P.zc (nv u) i i_2 i_1 x * (P.L i_1).f (x i, x i_2) * (nv u).f x) + ((P.NT i_1 * ∫ (x : Conf), P.zc (nv u) i i_2 i_1 x * (P.ZB i_1).f (x i, x i_2) * (nv u).f x) + ∑ i ∈ T.erase i_2, v i_1 i_2 i)) ≤ …
  · rw [sum_comm]; /-> ⊢ P.Ki u χ i + ∑ y ∈ T, ∑ x ∈ range 2, ((∫ (x_1 : Conf), P.zc (nv u) i y x x_1 * (P.L x).f (x_1 i, x_1 y) * (nv u).f x_1) + ((P.NT x * ∫ (x_1 : Conf), P.zc (nv u) i y x x_1 * (P.ZB x).f (x_1 i, x_1 y) * (nv u).f x_1) + ∑ i ∈ T.erase y, v x y i)) ≤ … -/ exact add_le_add le_rfl (sum_le_sum fun j b => sum_le_sum fun k a => by linarith [sum_nonpos (v0 k (mem_range.1 a) j b)])
omit c in
lemma av1 {i j} (n : i ≠ j) {U : Conf → B2} (hU : ∀ x z, nv u (up2 i j x z) = U x z) (s : ℝ) :
    HI (fun x => wt (x i) * wt (x j) * (fro P.M P.Cp (P.pq (U x)) - s * P.tl (U x))) (fro P.M P.Cp (P.PQ (nv u) i j) - s * P.tN (nv u) i j) := by
  obtain ⟨-, a, b⟩ := av ok n hU
  --> a : ∀ (a c : ℕ), HI (fun x => wt (x i) * wt (x j) * P.g1 (U x) a c) (P.ga (nv u) i a c)
  --> b : ∀ (a b c d : ℕ), HI (fun x => wt (x i) * wt (x j) * mm (P.m (U x)) a b c d) (P.Gam (nv u) i j a b c d)
  refine ((HI.sum _ fun p _ => HI.sum _ fun q _ => ((a p q).sub (HI.sum _ fun r _ => b p r q r)).mul _).sub
    ((HI.sum _ fun k _ => (P.zc_av _ n k _).add ((P.zc_av _ n k _).mul _)).mul s)).cg fun x => ?_
  --> x : Conf  ⊢ (long)
  generalize wt (x i) * wt (x j) = w
  --> w : ℝ
  --> ⊢ w * … = ∑ i ∈ range P.M, ∑ i_1 ∈ range P.M, P.Cp i i_1 * (w * P.g1 (U x) i i_1 - ∑ i_2 ∈ range P.M, w * mm (P.m (U x)) i i_2 i_1 i_2) - s * ∑ i_1 ∈ range 2, (w * (P.zc (nv u) i j i_1 x * ∫ (z : Space × Space), (P.L i_1).f z * (nv u).f (up2 i j x z)) + P.NT i_1 * (w * (P.zc (nv u) i j i_1 x * ∫ (z : Space × Space), (P.ZB i_1).f z * (nv u).f (up2 i j x z))))
  have e k : ip (P.ZB k) (U x) = P.zz k (U x) := by simp [ZB, zz, fro, m]
  simp only [zc, hU, ← ip_def, e, tl, sum_range_succ _ 1, sum_range_one]
  --> ⊢ w * (fro P.M P.Cp (P.pq (U x)) - s * (P.zz 0 (U x) * (ip (P.L 0)) (U x) + P.NT 0 * P.zz 0 (U x) ^ 2 + (P.zz 1 (U x) * (ip (P.L 1)) (U x) + P.NT 1 * P.zz 1 (U x) ^ 2))) = … - s * (w * (P.zz 0 (U x) * (ip (P.L 0)) (U x)) + P.NT 0 * (w * (P.zz 0 (U x) * P.zz 0 (U x))) + (w * (P.zz 1 (U x) * (ip (P.L 1)) (U x)) + P.NT 1 * (w * (P.zz 1 (U x) * P.zz 1 (U x)))))
  simp only [← mul_sum, ← mul_sub, mul_left_comm _ w, fro, pq]; /-> ⊢ w * (∑ i ∈ range P.M, ∑ j ∈ range P.M, P.Cp i j * (P.g1 (U x) i j - ∑ b ∈ range P.M, mm (P.m (U x)) i b j b) - …) = w * ∑ i ∈ range P.M, ∑ i_1 ∈ range P.M, P.Cp i i_1 * (P.g1 (U x) i i_1 - ∑ i_2 ∈ range P.M, mm (P.m (U x)) i i_2 i_1 i_2) - s * (… + w * (P.NT 0 * (P.zz 0 (U x) * P.zz 0 (U x))) + (… + w * (P.NT 1 * (P.zz 1 (U x) * P.zz 1 (U x))))) -/ ring
omit c in
lemma av4 {i j} (n : i ≠ j) {U : Conf → B2} (hU : ∀ x z, nv u (up2 i j x z) = U x z) (W) :
    HI (fun x => wt (x i) * wt (x j) * fro4 P.M W (mm (P.m (U x)))) (fro4 P.M W (P.Gam (nv u) i j)) :=
  (HI.sum _ fun a _ => HI.sum _ fun b _ => HI.sum _ fun c _ => HI.sum _ fun d _ => ((av ok n hU).2.2 a b c d).mul _).cg fun x => by
    --> ⊢ wt (x i) * wt (x j) * fro4 P.M W (mm (P.m (U x))) = ∑ i_1 ∈ range P.M, ∑ i_2 ∈ range P.M, ∑ i_3 ∈ range P.M, ∑ i_4 ∈ range P.M, W i_1 i_2 i_3 i_4 * (wt (x i) * wt (x j) * mm (P.m (U x)) i_1 i_2 i_3 i_4)
    simp only [fro4, fro, mul_sum]; /-> ⊢ ∑ x_1 ∈ range P.M, ∑ x_2 ∈ range P.M, ∑ x_3 ∈ range P.M, ∑ i_1 ∈ range P.M, wt (x i) * wt (x j) * (W x_1 x_2 x_3 i_1 * mm (P.m (U x)) x_1 x_2 x_3 i_1) = … -/ sums
lemma pair {χ} (h : P.IsO u χ) {s W} (B : P.PairB s W) (i j) (n : i ≠ j) :
    fro4 P.M W (P.Gam (nv u) i j) ≤ (vv i j u u - P.ww (nv u) i j + 2 * (vv i j u (χ i) + vv i j u (χ j))) + P.q * ip (nv u) (nv u) +
      (fro P.M P.Cp (P.PQ (nv u) i j) - s * P.tN (nv u) i j) + (fro P.M P.Cp (P.PQ (nv u) j i) - s * P.tN (nv u) j i) := by
  obtain ⟨U, hU⟩ := ex_U ok c n
  --> U : Conf → B2;  hU : ∀ (x : Conf) (z : Space × Space), (nv u).f (up2 i j x z) = (U x).f z
  have hU' x z : nv u (up2 j i x z) = sw (U x) z := by rw [up2_sw n, hU]; /-> ⊢ (U x).f z.swap = (sw (U x)).f z -/ rfl
  have hK := av1 ok n hU s
  --> hK : HI (fun x => wt (x i) * wt (x j) * (fro P.M P.Cp (P.pq (U x)) - s * P.tl (U x))) (fro P.M P.Cp (P.PQ (nv u) i j) - s * P.tN (nv u) i j)
  have hL := av1 ok n.symm hU' s
  --> hL : HI (fun x => wt (x j) * wt (x i) * (fro P.M P.Cp (P.pq (sw (U x))) - s * P.tl (sw (U x)))) (fro P.M P.Cp (P.PQ (nv u) j i) - s * P.tN (nv u) j i)
  have V := (((hvv n u u).sub (hww ok (nv u) i j)).add (((hvv n u (χ i)).add (hvv n u (χ j))).mul 2)).slice2 n
  refine (av4 ok n hU W).le_ae (((V.1.add (((hip _ _).slice2 n).1.mul _)).add hK).add hL) ?_
  filter_upwards [V.2] with x I
  --> x : Conf
  --> I : Integrable (fun z => ‖up2 i j x z i - up2 i j x z j‖⁻¹ * ((nv u).f (up2 i j x z) * (nv u).f (up2 i j x z)) - P.w (up2 i j x z i - up2 i j x z j) * ((nv u).f (up2 i j x z) * (nv u).f (up2 i j x z)) + 2 * (‖up2 i j x z i - up2 i j x z j‖⁻¹ * ((nv u).f (up2 i j x z) * (nv (χ i)).f (up2 i j x z)) + ‖up2 i j x z i - up2 i j x z j‖⁻¹ * ((nv u).f (up2 i j x z) * (nv (χ j)).f (up2 i j x z)))) volume
  --> ⊢ (long)
  have := mul_le_mul_of_nonneg_left (B (U x) _ ((hi I).cg fun z => by
    --> z : Space × Space  ⊢ (long)
    rw [← (av ok n hU).1, ← (av ok n.symm hU').1, up2_sw n, ← hU, (h i).1, (h j).1]
    simp [up2, n.symm, Vr]; ring)) (mul_pos (wt_pos (x i)) (wt_pos (x j))).le
  simp only [hU, ← ip_def] at this ⊢; linarith
lemma condP (p : Pauli 3 (nv u).f) {i j} (n : i ≠ j) {K} (h : ∀ m : ℕ → ℕ → ℝ, (sp i = sp j → ∀ a b, m b a = - m a b) → 0 ≤ fro4 P.M K (mm m)) :
    0 ≤ fro4 P.M K (P.Gam (nv u) i j) := by
  obtain ⟨U, hU⟩ := ex_U ok c n
  --> U : Conf → B2;  hU : ∀ (x : Conf) (z : Space × Space), (nv u).f (up2 i j x z) = (U x).f z
  refine (av4 ok n hU K).pos fun x => mul_nonneg (mul_pos (wt_pos _) (wt_pos _)).le (h _ fun s a b => ?_)
  --> x : Conf;  s : sp i = sp j;  a b : ℕ  ⊢ P.m (U x) b a = -P.m (U x) a b
  have : sw (U x) = - U x := by ext z; /-> z : Space × Space  ⊢ (sw (U x)).f z = (-U x).f z -/ simp only [sw_f, Bd.neg_f, ← hU, (anti_of p n s).up n]
  rw [← m_sw, this]; /-> ⊢ P.m (-U x) a b = -P.m (U x) a b -/ simp [m]
end Par
end
section
structure Cert where
  n : ℕ
  BD : ℕ → ℕ → ℝ
  ix : ℕ → ℕ → ℕ → ℕ
  (BJ D U W0 W1 : ℕ → ℕ → ℕ → ℕ → ℝ)
  nu : ℕ → ℕ → ℝ
  mu : ℕ → ℝ
  nf : ℕ
  FD : ℕ → ℕ → ℕ → ℝ
  fi : ℕ → ℕ → ℕ
def cnt (e t : ℕ) : ℝ := (if t = 0 then 3 else 2) - (if e = t then 1 else 0)
namespace Cert
variable (C : Cert) (P : Par)
def B (e t a b c d : ℕ) := C.BD (C.ix e a b) (C.ix t c d) + C.BJ a b c d
def Fl (e a b c d : ℕ) := C.FD e (C.fi a b) (C.fi c d)
def K (W : ℕ → ℕ → ℕ → ℕ → ℝ) (e t a b c d : ℕ) := W a b c d - C.B e t c a b d - C.B t e d b a c + (if e = t then 0 else C.Fl e d a b c) + (if t = e then 0 else C.Fl t c b a d) + (if b = d then C.D e t a c else 0) + (if a = c then C.D t e b d else 0)
structure Ok : Prop where
  ix : ∀ e < 2, ∀ a < P.M, ∀ b < P.M, C.ix e a b < C.n
  n0 : 0 < C.n
  G : Numerics.psd C.n C.BD
  BJ : ∀ a b c d, C.BJ a b c d = ∑ k ∈ range 3, ∑ l ∈ range 3, P.N (k + 1) (l + 1) / 2 * P.J k a b * P.J l c d
  fi : ∀ a < P.M, ∀ b < P.M, C.fi a b < C.nf
  F : ∀ e < 2, Numerics.psd C.nf (C.FD e)
  tb : P.TailB
  b0 : P.PairB 0 C.W0
  b1 : P.PairB 1 C.W1
  p0 : ∀ e < 2, ∀ m : ℕ → ℕ → ℝ, (∀ a b, m b a = - m a b) → 0 ≤ fro4 P.M (C.K C.W0 e e) (mm m)
  p1 : ∀ m, 0 ≤ fro4 P.M (C.K C.W1 0 1) (mm m)
  q : ∀ e < 2, ∀ t < 2, 0 ≤ C.nu e t ∧ Numerics.psd P.M (C.U e t) ∧
    Numerics.psd P.M fun a b => C.D e t a b - P.Cp a b + C.U e t a b + (if a = b then C.nu e t else 0)
  sU : ∀ e t a b, C.U e t a b = C.U e t b a
  o : ∀ e < 2, ∑ t ∈ range 2, (trc P.M (C.U t e) + cnt e t * C.nu t e) ≤ C.mu e ∧ Numerics.psd P.M fun b d =>
    P.h b d - ∑ a ∈ range P.M, C.B e e a b a d - ∑ a ∈ range P.M, C.Fl e a b a d - C.BD 0 (C.ix e b d) - C.BD (C.ix e b d) 0 - cnt e 0 * C.D e 0 b d - cnt e 1 * C.D e 1 b d + (if b = d then C.mu e else 0)
end Cert
lemma sp_lt (i) : sp i < 2 := by revert i; /-> ⊢ ∀ (i : Fin 5), sp i < 2 -/ decide
namespace Par
variable {P : Par} (ok : P.Ok)
lemma ga_sym (u i a b) : P.ga u i a b = P.ga u i b a := by rw [ga, ip_comm, E, Eo_adj]; /-> ⊢ (ip u) ((((Eo i) (P.f b)) (P.f a)) u) = P.ga u i b a -/ rfl
lemma ga_qf (u i x) : dot P.M x (mv P.M (P.ga u i) x) = ip u (Eo i (lc P.M P.f x) (lc P.M P.f x) u) :=
  gram ((Eo i).compr₂ ((ip u).comp (LinearMap.applyₗ u))) (fun _ _ _ _ => rfl) x x
def Q (P : Par) (j) (u : Bd Conf) := u - ∑ b ∈ range P.M, P.E j b b u
lemma Q_adj (j u v) : ip (P.Q j u) v = ip u (P.Q j v) := by simp [Q, E, Eo_adj]
include ok
lemma EE (i a d u) {b c} (hb : b < P.M) (hc : c < P.M) : P.E i a b (P.E i c d u) = if b = c then P.E i a d u else 0 := by
  simp [E, Eo_Eo, ok.on b hb c hc]
lemma QQ (j u) : P.Q j (P.Q j u) = P.Q j u := by
  refine sub_eq_self.2 (sum_eq_zero fun a ha => ?_)
  --> a : ℕ;  ha : a ∈ range P.M  ⊢ (P.E j a a) (P.Q j u) = 0
  rw [Q, map_sub, map_sum, sc fun b hb => EE ok _ _ _ _ (mem_range.1 ha) hb, sum_ite_eq, if_pos ha, sub_self]
lemma Q_norm (j u) : ip (P.Q j u) (P.Q j u) = ip u u - trc P.M (P.ga u j) := by rw [Q_adj, QQ ok]; /-> ⊢ (ip u) (P.Q j u) = (ip u) u - trc P.M (P.ga u j) -/ simp [Q, trc, ga]
lemma Q_ga {i j} (n : i ≠ j) (u) : P.ga (P.Q j u) i = P.PQ u i j := by
  ext a c
  --> a c : ℕ  ⊢ P.ga (P.Q j u) i a c = P.PQ u i j a c
  have : P.E i a c (P.Q j u) = P.Q j (P.E i a c u) := by simp [Q, E, Eo_comm n]
  rw [ga, this, Q_adj, QQ ok, ← this]; /-> ⊢ (ip u) ((P.E i a c) (P.Q j u)) = P.PQ u i j a c -/ simp [Q, PQ, ga, Gam]
lemma ga_pos {A} (h : Numerics.psd P.M A) (u i) : 0 ≤ fro P.M A (P.ga u i) :=
  (psd_ip h (range P.M) id (by simp) fun a => P.E i 0 a u).trans_eq (sc fun a ha => sc fun b _ => by
    --> ⊢ A (id a) (id b) * (ip ((P.E i 0 a) u)) ((P.E i 0 b) u) = A a b * P.ga u i a b
    simp [E, Eo_adj, Eo_Eo, ok.on 0 (by omega) 0 (by omega), ga])
lemma pauli {U} (h : Numerics.psd P.M U) (sy : ∀ a b, U a b = U b a) {u} (s : Finset (Fin 5)) (an : ∀ i ∈ s, ∀ j ∈ s, i ≠ j → Anti i j u) :
    ∑ i ∈ s, fro P.M U (P.ga u i) ≤ trc P.M U * ip u u := by
  have := psd_fro (A := fun a b => (if a = b then ip u u else 0) - ∑ i ∈ s, P.ga u i a b) (fun x => by
    --> x : ℕ → ℝ
    obtain ⟨f, hf⟩ : ∃ f, lc P.M P.f x = f := ⟨_, rfl⟩
    have n : ip f f = dot P.M x x := by
      rw [← hf, ← gram ip fun a ha b hb => (ok.on a ha b hb).symm]; /-> ⊢ dot P.M x (mv P.M (fun a b => if a = b then 1 else 0) x) = dot P.M x x -/ exact sc fun a ha => by simp [mv, ha]
    have e : ∑ a ∈ range P.M, ∑ b ∈ range P.M, x a * ((if a = b then ip u u else 0) - ∑ i ∈ s, P.ga u i a b) * x b = ip f f * ip u u - ip u (∑ i ∈ s, Eo i f f u) := by
      rw [n, map_sum, ← hf]; simp only [← ga_qf, qf_eq, mul_sub, sub_mul, sum_sub_distrib, mul_sum, sum_mul]; rw [s3 _ _ s, dot, sum_mul]; congr 1
      --> ⊢ ∑ x_1 ∈ range P.M, ∑ x_2 ∈ range P.M, (x x_1 * if x_1 = x_2 then (ip u) u else 0) * x x_2 = ∑ i ∈ range P.M, x i * x i * (ip u) u
      exact sc fun a ha => by simp [ha]; /-> a : ℕ;  ha : a < P.M  ⊢ x a * (ip u) u * x a = x a * x a * (ip u) u -/ ring
    have e2 : ip (∑ i ∈ s, Eo i f f u) (∑ i ∈ s, Eo i f f u) = ip f f * ip u (∑ i ∈ s, Eo i f f u) := by
      simp only [map_sum, LinearMap.sum_apply, mul_sum, Eo_adj]
      --> ⊢ ∑ x ∈ s, ∑ x_1 ∈ s, (ip u) ((((Eo x_1) f) f) ((((Eo x) f) f) u)) = ∑ i ∈ s, (ip f) f * (ip u) ((((Eo i) f) f) u)
      refine sum_congr rfl fun i hi => (sum_eq_single_of_mem i hi fun j hj n => ?_).trans (by simp [Eo_Eo])
      --> i : Fin 5;  hi : i ∈ s;  j : Fin 5;  hj : j ∈ s;  n : j ≠ i
      --> ⊢ (ip u) ((((Eo j) f) f) ((((Eo i) f) f) u)) = 0
      have := congrArg (ip u) (Eo_anti (an j hj i hi n) n f f f f); rw [map_neg] at this; /-> this : (ip u) ((((Eo j) f) f) ((((Eo i) f) f) u)) = -(ip u) ((((Eo j) f) f) ((((Eo i) f) f) u)) -/ linarith
    refine le_of_le_of_eq ?_ e.symm
    --> ⊢ 0 ≤ (ip f) f * (ip u) u - (ip u) (∑ i ∈ s, (((Eo i) f) f) u)
    generalize ∑ i ∈ s, Eo i f f u = v at e2
    --> v : Bd Conf;  e2 : (ip v) v = (ip f) f * (ip u) v  ⊢ 0 ≤ (ip f) f * (ip u) u - (ip u) v
    have k (t : ℝ) := ip_nonneg (u - t • v)
    --> k : ∀ (t : ℝ), 0 ≤ (ip (u - t • v)) (u - t • v)
    simp only [map_sub, map_smul, LinearMap.sub_apply, LinearMap.smul_apply, smul_eq_mul, e2, ip_comm v u] at k
    --> k : ∀ (t : ℝ), 0 ≤ (ip u) u - t * (ip u) v - t * ((ip u) v - t * ((ip f) f * (ip u) v))
    have d := discrim_le_zero (a := ip f f * ip u v) (b := -2 * ip u v) (c := ip u u) fun t => by linarith [k t]
    --> d : discrim ((ip f) f * (ip u) v) (-2 * (ip u) v) ((ip u) u) ≤ 0
    have p := mul_nonneg (ip_nonneg f) (ip_nonneg u)
    --> p : 0 ≤ (ip f) f * (ip u) u
    unfold discrim at d; by_contra h; push Not at h; nlinarith) h fun a _ b _ => sy a b
  --> this : 0 ≤ fro P.M (fun a b => (if a = b then (ip u) u else 0) - ∑ i ∈ s, P.ga u i a b) U
  rw [fro_sub, fro_id, sub_nonneg, mul_comm] at this
  --> this : fro P.M (fun a b => ∑ i ∈ s, P.ga u i a b) U ≤ trc P.M U * (ip u) u
  refine le_of_eq_of_le ?_ this
  --> ⊢ ∑ i ∈ s, fro P.M U (P.ga u i) = fro P.M (fun a b => ∑ i ∈ s, P.ga u i a b) U
  simp only [fro, sum_mul]; rw [s3 _ _ s]; /-> ⊢ ∑ i ∈ s, ∑ i_1 ∈ range P.M, ∑ j ∈ range P.M, U i_1 j * P.ga u i i_1 j = ∑ c ∈ s, ∑ a ∈ range P.M, ∑ b ∈ range P.M, P.ga u c a b * U a b -/ sums
lemma flip {n A} (h : Numerics.psd n A) {ix : ℕ → ℕ → ℕ} (hx : ∀ a < P.M, ∀ b < P.M, ix a b < n) {u} (i) (T : Finset (Fin 5)) (ni : ∀ j ∈ T, i ≠ j)
    (an : ∀ j ∈ T, ∀ l ∈ T, j ≠ l → Anti j l u) : ∑ j ∈ T, fro4 P.M (fun a b c d => A (ix d a) (ix b c)) (P.Gam u i j) ≤
      fro P.M (fun b d => ∑ a ∈ range P.M, A (ix a b) (ix a d)) (P.ga u i) := by
  let π j := pull (mp_perm (Equiv.swap i j))
  have adj j a b : ip (π j a) b = ip a (π j b) := (hip _ _).uq ((hip a (π j b)).comp (mp_perm (Equiv.swap i j))) fun x => by simp [π, cperm, Function.comp_def]
  have e j (hj : j ∈ T) a b c d : ip (P.E i a b u) (π j (P.E i c d u)) = P.Gam u i j b c d a := by
    have n := ni j hj
    --> h : Numerics.psd n✝ A;  hx : ∀ a < P.M, ∀ b < P.M, ix a b < n✝;  n : i ≠ j
    simp only [Gam, E]; rw [Eo_adj, Eo_comm n]; congr 1; ext x
    --> x : Conf
    --> ⊢ ((((Eo i) (P.f b)) (P.f a)) ((π j) ((((Eo i) (P.f c)) (P.f d)) u))).f x = ((((Eo j) (P.f c)) (P.f a)) ((((Eo i) (P.f b)) (P.f d)) u)).f x
    have k y z : Function.update (Function.update x i y ∘ Equiv.swap i j) i z = Function.update (Function.update x j y) i z := by
      funext a; simp only [Function.update_apply, Function.comp, Equiv.swap_apply_def]; clear * - n; /-> a : Fin 5  ⊢ (if a = i then z else if (if a = i then j else if a = j then i else a) = i then y else x (if a = i then j else if a = j then i else a)) = if a = i then z else if a = j then y else x a -/ grind
    simp [π, Eo_f, cperm, k, n, n.symm, mul_left_comm (P.f a _), integral_const_mul]; /-> ⊢ (P.f b).f (x i) * ((P.f c).f (x j) * ∫ (a_1 : Space), (P.f a).f a_1 * ∫ (y : Space), (P.f d).f y * u.f (Function.update (Function.update x j a_1) i y)) = (P.f c).f (x j) * ((P.f b).f (x i) * ∫ (a_1 : Space), (P.f a).f a_1 * ∫ (y : Space), (P.f d).f y * u.f (Function.update (Function.update x j a_1) i y)) -/ ring
  have sq v c d : ip (v - ∑ j ∈ T, π j v) (P.E i c d u - ∑ j ∈ T, π j (P.E i c d u)) = (T.card + 1) * ip v (P.E i c d u - ∑ j ∈ T, π j (P.E i c d u)) := by
    have k j (hj : j ∈ T) : π j (P.E i c d u - ∑ j ∈ T, π j (P.E i c d u)) = - (P.E i c d u - ∑ j ∈ T, π j (P.E i c d u)) := by
      have a w : π j (π j w) = w := by ext x; /-> x : Conf  ⊢ ((π j) ((π j) w)).f x = w.f x -/ simp [π, cperm, Function.comp_def]
      have b l (hl : l ∈ T.erase j) : π j (π l (P.E i c d u)) = - π l (P.E i c d u) := by
        obtain ⟨n, hl⟩ := mem_erase.1 hl; have n1 := ni j hj; have n2 := ni l hl
        --> h : Numerics.psd n✝ A;  hx : ∀ a < P.M, ∀ b < P.M, ix a b < n✝;  n : l ≠ j;  hl : l ∈ T;  n1 : i ≠ j
        --> n2 : i ≠ l
        ext x; have := Eo_perm (an l hl j hj n) i (P.f c) (P.f d) (x ∘ Equiv.swap i l)
        --> x : Conf
        --> this : ((((Eo i) (P.f c)) (P.f d)) u).f ((x ∘ ⇑(Equiv.swap i l)) ∘ ⇑(Equiv.swap l j)) = -((((Eo ((Equiv.swap l j) i)) (P.f c)) (P.f d)) u).f (x ∘ ⇑(Equiv.swap i l))
        --> ⊢ ((π j) ((π l) ((P.E i c d) u))).f x = (-(π l) ((P.E i c d) u)).f x
        rw [Equiv.swap_apply_of_ne_of_ne n2 n1] at this
        --> this : … = -((((Eo i) (P.f c)) (P.f d)) u).f (x ∘ ⇑(Equiv.swap i l))
        rw [Bd.neg_f]; refine Eq.trans (congrArg (P.E i c d u).f (funext fun a => congrArg x ?_)) this
        --> a : Fin 5  ⊢ (Equiv.swap i j) ((Equiv.swap i l) a) = (Equiv.swap i l) ((Equiv.swap l j) a)
        simp only [Equiv.swap_apply_def]; clear * - n n1 n2; /-> ⊢ (if (if a = i then l else if a = l then i else a) = i then j else if (if a = i then l else if a = l then i else a) = j then i else if a = i then l else if a = l then i else a) = if (if a = l then j else if a = j then l else a) = i then l else if (if a = l then j else if a = j then l else a) = l then i else if a = l then j else if a = j then l else a -/ grind
      rw [← add_sum_erase _ _ hj, map_sub, map_add, map_sum, a, sum_congr rfl b, sum_neg_distrib]; /-> ⊢ (π j) ((P.E i c d) u) - ((P.E i c d) u + -∑ x ∈ T.erase j, (π x) ((P.E i c d) u)) = -((P.E i c d) u - ((π j) ((P.E i c d) u) + ∑ x ∈ T.erase j, (π x) ((P.E i c d) u))) -/ abel
    generalize P.E i c d u - _ = w at k
    --> w : Bd Conf;  k : ∀ j ∈ T, (π j) w = -w  ⊢ (ip (v - ∑ j ∈ T, (π j) v)) w = (↑(#T) + 1) * (ip v) w
    rw [map_sub ip, map_sum ip, LinearMap.sub_apply, LinearMap.sum_apply, sum_congr rfl fun j hj => by rw [adj, k j hj]]; simp; /-> ⊢ (ip v) w + ↑(#T) * (ip v) w = (↑(#T) + 1) * (ip v) w -/ ring
  have := psd_ip h (range P.M ×ˢ range P.M) (fun p => ix p.1 p.2) (fun p h => by simp at h; exact hx _ h.1 _ h.2) fun p => P.E i p.1 p.2 u - ∑ j ∈ T, π j (P.E i p.1 p.2 u)
  --> this : 0 ≤ ∑ p ∈ range P.M ×ˢ range P.M, ∑ q ∈ range P.M ×ˢ range P.M, A (ix p.1 p.2) (ix q.1 q.2) * (ip ((P.E i p.1 p.2) u - ∑ j ∈ T, (π j) ((P.E i p.1 p.2) u))) ((P.E i q.1 q.2) u - ∑ j ∈ T, (π j) ((P.E i q.1 q.2) u))
  simp only [sq, mul_left_comm (A _ _), ← mul_sum] at this
  --> this : 0 ≤ (↑(#T) + 1) * ∑ i_1 ∈ range P.M ×ˢ range P.M, ∑ i_2 ∈ range P.M ×ˢ range P.M, A (ix i_1.1 i_1.2) (ix i_2.1 i_2.2) * (ip ((P.E i i_1.1 i_1.2) u)) ((P.E i i_2.1 i_2.2) u - ∑ j ∈ T, (π j) ((P.E i i_2.1 i_2.2) u))
  have := nonneg_of_mul_nonneg_right this (by positivity)
  --> this : 0 ≤ ∑ i_1 ∈ range P.M ×ˢ range P.M, ∑ i_2 ∈ range P.M ×ˢ range P.M, A (ix i_1.1 i_1.2) (ix i_2.1 i_2.2) * (ip ((P.E i i_1.1 i_1.2) u)) ((P.E i i_2.1 i_2.2) u - ∑ j ∈ T, (π j) ((P.E i i_2.1 i_2.2) u))
  simp only [map_sub, map_sum, mul_sub, sum_sub_distrib, mul_sum, sub_nonneg] at this; rw [s3 _ _ T] at this
  --> this : ∑ c ∈ T, ∑ a ∈ range P.M ×ˢ range P.M, ∑ b ∈ range P.M ×ˢ range P.M, A (ix a.1 a.2) (ix b.1 b.2) * (ip ((P.E i a.1 a.2) u)) ((π c) ((P.E i b.1 b.2) u)) ≤ ∑ x ∈ range P.M ×ˢ range P.M, ∑ x_1 ∈ range P.M ×ˢ range P.M, A (ix x.1 x.2) (ix x_1.1 x_1.2) * (ip ((P.E i x.1 x.2) u)) ((P.E i x_1.1 x_1.2) u)
  simp only [sum_product] at this
  --> this : ∑ x ∈ T, ∑ x_1 ∈ range P.M, ∑ x_2 ∈ range P.M, ∑ x_3 ∈ range P.M, ∑ x_4 ∈ range P.M, A (ix x_1 x_2) (ix x_3 x_4) * (ip ((P.E i x_1 x_2) u)) ((π x) ((P.E i x_3 x_4) u)) ≤ ∑ x ∈ range P.M, ∑ x_1 ∈ range P.M, ∑ x_2 ∈ range P.M, ∑ x_3 ∈ range P.M, A (ix x x_1) (ix x_2 x_3) * (ip ((P.E i x x_1) u)) ((P.E i x_2 x_3) u)
  refine le_of_eq_of_le (sum_congr rfl fun j hj => ?_) (this.trans_eq ?_)
  --> j : Fin 5;  hj : j ∈ T
  --> ⊢ … = ∑ x ∈ range P.M, ∑ x_1 ∈ range P.M, ∑ x_2 ∈ range P.M, ∑ x_3 ∈ range P.M, A (ix x x_1) (ix x_2 x_3) * (ip ((P.E i x x_1) u)) ((π j) ((P.E i x_2 x_3) u))
  · simp only [e j hj, fro4, fro]; /-> ⊢ ∑ x ∈ range P.M, ∑ b ∈ range P.M, ∑ x_1 ∈ range P.M, ∑ x_2 ∈ range P.M, A (ix x_2 x) (ix b x_1) * P.Gam u i j x b x_1 x_2 = ∑ x ∈ range P.M, ∑ x_1 ∈ range P.M, ∑ x_2 ∈ range P.M, ∑ x_3 ∈ range P.M, A (ix x x_1) (ix x_2 x_3) * P.Gam u i j x_1 x_2 x_3 x -/ exact (sum_congr rfl fun _ _ => s3 ..).trans sum_comm
  --> ⊢ ∑ x ∈ range P.M, ∑ x_1 ∈ range P.M, ∑ x_2 ∈ range P.M, ∑ x_3 ∈ range P.M, A (ix x x_1) (ix x_2 x_3) * (ip ((P.E i x x_1) u)) ((P.E i x_2 x_3) u) = …
  simp only [fro, sum_mul]; conv_rhs => rw [s3]
  --> ⊢ … = ∑ c ∈ range P.M, ∑ a ∈ range P.M, ∑ b ∈ range P.M, A (ix c a) (ix c b) * P.ga u i a b
  refine sc fun a ha => sc fun b _ => sum_comm.trans (sc fun d _ => ?_)
  --> a : ℕ;  ha : a < P.M;  b : ℕ;  x✝¹ : b < P.M;  d : ℕ;  x✝ : d < P.M
  --> ⊢ ∑ x ∈ range P.M, A (ix a b) (ix x d) * (ip ((P.E i a b) u)) ((P.E i x d) u) = A (ix a b) (ix a d) * P.ga u i b d
  rw [sc fun c hc => by rw [E, Eo_adj, ← E, EE ok _ _ _ _ ha hc]]; /-> ⊢ ∑ i_1 ∈ range P.M, A (ix a b) (ix i_1 d) * (ip u) (if a = i_1 then (P.E i b d) u else 0) = A (ix a b) (ix a d) * P.ga u i b d -/ simp [apply_ite (ip u), ha, ga]
variable {C : Cert} (ck : C.Ok P) {u : Nf} (c : HasCompactSupport (nv u).f) (p : Pauli 3 (nv u).f) (n1 : ip (nv u) (nv u) = 1)
include ck c p n1
lemma lower (ws : ∀ x y, P.w (x - y) = P.w (y - x)) {χ} (h : P.IsO u χ) :
    5 * P.eps - C.BD 0 0 - 10 * P.q - 3 * C.mu 0 - 2 * C.mu 1 - (P.N 0 0 + 5 * P.w 0) / 2 + nuclearRepulsion nuclei ≤
      Hf u u + 2 * Hf u (∑ i, χ i) + P.lam * autocorrelation sv (nv u) := by
  obtain ⟨G, hG⟩ : ∃ G : Fin 5 → Fin 5 → ℝ, ∀ i j, G i j = fro4 P.M (C.B (sp i) (sp j)) fun a b c d => ip (P.E i a b (nv u)) (P.E j c d (nv u)) := ⟨_, fun _ _ => rfl⟩
  have g0 : P.JJ (nv u) / 2 ≤ ∑ i, ∑ j, G i j + (C.BD 0 0 + ∑ i, fro P.M (fun b d => C.BD 0 (C.ix (sp i) b d)) (P.ga (nv u) i) + ∑ i, fro P.M (fun b d => C.BD (C.ix (sp i) b d) 0) (P.ga (nv u) i)) := by
    let s : Finset (Fin 5 × ℕ × ℕ) := univ ×ˢ range P.M ×ˢ range P.M
    let v (p : Fin 5 × ℕ × ℕ) := P.E p.1 p.2.1 p.2.2 (nv u)
    have a := psd_ip ck.G (insertNone s) (·.elim 0 fun p => C.ix (sp p.1) p.2.1 p.2.2)
      (by rintro (_ | p) h; exacts [ck.n0, by simp [s] at h; exact ck.ix _ (sp_lt _) _ h.1 _ h.2]) (·.elim (nv u) v)
    --> a : 0 ≤ ∑ p ∈ insertNone s, ∑ q ∈ insertNone s, C.BD (p.elim 0 fun p => C.ix (sp p.1) p.2.1 p.2.2) (q.elim 0 fun p => C.ix (sp p.1) p.2.1 p.2.2) * (ip (p.elim (nv u) v)) (q.elim (nv u) v)
    simp only [sum_insertNone, Option.elim, sum_add_distrib, n1, ip_comm (v _) (nv u)] at a
    --> a : 0 ≤ C.BD 0 0 * 1 + ∑ x ∈ s, C.BD (C.ix (sp x.1) x.2.1 x.2.2) 0 * (ip (nv u)) (v x) + (∑ x ∈ s, C.BD 0 (C.ix (sp x.1) x.2.1 x.2.2) * (ip (nv u)) (v x) + ∑ x ∈ s, ∑ x_1 ∈ s, C.BD (C.ix (sp x.1) x.2.1 x.2.2) (C.ix (sp x_1.1) x_1.2.1 x_1.2.2) * (ip (v x)) (v x_1))
    have e A : ∑ i, P.Op i A (nv u) = ∑ p ∈ s, A p.2.1 p.2.2 • v p := by simp only [s, sum_product]; /-> ⊢ ∑ i, P.Op i A (nv u) = ∑ x, ∑ x_1 ∈ range P.M, ∑ x_2 ∈ range P.M, A x_1 x_2 • v (x, x_1, x_2) -/ rfl
    have b : P.JJ (nv u) / 2 = ∑ p ∈ s, ∑ q ∈ s, C.BJ p.2.1 p.2.2 q.2.1 q.2.2 * ip (v p) (v q) := by
      simp only [ck.BJ, sum_mul]; rw [s4]
      --> ⊢ P.JJ (nv u) / 2 = ∑ c ∈ range 3, ∑ d ∈ range 3, ∑ a ∈ s, ∑ b ∈ s, P.N (c + 1) (d + 1) / 2 * P.J c a.2.1 a.2.2 * P.J d b.2.1 b.2.2 * (ip (v a)) (v b)
      simp only [JJ, e, sum_div]; refine sc fun k _ => sc fun l _ => ?_
      --> k : ℕ;  x✝¹ : k < 3;  l : ℕ;  x✝ : l < 3
      --> ⊢ P.N (k + 1) (l + 1) * (ip (∑ p ∈ s, P.J k p.2.1 p.2.2 • v p)) (∑ p ∈ s, P.J l p.2.1 p.2.2 • v p) / 2 = ∑ a ∈ s, ∑ b ∈ s, P.N (k + 1) (l + 1) / 2 * P.J k a.2.1 a.2.2 * P.J l b.2.1 b.2.2 * (ip (v a)) (v b)
      rw [map_sum ip, LinearMap.sum_apply]; simp only [map_sum, map_smul, LinearMap.smul_apply, smul_eq_mul, mul_sum, sum_div]; /-> ⊢ ∑ x ∈ s, ∑ i ∈ s, P.N (k + 1) (l + 1) * (P.J l i.2.1 i.2.2 * (P.J k x.2.1 x.2.2 * (ip (v x)) (v i))) / 2 = … -/ sums
    have g : ∑ i, ∑ j, G i j = ∑ p ∈ s, ∑ q ∈ s, C.B (sp p.1) (sp q.1) p.2.1 p.2.2 q.2.1 q.2.2 * ip (v p) (v q) := by
      simp only [s, sum_product, hG]; /-> ⊢ (∑ x, ∑ x_1, fro4 P.M (C.B (sp x) (sp x_1)) fun a b c d => (ip ((P.E x a b) (nv u))) ((P.E x_1 c d) (nv u))) = ∑ x, ∑ x_1 ∈ range P.M, ∑ x_2 ∈ range P.M, ∑ x_3, ∑ x_4 ∈ range P.M, ∑ x_5 ∈ range P.M, C.B (sp x) (sp x_3) x_1 x_2 x_4 x_5 * (ip (v (x, x_1, x_2))) (v (x_3, x_4, x_5)) -/ exact sum_congr rfl fun i _ => (s3 ..).symm
    have f (A : Fin 5 → ℕ → ℕ → ℝ) : ∑ i, fro P.M (A i) (P.ga (nv u) i) = ∑ p ∈ s, A p.1 p.2.1 p.2.2 * ip (nv u) (v p) := by simp only [s, sum_product]; /-> ⊢ ∑ i, fro P.M (A i) (P.ga (nv u) i) = ∑ x, ∑ x_1 ∈ range P.M, ∑ x_2 ∈ range P.M, A x x_1 x_2 * (ip (nv u)) (v (x, x_1, x_2)) -/ rfl
    rw [b, g, f, f]; simp only [Cert.B, add_mul, sum_add_distrib]; /-> ⊢ ∑ p ∈ s, ∑ q ∈ s, C.BJ p.2.1 p.2.2 q.2.1 q.2.2 * (ip (v p)) (v q) ≤ ∑ x ∈ s, ∑ x_1 ∈ s, C.BD (C.ix (sp x.1) x.2.1 x.2.2) (C.ix (sp x_1.1) x_1.2.1 x_1.2.2) * (ip (v x)) (v x_1) + ∑ p ∈ s, ∑ q ∈ s, C.BJ p.2.1 p.2.2 q.2.1 q.2.2 * (ip (v p)) (v q) + (C.BD 0 0 + ∑ p ∈ s, C.BD 0 (C.ix (sp p.1) p.2.1 p.2.2) * (ip (nv u)) (v p) + ∑ p ∈ s, C.BD (C.ix (sp p.1) p.2.1 p.2.2) 0 * (ip (nv u)) (v p)) -/ linarith
  let Fx i j := fro4 P.M (fun a b c d => if sp i = sp j then 0 else C.Fl (sp i) d a b c) (P.Gam (nv u) i j)
  have g1 i : G i i = fro P.M (fun b d => ∑ a ∈ range P.M, C.B (sp i) (sp i) a b a d) (P.ga (nv u) i) := by
    simp only [hG, fro4, fro, sum_mul]; conv_rhs => rw [s3]
    --> ⊢ ∑ x ∈ range P.M, ∑ b ∈ range P.M, ∑ x_1 ∈ range P.M, ∑ x_2 ∈ range P.M, C.B (sp i) (sp i) x b x_1 x_2 * (ip ((P.E i x b) (nv u))) ((P.E i x_1 x_2) (nv u)) = ∑ c ∈ range P.M, ∑ a ∈ range P.M, ∑ b ∈ range P.M, C.B (sp i) (sp i) c a c b * P.ga (nv u) i a b
    refine sc fun a ha => sc fun b _ => sum_comm.trans (sc fun d _ => ?_)
    --> a : ℕ;  ha : a < P.M;  b : ℕ;  x✝¹ : b < P.M;  d : ℕ;  x✝ : d < P.M
    --> ⊢ ∑ x ∈ range P.M, C.B (sp i) (sp i) a b x d * (ip ((P.E i a b) (nv u))) ((P.E i x d) (nv u)) = C.B (sp i) (sp i) a b a d * P.ga (nv u) i b d
    rw [sc fun c hc => by rw [E, Eo_adj, ← E, EE ok _ _ _ _ ha hc]]; /-> ⊢ ∑ i_1 ∈ range P.M, C.B (sp i) (sp i) a b i_1 d * (ip (nv u)) (if a = i_1 then (P.E i b d) (nv u) else 0) = … -/ simp [apply_ite (ip (nv u)), ha, ga]
  have g2 i j : G i j = fro4 P.M (fun a b c d => C.B (sp i) (sp j) c a b d) (P.Gam (nv u) i j) := by
    simp only [hG, fro4, fro, E, Eo_adj, Gam]; /-> ⊢ ∑ x ∈ range P.M, ∑ b ∈ range P.M, ∑ x_1 ∈ range P.M, ∑ x_2 ∈ range P.M, C.B (sp i) (sp j) x b x_1 x_2 * (ip (nv u)) ((((Eo i) (P.f b)) (P.f x)) ((((Eo j) (P.f x_1)) (P.f x_2)) (nv u))) = ∑ a ∈ range P.M, ∑ b ∈ range P.M, ∑ i_1 ∈ range P.M, ∑ j_1 ∈ range P.M, C.B (sp i) (sp j) i_1 a b j_1 * (ip (nv u)) ((((Eo i) (P.f a)) (P.f i_1)) ((((Eo j) (P.f b)) (P.f j_1)) (nv u))) -/ exact (s3 ..).symm
  have fl {i j} (n : i ≠ j) W : fro4 P.M W (P.Gam (nv u) j i) = fro4 P.M (fun a b c d => W b a d c) (P.Gam (nv u) i j) := by
    simp only [fro4, fro, Gam, E, Eo_comm n]; /-> ⊢ ∑ a ∈ range P.M, ∑ b ∈ range P.M, ∑ i_1 ∈ range P.M, ∑ j_1 ∈ range P.M, W a b i_1 j_1 * (ip (nv u)) ((((Eo j) (P.f a)) (P.f i_1)) ((((Eo i) (P.f b)) (P.f j_1)) (nv u))) = ∑ x ∈ range P.M, ∑ b ∈ range P.M, ∑ x_1 ∈ range P.M, ∑ x_2 ∈ range P.M, W b x x_2 x_1 * (ip (nv u)) ((((Eo j) (P.f b)) (P.f x_2)) ((((Eo i) (P.f x)) (P.f x_1)) (nv u))) -/ exact sum_comm.trans (sc fun _ _ => sc fun _ _ => sum_comm)
  have dd i j D : fro P.M D (P.ga (nv u) i) - fro P.M D (P.PQ (nv u) i j) = fro4 P.M (fun a b c d => if b = d then D a c else 0) (P.Gam (nv u) i j) := by
    simp only [fro4, fro, PQ, mul_sub, sum_sub_distrib, sub_sub_cancel, mul_sum]
    --> ⊢ ∑ x ∈ range P.M, ∑ x_1 ∈ range P.M, ∑ i_1 ∈ range P.M, D x x_1 * P.Gam (nv u) i j x i_1 x_1 i_1 = ∑ x ∈ range P.M, ∑ b ∈ range P.M, ∑ x_1 ∈ range P.M, ∑ x_2 ∈ range P.M, (if b = x_2 then D x x_1 else 0) * P.Gam (nv u) i j x b x_1 x_2
    exact sc fun a _ => sum_comm.trans (sc fun b hb => by simp [hb])
  let T i j := G i j - Fx i j - fro P.M (C.D (sp i) (sp j)) (P.ga (nv u) i) - fro P.M (C.U (sp i) (sp j)) (P.PQ (nv u) i j) -
    C.nu (sp i) (sp j) * (1 - trc P.M (P.ga (nv u) j)) + fro P.M P.Cp (P.PQ (nv u) i j)
  have t1 {i j} (n : i ≠ j) : T i j ≤ G i j - Fx i j - (fro P.M (C.D (sp i) (sp j)) (P.ga (nv u) i) - fro P.M (C.D (sp i) (sp j)) (P.PQ (nv u) i j)) := by
    obtain ⟨a, -, b⟩ := ck.q _ (sp_lt i) _ (sp_lt j)
    --> a : 0 ≤ C.nu (sp i) (sp j)
    --> b : Numerics.psd P.M fun a b => C.D (sp i) (sp j) a b - P.Cp a b + C.U (sp i) (sp j) a b + if a = b then C.nu (sp i) (sp j) else 0
    have b := ga_pos ok b (P.Q j (nv u)) i
    --> b : 0 ≤ fro P.M (fun a b => …) (P.ga (P.Q j (nv u)) i)
    have a := mul_nonneg a (ip_nonneg (P.Q i (P.Q j (nv u))))
    --> a : 0 ≤ C.nu (sp i) (sp j) * (ip (P.Q i (P.Q j (nv u)))) (P.Q i (P.Q j (nv u)))
    rw [Q_norm ok, Q_norm ok, Q_ga ok n, n1] at a
    --> a : 0 ≤ C.nu (sp i) (sp j) * (1 - trc P.M (P.ga (nv u) j) - trc P.M (P.PQ (nv u) i j))
    rw [fro_add, fro_add, fro_sub, fro_id, Q_ga ok n] at b
    --> b : 0 ≤ fro P.M (C.D (sp i) (sp j)) (P.PQ (nv u) i j) - fro P.M P.Cp (P.PQ (nv u) i j) + fro P.M (C.U (sp i) (sp j)) (P.PQ (nv u) i j) + C.nu (sp i) (sp j) * trc P.M (P.PQ (nv u) i j)
    simp only [T]; /-> ⊢ G i j - Fx i j - … - fro P.M (C.U (sp i) (sp j)) (P.PQ (nv u) i j) - C.nu (sp i) (sp j) * (1 - trc P.M (P.ga (nv u) j)) + fro P.M P.Cp (P.PQ (nv u) i j) ≤ G i j - Fx i j - (fro P.M (C.D (sp i) (sp j)) (P.ga (nv u) i) - …) -/ linarith
  have t2 {i j} (n : i ≠ j) {W} (h : 0 ≤ fro4 P.M (C.K W (sp i) (sp j)) (P.Gam (nv u) i j)) : T i j + T j i ≤ fro4 P.M W (P.Gam (nv u) i j) := by
    have a := t1 n; have b := t1 n.symm
    --> a : T i j ≤ G i j - Fx i j - (fro P.M (C.D (sp i) (sp j)) (P.ga (nv u) i) - fro P.M (C.D (sp i) (sp j)) (P.PQ (nv u) i j))
    --> b : T j i ≤ G j i - Fx j i - (fro P.M (C.D (sp j) (sp i)) (P.ga (nv u) j) - fro P.M (C.D (sp j) (sp i)) (P.PQ (nv u) j i))
    rw [g2, dd] at a b; simp only [Fx] at a b; rw [fl n, fl n, fl n] at b
    --> a : T i j ≤ fro4 P.M (fun a b c d => C.B (sp i) (sp j) c a b d) (P.Gam (nv u) i j) - fro4 P.M (fun a b c d => if sp i = sp j then 0 else C.Fl (sp i) d a b c) (P.Gam (nv u) i j) - fro4 P.M (fun a b c d => if b = d then C.D (sp i) (sp j) a c else 0) (P.Gam (nv u) i j)
    --> b : T j i ≤ fro4 P.M (fun a b c d => C.B (sp j) (sp i) d b a c) (P.Gam (nv u) i j) - fro4 P.M (fun a b c d => if sp j = sp i then 0 else C.Fl (sp j) c b a d) (P.Gam (nv u) i j) - fro4 P.M (fun a b c d => if a = c then C.D (sp j) (sp i) b d else 0) (P.Gam (nv u) i j)
    simp only [fro4, fro, Cert.K, add_mul, sub_mul, sum_add_distrib, sum_sub_distrib] at a b h ⊢; /-> ⊢ T i j + T j i ≤ ∑ a ∈ range P.M, ∑ b ∈ range P.M, ∑ i_1 ∈ range P.M, ∑ j_1 ∈ range P.M, W a b i_1 j_1 * P.Gam (nv u) i j a b i_1 j_1 -/ linarith
  have same i j (n : i ≠ j) (s : sp i = sp j) :=
    (t2 n (condP ok c p n fun m h => s ▸ ck.p0 _ (sp_lt i) m (h s))).trans (pair ok c h ck.b0 i j n)
  --> same : ∀ (i j : Fin 5), i ≠ j → sp i = sp j → T i j + T j i ≤ vv i j u u - P.ww (nv u) i j + 2 * (vv i j u (χ i) + vv i j u (χ j)) + P.q * (ip (nv u)) (nv u) + (fro P.M P.Cp (P.PQ (nv u) i j) - 0 * P.tN (nv u) i j) + (fro P.M P.Cp (P.PQ (nv u) j i) - 0 * P.tN (nv u) j i)
  have opp i j (n : i ≠ j) (s : sp i = 0) (t : sp j = 1) :=
    (t2 n (W := C.W1) (condP ok c p n fun m _ => by rw [s, t]; exact ck.p1 m)).trans (pair ok c h ck.b1 i j n)
  --> opp : ∀ (i j : Fin 5), i ≠ j → sp i = 0 → sp j = 1 → T i j + T j i ≤ vv i j u u - P.ww (nv u) i j + 2 * (vv i j u (χ i) + vv i j u (χ j)) + P.q * (ip (nv u)) (nv u) + (fro P.M P.Cp (P.PQ (nv u) i j) - 1 * P.tN (nv u) i j) + (fro P.M P.Cp (P.PQ (nv u) j i) - 1 * P.tN (nv u) j i)
  have un e (he : e < 2) j : ∑ i, (if sp i = e ∧ i ≠ j then fro P.M (C.U e (sp j)) (P.PQ (nv u) i j) else 0) ≤ trc P.M (C.U e (sp j)) * (1 - trc P.M (P.ga (nv u) j)) := by
    rw [← sum_filter, ← n1, ← Q_norm ok, sum_congr rfl fun i hi => by rw [← Q_ga ok (mem_filter.1 hi).2.2]]
    --> ⊢ ∑ i with sp i = e ∧ i ≠ j, fro P.M (C.U e (sp j)) (P.ga (P.Q j (nv u)) i) ≤ trc P.M (C.U e (sp j)) * (ip (P.Q j (nv u))) (P.Q j (nv u))
    refine pauli ok (ck.q _ he _ (sp_lt j)).2.1 (ck.sU _ _) _ fun a ha b hb n x => ?_
    --> a : Fin 5;  ha : a ∈ {a | sp a = e ∧ a ≠ j};  b : Fin 5;  hb : b ∈ {a | sp a = e ∧ a ≠ j};  n : a ≠ b
    --> x : Fin 5 → Space  ⊢ (P.Q j (nv u)).f (x ∘ ⇑(Equiv.swap a b)) = -(P.Q j (nv u)).f x
    simp at ha hb
    --> ha : sp a = e ∧ ¬a = j;  hb : sp b = e ∧ ¬b = j
    have A := anti_of p n (ha.1.trans hb.1.symm)
    --> A : Anti a b (nv u)
    simp [Q, E, Eo_perm A, A x, Equiv.swap_apply_of_ne_of_ne (Ne.symm ha.2) (Ne.symm hb.2)]; /-> ⊢ -(nv u).f x + ∑ x_1 ∈ range P.M, ((((Eo j) (P.f x_1)) (P.f x_1)) (nv u)).f x = ∑ i ∈ range P.M, ((((Eo j) (P.f i)) (P.f i)) (nv u)).f x - (nv u).f x -/ ring
  have on i := add_nonneg (ga_pos ok (ck.o _ (sp_lt i)).2 (nv u) i) (mul_nonneg (sub_nonneg.2 (ck.o _ (sp_lt i)).1) (ip_nonneg (P.Q i (nv u))))
  simp only [fro_add, fro_sub, fro_smul, fro_id, ← g1, Q_norm ok, n1] at on
  have a := sum_nonneg fun i (_ : i ∈ univ) => on i
  have ni i j (h : j ∈ univ.filter fun j => ¬ sp i = sp j) : i ≠ j := fun e => (mem_filter.1 h).2 (congrArg sp e)
  have an i j (h : j ∈ univ.filter fun j => ¬ sp i = sp j) l (k : l ∈ univ.filter fun j => ¬ sp i = sp j) (n : j ≠ l) := anti_of p n (by
    --> i j : Fin 5;  h : j ∈ {j | ¬sp i = sp j};  l : Fin 5;  k : l ∈ {j | ¬sp i = sp j};  n : j ≠ l
    --> ⊢ sp j = sp l
    have := sp_lt i; have := sp_lt j; have := sp_lt l; have := (mem_filter.1 h).2; have := (mem_filter.1 k).2; /-> this✝³ : sp i < 2;  this✝² : sp j < 2;  this✝¹ : sp l < 2;  this✝ : ¬sp i = sp j;  this : ¬sp i = sp l -/ omega)
  --> an : ∀ (i j : Fin 5), j ∈ {j | ¬sp i = sp j} → ∀ l ∈ {j | ¬sp i = sp j}, j ≠ l → Anti j l (nv u)
  have fx : ∑ i, ∑ j, Fx i j ≤ ∑ i, fro P.M (fun b d => ∑ a ∈ range P.M, C.Fl (sp i) a b a d) (P.ga (nv u) i) := sum_le_sum fun i _ => by
    --> i : Fin 5;  x✝ : i ∈ univ
    --> ⊢ ∑ j, Fx i j ≤ fro P.M (fun b d => ∑ a ∈ range P.M, C.Fl (sp i) a b a d) (P.ga (nv u) i)
    refine le_of_eq_of_le ?_ (flip ok (ck.F _ (sp_lt i)) ck.fi i _ (ni i) (an i))
    --> ⊢ ∑ j, Fx i j = ∑ j with ¬sp i = sp j, fro4 P.M (fun a b c d => C.FD (sp i) (C.fi d a) (C.fi b c)) (P.Gam (nv u) i j)
    rw [sum_filter]; refine sum_congr rfl fun j _ => ?_
    --> j : Fin 5;  x✝ : j ∈ univ  ⊢ Fx i j = if ¬sp i = sp j then … else 0
    by_cases h : sp i = sp j <;> simp [Fx, h, fro4, fro, Cert.Fl]
  have f0 i : Fx i i = 0 := by simp [Fx, fro4, fro]
  have tn := sum_le_sum fun i (_ : i ∈ univ) => tailN ok c h ck.tb i _ (ni i) (an i)
  --> tn : ∑ i, (P.eps * (ip (nv u)) (nv u) + fro P.M P.h (P.ga (nv u) i)) ≤ ∑ i, (P.Ki u χ i + ∑ j with ¬sp i = sp j, P.tN (nv u) i j)
  simp only [sum_filter] at tn
  --> tn : … ≤ ∑ x, (P.Ki u χ x + ∑ a, if ¬sp x = sp a then P.tN (nv u) x a else 0)
  have b := sum_le_sum fun j (_ : j ∈ univ) => add_le_add (un 0 (by decide) j) (un 1 (by decide) j)
  --> b : ∑ i, ((∑ i_1, if sp i_1 = 0 ∧ i_1 ≠ i then fro P.M (C.U 0 (sp i)) (P.PQ (nv u) i_1 i) else 0) + ∑ i_1, if sp i_1 = 1 ∧ i_1 ≠ i then fro P.M (C.U 1 (sp i)) (P.PQ (nv u) i_1 i) else 0) ≤ ∑ i, (trc P.M (C.U 0 (sp i)) * (1 - trc P.M (P.ga (nv u) i)) + trc P.M (C.U 1 (sp i)) * (1 - trc P.M (P.ga (nv u) i)))
  have o := onsager ok ws (nv u) c rfl
  --> o : ∑ i, P.Fi (nv u) i - (P.N 0 0 + 5 * P.w 0) / 2 * (ip (nv u)) (nv u) - P.JJ (nv u) / 2 ≤ ∑ i, ∑ j < i, P.ww (nv u) j i
  have k j (t : sp j = 1) := add_le_add (add_le_add (opp 0 j (by revert j; decide) rfl t) (opp 1 j (by revert j; decide) rfl t)) (opp 2 j (by revert j; decide) rfl t)
  have d := add_le_add (add_le_add (k 3 rfl) (k 4 rfl)) (add_le_add (add_le_add (same 0 1 (by decide) rfl) (same 0 2 (by decide) rfl))
    (add_le_add (same 1 2 (by decide) rfl) (same 3 4 (by decide) rfl)))
  rw [hyper ok c h, Hf_split, sum_add_distrib, sum_add_distrib (f := fun i => hh i u (χ i)), pairs5, pairs5 fun j i => vv j i u (χ j) + vv j i u (χ i), autocorrelation]
  rw [pairs5] at o
  --> o : … ≤ P.ww (nv u) 0 1 + P.ww (nv u) 0 2 + P.ww (nv u) 1 2 + P.ww (nv u) 0 3 + P.ww (nv u) 1 3 + P.ww (nv u) 2 3 + P.ww (nv u) 0 4 + P.ww (nv u) 1 4 + P.ww (nv u) 2 4 + P.ww (nv u) 3 4
  --> ⊢ (long)
  simp only [T, Ki, n1, Fin.sum_univ_five, show sp 0 = 0 from rfl, show sp 1 = 0 from rfl, show sp 2 = 0 from rfl, show sp 3 = 1 from rfl, show sp 4 = 1 from rfl,
    sum_range_succ, sum_range_zero, cnt, f0] at a b d o g0 fx tn ⊢
  --> o : P.Fi (nv u) 0 + P.Fi (nv u) 1 + P.Fi (nv u) 2 + P.Fi (nv u) 3 + P.Fi (nv u) 4 - (P.N 0 0 + 5 * P.w 0) / 2 * 1 - P.JJ (nv u) / 2 ≤ …
  --> ⊢ (long)
  simp +decide only [if_true, if_false] at a b tn
  linarith only [a, b, d, o, g0, fx, tn]
end Par
lemma ip_sum_le {X ι} [MeasureSpace X] (s : Finset ι) {f : ι → Bd X} {b : ι → ℝ} (h : ∀ i, ip (f i) (f i) ≤ b i) :
    ip (∑ i ∈ s, f i) (∑ i ∈ s, f i) ≤ s.card * ∑ i ∈ s, b i :=
  ((hip _ _).le ((HI.sum s fun i _ => hip (f i) (f i)).mul s.card) fun x => by
    --> ⊢ (∑ i ∈ s, f i).f x * (∑ i ∈ s, f i).f x ≤ ↑(#s) * ∑ i ∈ s, (f i).f x * (f i).f x
    simpa only [pow_two, Bd.sum_f] using sq_sum_le_card_mul_sum_sq (s := s) (f := (f · x))).trans (by gcongr; /-> i : ι;  a✝ : i ∈ s  ⊢ (ip (f i)) (f i) ≤ b i -/ apply h)
/-- Near the ground state, the commutator drops out. -/
lemma near {P : Par} (ok : P.Ok) {B : ℝ}
    (h : ∀ u χ, HasCompactSupport (nv u).f → Pauli 3 (nv u).f → ip (nv u) (nv u) = 1 → P.IsO u χ → B ≤ Hf u u + 2 * Hf u (∑ i, χ i) + P.lam * autocorrelation sv (nv u))
    {a : ℝ} (ha : a < B - E0) : ∃ ε > 0, ∀ ψ, Sys.IsState ψ → Sys.energy ψ ≤ E0 + ε → a ≤ P.lam * autocorrelation sv ψ := by
  obtain ⟨C, hC⟩ := Hf_bound
  --> C : ℝ
  --> hC : ∀ (u : Nf), (Kin u) u / 4 - C * (ip (nv u)) (nv u) ≤ (Hf u) u ∧ (Hf u) u ≤ 3 / 4 * (Kin u) u + C * (ip (nv u)) (nv u)
  have b (f : ℕ → Bd Space) (R : ℝ) : ∃ D, ∀ i u, ip u u ≤ R →
      ip (∑ a ∈ range P.M, ∑ b ∈ range P.M, P.O a b • Eo i (f a) (P.f b) u) (∑ a ∈ range P.M, ∑ b ∈ range P.M, P.O a b • Eo i (f a) (P.f b) u) ≤ D :=
    ⟨_, fun i u h => ip_sum_le _ fun a => ip_sum_le _ (b := fun b => ip (P.O a b • f a) (P.O a b • f a) * (ip (P.f b) (P.f b) + 1) * R) fun b => by
      --> ha : a✝ < B - E0;  f : ℕ → Bd Space;  R : ℝ;  i : Fin 5;  u : Bd Conf;  h : (ip u) u ≤ R;  a b : ℕ
      --> ⊢ (ip (P.O a b • (((Eo i) (f a)) (P.f b)) u)) (P.O a b • (((Eo i) (f a)) (P.f b)) u) ≤ (ip (P.O a b • f a)) (P.O a b • f a) * ((ip (P.f b)) (P.f b) + 1) * R
      rw [show P.O a b • Eo i (f a) (P.f b) u = Eo i (P.O a b • f a) (P.f b) u by simp]
      --> ⊢ (ip ((((Eo i) (P.O a b • f a)) (P.f b)) u)) ((((Eo i) (P.O a b • f a)) (P.f b)) u) ≤ …
      exact (Eo_bd ..).trans (mul_le_mul_of_nonneg_left h (mul_nonneg (ip_nonneg _) (by linarith [ip_nonneg (P.f b)])))⟩
  choose D hD using b
  --> D : (ℕ → Bd Space) → ℝ → ℝ
  --> hD : ∀ (f : ℕ → Bd Space) (R : ℝ) (i : Fin 5) (u : Bd Conf), (ip u) u ≤ R → (ip (∑ a ∈ range P.M, ∑ b ∈ range P.M, P.O a b • (((Eo i) (f a)) (P.f b)) u)) (∑ a ∈ range P.M, ∑ b ∈ range P.M, P.O a b • (((Eo i) (f a)) (P.f b)) u) ≤ D f R
  obtain ⟨K, hK⟩ : ∃ K, ∀ u χ, ip (nv u) (nv u) = 1 → Hf u u ≤ E0 + 1 → P.IsO u χ → Hf (∑ i, χ i) (∑ i, χ i) - E0 * ip (nv (∑ i, χ i)) (nv (∑ i, χ i)) ≤ K := by
    refine ⟨3 / 4 * ∑ j : Fin 5, ∑ d, (univ : Finset (Fin 5)).card * ∑ i, (if j = i then D (fun a => dr d (P.φ a)) 1 else D P.f (4 * (E0 + 1 + C))) +
      |C - E0| * ((univ : Finset (Fin 5)).card * ∑ i : Fin 5, D P.f 1), fun u χ n e o => ?_⟩
    --> u : Nf;  χ : Fin 5 → Nf;  n : (ip (nv u)) (nv u) = 1;  e : (Hf u) u ≤ E0 + 1;  o : P.IsO u χ
    --> ⊢ … ≤ (3 / 4 * ∑ j, ∑ d, ↑(#univ) * ∑ i, if j = i then D (fun a => (dr d) (P.φ a)) 1 else D P.f (4 * (E0 + 1 + C))) + |C - E0| * (↑(#univ) * ∑ i, D P.f 1)
    refine le_trans (b := 3 / 4 * Kin (∑ i, χ i) (∑ i, χ i) + |C - E0| * ip (nv (∑ i, χ i)) (nv (∑ i, χ i)))
      (by linarith [(hC (∑ i, χ i)).2, mul_le_mul_of_nonneg_right (le_abs_self (C - E0)) (ip_nonneg (nv (∑ i, χ i)))]) ?_
    --> ⊢ 3 / 4 * (Kin (∑ i, χ i)) (∑ i, χ i) + |C - E0| * … ≤ …
    rw [Kin_def]; gcongr 3 / 4 * ∑ j, ∑ d, ?_ + _ * ?_ with j _ d _
    --> j : Fin 5;  a✝¹ : j ∈ univ;  d : Fin 3;  a✝ : d ∈ univ
    --> ⊢ (ip ((nd j d) (∑ i, χ i))) ((nd j d) (∑ i, χ i)) ≤ …
    · rw [map_sum (nd j d)]; refine ip_sum_le _ fun i => ?_
      --> i : Fin 5  ⊢ (ip ((nd j d) (χ i))) ((nd j d) (χ i)) ≤ …
      rw [(o i).2]; split_ifs
      --> h✝ : j = i
      --> ⊢ (ip (∑ a ∈ range P.M, ∑ b ∈ range P.M, P.O a b • (((Eo i) ((dr d) (P.φ a))) (P.f b)) (nv u))) (∑ a ∈ range P.M, ∑ b ∈ range P.M, P.O a b • (((Eo i) ((dr d) (P.φ a))) (P.f b)) (nv u)) ≤ D (fun a => (dr d) (P.φ a)) 1
      · exact hD _ _ _ _ n.le
      --> h✝ : ¬j = i  ⊢ (ip (P.Op i P.O ((nd j d) u))) (P.Op i P.O ((nd j d) u)) ≤ D P.f (4 * (E0 + 1 + C))
      refine hD P.f _ _ _ ((single_le_sum (f := fun d => ip (nd j d u) (nd j d u)) (fun _ _ => ip_nonneg _) (mem_univ d)).trans ((Kin_ge u j).trans ?_))
      --> ⊢ (Kin u) u ≤ 4 * (E0 + 1 + C)
      have := (hC u).1; rw [n] at this; /-> this : (Kin u) u / 4 - C * 1 ≤ (Hf u) u -/ linarith
    --> ⊢ (ip (nv (∑ i, χ i))) (nv (∑ i, χ i)) ≤ ↑(#univ) * ∑ i, D P.f 1
    · rw [map_sum nv]; /-> ⊢ (ip (∑ x, nv (χ x))) (∑ x, nv (χ x)) ≤ ↑(#univ) * ∑ i, D P.f 1 -/ exact ip_sum_le _ fun i => by rw [(o i).1]; /-> i : Fin 5  ⊢ (ip (P.Op i P.O (nv u))) (P.Op i P.O (nv u)) ≤ D P.f 1 -/ exact hD P.f _ _ _ n.le
  obtain ⟨η, e0, he⟩ : ∃ η, 0 < η ∧ a + 3 * η = B - E0 := ⟨(B - E0 - a) / 3, by linarith, by ring⟩
  obtain ⟨t, t0, ht⟩ := exists_pos_mul_lt e0 K
  --> t : ℝ;  t0 : 0 < t;  ht : K * t < η
  refine ⟨min 1 (min η (t * η)), by positivity, ?_⟩
  --> ⊢ ∀ (ψ : (Fin 5 → Space) → ℝ), Sys.IsState ψ → Sys.energy ψ ≤ E0 + min 1 (min η (t * η)) → a ≤ P.lam * autocorrelation sv ψ
  rintro ψ ⟨s, c, p, n⟩ e
  --> ψ : (Fin 5 → Space) → ℝ;  s : ContDiff ℝ (↑⊤) ψ;  c : HasCompactSupport ψ;  p : Sys.Allowed ψ
  --> n : ∫ (x : Fin 5 → Space), ψ x ^ 2 = 1;  e : Sys.energy ψ ≤ E0 + min 1 (min η (t * η))
  obtain ⟨u, rfl⟩ := ccNf s c
  --> u : Nf;  s : ContDiff ℝ (↑⊤) (nv u).f;  c : HasCompactSupport (nv u).f;  p : Sys.Allowed (nv u).f
  --> n : ∫ (x : Fin 5 → Space), (nv u).f x ^ 2 = 1;  e : Sys.energy (nv u).f ≤ E0 + min 1 (min η (t * η))
  --> ⊢ a ≤ P.lam * autocorrelation sv (nv u).f
  obtain ⟨χ, o⟩ := Par.ex_O ok c
  --> χ : Fin 5 → Nf;  o : P.IsO u χ
  rw [norm_eq] at n; rw [energy_eq, ← sub_le_iff_le_add', le_min_iff, le_min_iff] at e
  --> n : (ip (nv u)) (nv u) = 1;  e : (Hf u) u - E0 ≤ 1 ∧ (Hf u) u - E0 ≤ η ∧ (Hf u) u - E0 ≤ t * η
  have h := h u χ c p n o
  --> h : B ≤ (Hf u) u + 2 * (Hf u) (∑ i, χ i) + P.lam * autocorrelation sv (nv u).f
  have k := hK u χ n (by linarith) o
  --> k : (Hf (∑ i, χ i)) (∑ i, χ i) - E0 * (ip (nv (∑ i, χ i))) (nv (∑ i, χ i)) ≤ K
  have z : ip (nv u) (nv (∑ i, χ i)) = 0 := by simp [(o _).1, P.Op_anti ok.aO]
  have v := variational (u - t • ∑ i, χ i) fun i j a b x => by
    --> ha : a✝ < B - E0;  he : a✝ + 3 * η = B - E0;  i j : Fin 5;  a : i ≠ j;  b : ↑i < 3 ↔ ↑j < 3
    --> x : Fin 5 → Space  ⊢ (nv (u - t • ∑ i, χ i)).f (x ∘ ⇑(Equiv.swap i j)) = -(nv (u - t • ∑ i, χ i)).f x
    have A : Anti i j (nv u) := p i j a b
    have : ∑ k, P.Op k P.O (nv u) (x ∘ Equiv.swap i j) = - ∑ k, P.Op k P.O (nv u) x := by
      rw [← (Equiv.swap i j).bijective.sum_comp fun k => P.Op k P.O (nv u) x]; /-> ⊢ ∑ k, (P.Op k P.O (nv u)).f (x ∘ ⇑(Equiv.swap i j)) = -∑ i_1, (P.Op ((Equiv.swap i j) i_1) P.O (nv u)).f x -/ simp [Par.Op, Par.E, Eo_perm A]
    simp [(o _).1, this, A x]; /-> ⊢ -(nv u).f x + t * ∑ k, (P.Op k P.O (nv u)).f x = t * ∑ i, (P.Op i P.O (nv u)).f x - (nv u).f x -/ ring
  --> v : E0 * (ip (nv (u - t • ∑ i, χ i))) (nv (u - t • ∑ i, χ i)) ≤ (Hf (u - t • ∑ i, χ i)) (u - t • ∑ i, χ i)
  generalize ∑ i, χ i = w at *
  --> w : Nf;  h : B ≤ (Hf u) u + 2 * (Hf u) w + P.lam * autocorrelation sv (nv u).f
  --> k : (Hf w) w - E0 * (ip (nv w)) (nv w) ≤ K;  z : (ip (nv u)) (nv w) = 0
  --> v : E0 * (ip (nv (u - t • w))) (nv (u - t • w)) ≤ (Hf (u - t • w)) (u - t • w)
  simp only [map_sub, map_smul, LinearMap.sub_apply, LinearMap.smul_apply, smul_eq_mul, Hf_comm w u, ip_comm (nv w) (nv u), z, n] at v
  --> v : E0 * (1 - t * 0 - t * (0 - t * (ip (nv w)) (nv w))) ≤ (Hf u) u - t * (Hf u) w - t * ((Hf u) w - t * (Hf w) w)
  have : t * Hf u w ≤ t * η := by nlinarith [mul_le_mul_of_nonneg_left k (mul_pos t0 t0).le, mul_lt_mul_of_pos_left ht t0]
  linarith [le_of_mul_le_mul_left this t0]
lemma conclude {lo hi hi' : ℝ} (neg : E0 < 0) (l : hi < hi')
    (a : ∃ ε > 0, ∀ ψ, Sys.IsState ψ → Sys.energy ψ ≤ E0 + ε → lo ≤ autocorrelation sv ψ)
    (b : ∃ ε > 0, ∀ ψ, Sys.IsState ψ → Sys.energy ψ ≤ E0 + ε → autocorrelation sv ψ ≤ hi) : Claim lo ∧ ¬ Claim hi' := by
  obtain ⟨ε, e, b⟩ := b
  --> ε : ℝ;  e : ε > 0
  --> b : ∀ (ψ : (Fin 5 → Space) → ℝ), Sys.IsState ψ → Sys.energy ψ ≤ E0 + ε → autocorrelation sv ψ ≤ hi
  have u : ∀ x ∈ {a | ∃ ε > 0, ∀ ψ, Sys.IsState ψ → Sys.energy ψ ≤ E0 + ε → a ≤ autocorrelation sv ψ}, x ≤ hi := by
    rintro x ⟨δ, d, h⟩
    --> x δ : ℝ;  d : δ > 0
    --> h : ∀ (ψ : (Fin 5 → Space) → ℝ), Sys.IsState ψ → Sys.energy ψ ≤ E0 + δ → x ≤ autocorrelation sv ψ
    have ne : (Sys.energy '' {ψ | Sys.IsState ψ}).Nonempty := Set.nonempty_iff_ne_empty.2 fun h => neg.ne (by rw [E0, Particles.groundEnergy, h, Real.sInf_empty])
    obtain ⟨_, ⟨ψ, s, rfl⟩, k⟩ := Real.lt_sInf_add_pos ne (lt_min e d)
    --> ψ : (Fin 5 → Space) → ℝ;  s : ψ ∈ {ψ | Sys.IsState ψ}
    --> k : Sys.energy ψ < sInf (Sys.energy '' {ψ | Sys.IsState ψ}) + min ε δ
    exact (h ψ s (k.le.trans (add_le_add le_rfl (min_le_right _ _)))).trans (b ψ s (k.le.trans (add_le_add le_rfl (min_le_left _ _))))
  exact ⟨le_csSup ⟨hi, u⟩ a, not_le.2 ((csSup_le ⟨lo, a⟩ u).trans_lt l)⟩
end
section
section ecg
open Matrix
abbrev M5 := Matrix (Fin 5) (Fin 5) ℝ
abbrev V5 := Fin 3 → Fin 5 → ℝ
def xc (x : Conf) : V5 := fun d i => x i d
def gq (C : M5) (b : V5) (x : Conf) := exp (∑ d, (2 * (b d ⬝ᵥ xc x d) - xc x d ⬝ᵥ C *ᵥ xc x d))
lemma gq_pos (C b x) : 0 < gq C b x := Real.exp_pos _
lemma gq_sm (C b) : Sm (gq C b) := by
  have h (i : Fin 5) (d : Fin 3) : ContDiff ℝ (⊤ : ℕ∞) fun x : Conf => x i d := (EuclideanSpace.proj (𝕜 := ℝ) d).contDiff.comp (contDiff_apply ℝ Space i)
  show ContDiff ℝ (⊤ : ℕ∞) fun x : Conf => exp (∑ d, (2 * ∑ i, b d i * x i d - ∑ i, x i d * ∑ j, C i j * x j d))
  exact (ContDiff.sum fun d _ => (contDiff_const.mul (ContDiff.sum fun i _ => contDiff_const.mul (h i d))).sub
    (ContDiff.sum fun i _ => (h i d).mul (ContDiff.sum fun j _ => contDiff_const.mul (h j d)))).exp
lemma gq_mul (A B a b x) : gq (A + B) (a + b) x = gq A a x * gq B b x := by
  simp only [gq, ← Real.exp_add, ← sum_add_distrib, Pi.add_apply, add_dotProduct, add_mulVec, dotProduct_add]; congr 1; /-> ⊢ ∑ x_1, (2 * (a x_1 ⬝ᵥ xc x x_1 + b x_1 ⬝ᵥ xc x x_1) - (xc x x_1 ⬝ᵥ A *ᵥ xc x x_1 + xc x x_1 ⬝ᵥ B *ᵥ xc x x_1)) = ∑ x_1, (2 * a x_1 ⬝ᵥ xc x x_1 - xc x x_1 ⬝ᵥ A *ᵥ xc x x_1 + (2 * b x_1 ⬝ᵥ xc x x_1 - xc x x_1 ⬝ᵥ B *ᵥ xc x x_1)) -/ sums
variable {C : M5} {b μ : V5}
lemma pd_sym (h : C.PosDef) (x y) : x ⬝ᵥ C *ᵥ y = y ⬝ᵥ C *ᵥ x := by
  rw [dotProduct_mulVec, ← mulVec_transpose, show Cᵀ = C from h.1, dotProduct_comm]
lemma gq_shift (h : C.PosDef) (e : ∀ d, C *ᵥ μ d = b d) (x) :
    gq C b x = exp (∑ d, μ d ⬝ᵥ b d) * exp (-∑ d, (xc x d - μ d) ⬝ᵥ C *ᵥ (xc x d - μ d)) := by
  rw [gq, ← Real.exp_add, ← sub_eq_add_neg, ← sum_sub_distrib]; congr 1; refine sum_congr rfl fun d _ => ?_
  --> d : Fin 3;  x✝ : d ∈ univ
  --> ⊢ 2 * b d ⬝ᵥ xc x d - xc x d ⬝ᵥ C *ᵥ xc x d = μ d ⬝ᵥ b d - (xc x d - μ d) ⬝ᵥ C *ᵥ (xc x d - μ d)
  simp only [mulVec_sub, sub_dotProduct, dotProduct_sub, pd_sym h (μ d) (xc x d), e, dotProduct_comm (b d)]; /-> ⊢ 2 * xc x d ⬝ᵥ b d - xc x d ⬝ᵥ C *ᵥ xc x d = μ d ⬝ᵥ b d - (xc x d ⬝ᵥ C *ᵥ xc x d - xc x d ⬝ᵥ b d - (xc x d ⬝ᵥ b d - μ d ⬝ᵥ b d)) -/ ring
lemma ex_mu (h : C.PosDef) (b : Fin 5 → ℝ) : ∃ μ, C *ᵥ μ = b := mulVec_surjective_iff_isUnit.2 h.isUnit b
lemma gq_int0 : ∃ κ > 0, ∀ (C : M5) (b μ : V5), C.PosDef → (∀ d, C *ᵥ μ d = b d) → HI (gq C b) (κ * (exp (∑ d, μ d ⬝ᵥ b d) / p32 C.det)) := by
  let L : Conf ≃L[ℝ] V5 := LinearEquiv.toContinuousLinearEquiv
    { toFun := xc, invFun := fun v i => WithLp.toLp 2 (v · i), map_add' := fun _ _ => rfl, map_smul' := fun _ _ => rfl, left_inv := fun _ => rfl, right_inv := fun _ => rfl }
  have : (volume : Measure V5).IsAddHaarMeasure := Measure.pi.isAddHaarMeasure _
  have m := Measure.isAddLeftInvariant_eq_smul (volume.map L) volume
  --> m : Measure.map (⇑L) volume = (Measure.map (⇑L) volume).addHaarScalarFactor volume • volume
  have p := Measure.addHaarScalarFactor_pos_of_isAddHaarMeasure (volume.map L) volume
  --> p : 0 < (Measure.map (⇑L) volume).addHaarScalarFactor volume
  generalize Measure.addHaarScalarFactor (volume.map L) volume = c at m p
  --> c : NNReal;  m : Measure.map (⇑L) volume = c • volume;  p : 0 < c
  refine ⟨c * (√pi ^ 5) ^ 3, by positivity, fun C b μ h e => HI.of ?_ (by have := p32_pos h.det_pos; /-> C : M5;  b μ : V5;  h : PosDef C;  e : ∀ (d : Fin 3), C *ᵥ μ d = b d;  this : 0 < p32 (det C)  ⊢ ↑c * (√pi ^ 5) ^ 3 * (exp (∑ d, μ d ⬝ᵥ b d) / p32 (det C)) ≠ 0 -/ positivity)⟩
  --> C : M5;  b μ : V5;  h : PosDef C;  e : ∀ (d : Fin 3), C *ᵥ μ d = b d
  --> ⊢ ∫ (x : Conf), gq C b x = ↑c * (√pi ^ 5) ^ 3 * (exp (∑ d, μ d ⬝ᵥ b d) / p32 (det C))
  have k : ∫ v : Fin 5 → ℝ, exp (-(v ⬝ᵥ C *ᵥ v)) = √pi ^ 5 / √C.det := by
    obtain ⟨B, hB⟩ : ∃ B : M5, C = Bᵀ * B := by
      open scoped MatrixOrder in exact CStarAlgebra.nonneg_iff_eq_star_mul_self.1 h.posSemidef.nonneg
    have d : C.det = B.det ^ 2 := by rw [hB, det_mul, det_transpose, pow_two]
    have n : B.det ≠ 0 := fun z => h.det_pos.ne' (by simp [d, z])
    have := integral_map (μ := volume) (toLin' B).continuous_of_finiteDimensional.aemeasurable (f := fun v : Fin 5 → ℝ => ∏ i, exp (-1 * v i ^ 2)) (Continuous.aestronglyMeasurable (by fun_prop))
    --> this : ∫ (y : Fin 5 → ℝ), ∏ i, exp (-1 * y i ^ 2) ∂Measure.map (⇑(toLin' B)) volume = ∫ (x : Fin 5 → ℝ), ∏ i, exp (-1 * (toLin' B) x i ^ 2)
    rw [Real.map_matrix_volume_pi_eq_smul_volume_pi n, integral_smul_measure, integral_fintype_prod_volume_eq_prod (fun _ x => exp (-1 * x ^ 2)), integral_gaussian] at this
    --> this : (ENNReal.ofReal |(det B)⁻¹|).toReal • ∏ i, √(pi / 1) = ∫ (x : Fin 5 → ℝ), ∏ i, exp (-1 * (toLin' B) x i ^ 2)
    refine Eq.trans ?_ (this.symm.trans ?_)
    --> ⊢ ∫ (v : Fin 5 → ℝ), exp (-(v ⬝ᵥ C *ᵥ v)) = ∫ (x : Fin 5 → ℝ), ∏ i, exp (-1 * (toLin' B) x i ^ 2)
    · congr 1; ext v; rw [← Real.exp_sum, hB, ← mulVec_mulVec, dotProduct_mulVec, vecMul_transpose]; /-> v : Fin 5 → ℝ  ⊢ exp (-(B *ᵥ v ⬝ᵥ B *ᵥ v)) = exp (∑ x, -1 * (toLin' B) v x ^ 2) -/ simp [dotProduct, pow_two]
    --> ⊢ (ENNReal.ofReal |(det B)⁻¹|).toReal • ∏ i, √(pi / 1) = √pi ^ 5 / √(det C)
    · simp [d, Real.sqrt_sq_eq_abs]; /-> ⊢ |det B|⁻¹ * √pi ^ 5 = √pi ^ 5 / |det B| -/ ring
  have := integral_map_equiv (μ := volume) L.toHomeomorph.toMeasurableEquiv fun v : V5 => ∏ d, exp (-((v d - μ d) ⬝ᵥ C *ᵥ (v d - μ d)))
  --> this : ∫ (y : V5), ∏ d, exp (-((y d - μ d) ⬝ᵥ C *ᵥ (y d - μ d))) ∂Measure.map (⇑L.toHomeomorph.toMeasurableEquiv) volume = ∫ (x : Conf), ∏ d, exp (-((L.toHomeomorph.toMeasurableEquiv x d - μ d) ⬝ᵥ C *ᵥ (L.toHomeomorph.toMeasurableEquiv x d - μ d)))
  rw [show Measure.map L.toHomeomorph.toMeasurableEquiv volume = _ from m, integral_smul_nnreal_measure,
    integral_fintype_prod_volume_eq_prod fun d v => exp (-((v - μ d) ⬝ᵥ C *ᵥ (v - μ d)))] at this
  --> this : c • ∏ i, ∫ (x : Fin 5 → ℝ), exp (-((x - μ i) ⬝ᵥ C *ᵥ (x - μ i))) = …
  simp only [integral_sub_right_eq_self (fun v => exp (-(v ⬝ᵥ C *ᵥ v))), k] at this
  --> this : c • ∏ x, √pi ^ 5 / √(det C) = …
  simp only [gq_shift h e, integral_const_mul]
  --> ⊢ exp (∑ d, μ d ⬝ᵥ b d) * ∫ (a : Conf), exp (-∑ d, (xc a d - μ d) ⬝ᵥ C *ᵥ (xc a d - μ d)) = …
  generalize exp (∑ d, μ d ⬝ᵥ b d) = E
  --> E : ℝ
  --> ⊢ E * ∫ (a : Conf), exp (-∑ d, (xc a d - μ d) ⬝ᵥ C *ᵥ (xc a d - μ d)) = ↑c * (√pi ^ 5) ^ 3 * (E / p32 (det C))
  simp only [← sum_neg_distrib, Real.exp_sum]
  --> ⊢ E * ∫ (a : Conf), ∏ x, exp (-((xc a x - μ x) ⬝ᵥ C *ᵥ (xc a x - μ x))) = ↑c * (√pi ^ 5) ^ 3 * (E / p32 (det C))
  refine (congrArg (E * ·) this.symm).trans ?_
  --> ⊢ E * c • ∏ x, √pi ^ 5 / √(det C) = ↑c * (√pi ^ 5) ^ 3 * (E / p32 (det C))
  simp only [prod_const, card_univ, Fintype.card_fin, div_pow, NNReal.smul_def, smul_eq_mul]
  --> ⊢ E * (↑c * ((√pi ^ 5) ^ 3 / √(det C) ^ 3)) = ↑c * (√pi ^ 5) ^ 3 * (E / p32 (det C))
  rw [pow_succ √C.det, Real.sq_sqrt h.det_pos.le, p32]; /-> ⊢ E * (↑c * ((√pi ^ 5) ^ 3 / (det C * √(det C)))) = ↑c * (√pi ^ 5) ^ 3 * (E / (det C * √(det C))) -/ ring
def kap := gq_int0.choose
def gI (C : M5) (b μ : V5) := kap * (exp (∑ d, μ d ⬝ᵥ b d) / p32 C.det)
lemma gq_int (h : C.PosDef) (e : ∀ d, C *ᵥ μ d = b d) : HI (gq C b) (gI C b μ) := gq_int0.choose_spec.2 C b μ h e
lemma gq_isB (h : C.PosDef) (b) : IsB (gq C b) := by
  choose μ e using fun d => ex_mu h (b d)
  --> μ : Fin 3 → Fin 5 → ℝ;  e : ∀ (d : Fin 3), C *ᵥ μ d = b d
  refine ⟨⟨(gq_sm C b).continuous.measurable, exp (∑ d, μ d ⬝ᵥ b d), fun x => ?_⟩, (gq_int h e).i⟩
  --> x : Conf  ⊢ |gq C b x| ≤ exp (∑ d, μ d ⬝ᵥ b d)
  rw [abs_of_pos (gq_pos ..), gq_shift h e]
  --> ⊢ exp (∑ d, μ d ⬝ᵥ b d) * exp (-∑ d, (xc x d - μ d) ⬝ᵥ C *ᵥ (xc x d - μ d)) ≤ exp (∑ d, μ d ⬝ᵥ b d)
  exact mul_le_of_le_one_right (Real.exp_nonneg _) (Real.exp_le_one_iff.2 (neg_nonpos.2 (sum_nonneg fun d _ => h.posSemidef.dotProduct_mulVec_nonneg _)))
lemma gq_law (h : C.PosDef) (e : ∀ d, C *ᵥ μ d = b d) {w y} (hy : C *ᵥ y = w) (R : Fin 3 → ℝ) :
    Law (gq C b) (fun x => √(∑ d, (w ⬝ᵥ xc x d - R d) ^ 2)) (gI C b μ) (w ⬝ᵥ y) (∑ d, (w ⬝ᵥ μ d - R d) ^ 2) := by
  have s0 : 0 ≤ w ⬝ᵥ y := by rw [dotProduct_comm, ← hy]; /-> ⊢ 0 ≤ y ⬝ᵥ C *ᵥ y -/ exact h.posSemidef.dotProduct_mulVec_nonneg _
  refine ⟨fun x => (gq_pos ..).le, fun _ => Real.sqrt_nonneg _, (gq_isB h b).M.m, Continuous.measurable (by unfold xc dotProduct; fun_prop), s0, fun t ht => ?_⟩
  --> t : ℝ;  ht : 0 ≤ t
  --> ⊢ HI (fun x => gq C b x * exp (-t * √(∑ d, (w ⬝ᵥ xc x d - R d) ^ 2) ^ 2)) (gI C b μ * kg t (w ⬝ᵥ y) (∑ d, (w ⬝ᵥ μ d - R d) ^ 2))
  have p : 0 < 1 + t * (w ⬝ᵥ y) := by positivity
  have mu v : (C + t • vecMulVec w w) *ᵥ v = C *ᵥ v + (t * (w ⬝ᵥ v)) • w := by simp [add_mulVec, smul_mulVec, vecMulVec_mulVec, smul_smul]
  have dt : (C + t • vecMulVec w w).det = C.det * (1 + t * (w ⬝ᵥ y)) := by
    rw [show C + t • vecMulVec w w = C * (1 + vecMulVec (t • y) w) by simp [mul_add, mul_vecMulVec, hy], det_mul, vecMulVec_eq Unit, det_one_add_replicateCol_mul_replicateRow]; /-> ⊢ det C * (1 + w ⬝ᵥ t • y) = det C * (1 + t * w ⬝ᵥ y) -/ simp
  refine ((gq_int (C := C + t • vecMulVec w w) (b := fun d => b d + (t * R d) • w) (μ := fun d => μ d + (t * (R d - w ⬝ᵥ μ d) / (1 + t * (w ⬝ᵥ y))) • y)
    (h.add_posSemidef ((posSemidef_vecMulVec_self_star w).smul ht)) fun d => ?_).mul (exp (∑ d, -t * R d ^ 2))).cv (fun x => ?_) ?_
  --> d : Fin 3
  --> ⊢ (C + t • vecMulVec w w) *ᵥ (μ d + (t * (R d - w ⬝ᵥ μ d) / (1 + t * w ⬝ᵥ y)) • y) = b d + (t * R d) • w
  · rw [mu, mulVec_add, mulVec_smul, e, hy, add_assoc, ← add_smul, dotProduct_add, dotProduct_smul, smul_eq_mul]; congr 2; field_simp; /-> ⊢ t * (R d - w ⬝ᵥ μ d + (w ⬝ᵥ μ d * (1 + t * w ⬝ᵥ y) + t * (R d - w ⬝ᵥ μ d) * w ⬝ᵥ y)) = t * R d * (1 + t * w ⬝ᵥ y) -/ ring
  --> x : Conf  ⊢ … = exp (∑ d, -t * R d ^ 2) * gq (C + t • vecMulVec w w) (fun d => b d + (t * R d) • w) x
  · rw [Real.sq_sqrt (by positivity)]
    --> ⊢ gq C b x * exp (-t * ∑ d, (w ⬝ᵥ xc x d - R d) ^ 2) = …
    simp only [gq, mu, ← Real.exp_add, mul_sum, ← sum_add_distrib, add_dotProduct, dotProduct_add, dotProduct_smul, smul_dotProduct, smul_eq_mul, dotProduct_comm (xc x _) w]; congr 1; /-> ⊢ ∑ x_1, (2 * b x_1 ⬝ᵥ xc x x_1 - xc x x_1 ⬝ᵥ C *ᵥ xc x x_1 + -t * (w ⬝ᵥ xc x x_1 - R x_1) ^ 2) = ∑ x_1, (-t * R x_1 ^ 2 + (2 * (b x_1 ⬝ᵥ xc x x_1 + t * R x_1 * w ⬝ᵥ xc x x_1) - (xc x x_1 ⬝ᵥ C *ᵥ xc x x_1 + t * w ⬝ᵥ xc x x_1 * w ⬝ᵥ xc x x_1))) -/ sums
  --> ⊢ gI C b μ * … = exp (∑ d, -t * R d ^ 2) * gI (C + t • vecMulVec w w) (fun d => b d + (t * R d) • w) fun d => μ d + (t * (R d - w ⬝ᵥ μ d) / (1 + t * w ⬝ᵥ y)) • y
  · have yb d : y ⬝ᵥ b d = w ⬝ᵥ μ d := by rw [← e, pd_sym h, hy, dotProduct_comm]
    simp only [gI, kg, dt, p32_mul h.det_pos.le]
    --> ⊢ kap * (exp (∑ d, μ d ⬝ᵥ b d) / p32 (det C)) * (exp (-((t * ∑ d, (w ⬝ᵥ μ d - R d) ^ 2) / (1 + t * w ⬝ᵥ y))) / p32 (1 + t * w ⬝ᵥ y)) = exp (∑ d, -t * R d ^ 2) * (kap * (exp (∑ x, (μ x + (t * (R x - w ⬝ᵥ μ x) / (1 + t * w ⬝ᵥ y)) • y) ⬝ᵥ (b x + (t * R x) • w)) / (p32 (det C) * p32 (1 + t * w ⬝ᵥ y))))
    rw [mul_left_comm (exp _), mul_assoc kap, div_mul_div_comm, ← mul_div_assoc (exp _), ← Real.exp_add, ← Real.exp_add]; congr 3
    --> ⊢ ∑ d, μ d ⬝ᵥ b d + -… = ∑ d, -t * R d ^ 2 + ∑ x, …
    simp only [add_dotProduct, dotProduct_add, dotProduct_smul, smul_dotProduct, smul_eq_mul, yb, dotProduct_comm y w, dotProduct_comm (μ _) w, Fin.sum_univ_three]
    field_simp; ring
lemma gq_pd (h : C.PosDef) (b i d) : pd i d (gq C b) = fun x => -2 * (C i ⬝ᵥ xc x d - b d i) * gq C b x := by
  refine (gq_sm C b).pd_eq fun x => ?_
  --> x : Conf  ⊢ HasDerivAt (fun t => gq C b (x + t • dv i d)) (-2 * (C i ⬝ᵥ xc x d - b d i) * gq C b x) 0
  have e (t : ℝ) : gq C b (x + t • dv i d) = gq C b x * exp (-2 * (C i ⬝ᵥ xc x d - b d i) * t - C i i * t ^ 2) := by
    have k c : xc (x + t • dv i d) c = if c = d then xc x c + t • Pi.single i 1 else xc x c := by
      ext j; /-> j : Fin 5  ⊢ xc (x + t • dv i d) c j = (if c = d then xc x c + t • Pi.single i 1 else xc x c) j -/ by_cases a : c = d <;> by_cases b : j = i <;> simp [xc, dv, ee, a, b]
    rw [gq, gq, ← Real.exp_add]; congr 1
    --> ⊢ ∑ d_1, (2 * b d_1 ⬝ᵥ xc (x + t • dv i d) d_1 - xc (x + t • dv i d) d_1 ⬝ᵥ C *ᵥ xc (x + t • dv i d) d_1) = ∑ d, (2 * b d ⬝ᵥ xc x d - xc x d ⬝ᵥ C *ᵥ xc x d) + …
    rw [← sub_eq_iff_eq_add', ← sum_sub_distrib, Fintype.sum_eq_single d fun c n => by rw [k, if_neg n, sub_self], k, if_pos rfl]
    --> ⊢ 2 * b d ⬝ᵥ (xc x d + t • Pi.single i 1) - (xc x d + t • Pi.single i 1) ⬝ᵥ C *ᵥ (xc x d + t • Pi.single i 1) - … = -2 * (C i ⬝ᵥ xc x d - b d i) * t - C i i * t ^ 2
    simp only [mulVec_add, add_dotProduct, dotProduct_add, pd_sym h (xc x d) (t • _)]
    --> ⊢ 2 * (b d ⬝ᵥ xc x d + b d ⬝ᵥ t • Pi.single i 1) - (xc x d ⬝ᵥ C *ᵥ xc x d + t • Pi.single i 1 ⬝ᵥ C *ᵥ xc x d + (t • Pi.single i 1 ⬝ᵥ C *ᵥ xc x d + t • Pi.single i 1 ⬝ᵥ C *ᵥ t • Pi.single i 1)) - … = …
    simp [mulVec]; /-> ⊢ 2 * (b d ⬝ᵥ xc x d + t * b d i) - (xc x d ⬝ᵥ C *ᵥ xc x d + t * (fun j => C i j) ⬝ᵥ xc x d + (t * (fun j => C i j) ⬝ᵥ xc x d + t * (t * C i i))) - … = -(2 * (C i ⬝ᵥ xc x d - b d i) * t) - C i i * t ^ 2 -/ ring
  simp only [e]
  --> ⊢ HasDerivAt (fun t => gq C b x * exp (-2 * (C i ⬝ᵥ xc x d - b d i) * t - C i i * t ^ 2)) … 0
  exact (((((hasDerivAt_id' (0:ℝ)).const_mul _).fun_sub ((hasDerivAt_pow 2 0).const_mul _)).exp).const_mul _).congr_deriv (by simp; /-> ⊢ gq C b x * (2 * (C i ⬝ᵥ xc x d - b d i)) = 2 * (C i ⬝ᵥ xc x d - b d i) * gq C b x -/ ring)
lemma gq_nice (h : C.PosDef) (b) : ∃ u : Nf, (nv u).f = gq C b := by
  refine mkNf (gq_sm C b) (gq_isB h b) fun i d => ?_
  --> i : Fin 5;  d : Fin 3  ⊢ IsB (pd i d (gq C b))
  have e (t : ℝ) x : gq C (fun c => b c + (if c = d then t / 2 else 0) • C i) x = exp (t * (C i ⬝ᵥ xc x d)) * gq C b x := by
    rw [gq, gq, ← Real.exp_add]; congr 1
    --> ⊢ ∑ d_1, (2 * (b d_1 + (if d_1 = d then t / 2 else 0) • C i) ⬝ᵥ xc x d_1 - xc x d_1 ⬝ᵥ C *ᵥ xc x d_1) = t * C i ⬝ᵥ xc x d + ∑ d, (2 * b d ⬝ᵥ xc x d - xc x d ⬝ᵥ C *ᵥ xc x d)
    simp only [add_dotProduct, smul_dotProduct]; simp [mul_add, sum_add_distrib]; /-> ⊢ ∑ x_1, 2 * b x_1 ⬝ᵥ xc x x_1 + 2 * (t / 2 * C i ⬝ᵥ xc x d) - ∑ x_1, xc x x_1 ⬝ᵥ C *ᵥ xc x x_1 = t * C i ⬝ᵥ xc x d + (∑ x_1, 2 * b x_1 ⬝ᵥ xc x x_1 - ∑ x_1, xc x x_1 ⬝ᵥ C *ᵥ xc x x_1) -/ ring
  obtain ⟨G, B, l⟩ : ∃ G, IsB G ∧ ∀ x, |(C i ⬝ᵥ xc x d) * gq C b x| ≤ G x :=
    ⟨_, (funext (e 1) ▸ gq_isB h _).add (funext (e (-1)) ▸ gq_isB h _), fun x => by
      --> x : Conf
      --> ⊢ |C i ⬝ᵥ xc x d * gq C b x| ≤ exp (1 * C i ⬝ᵥ xc x d) * gq C b x + exp (-1 * C i ⬝ᵥ xc x d) * gq C b x
      rw [abs_mul, abs_of_pos (gq_pos ..), ← add_mul]; refine mul_le_mul_of_nonneg_right ?_ (gq_pos ..).le
      --> ⊢ |C i ⬝ᵥ xc x d| ≤ exp (1 * C i ⬝ᵥ xc x d) + exp (-1 * C i ⬝ᵥ xc x d)
      generalize C i ⬝ᵥ xc x d = y
      --> y : ℝ  ⊢ |y| ≤ exp (1 * y) + exp (-1 * y)
      rw [abs_le]; /-> ⊢ -(exp (1 * y) + exp (-1 * y)) ≤ y ∧ y ≤ exp (1 * y) + exp (-1 * y) -/ constructor <;> linarith [Real.add_one_le_exp (1 * y), Real.add_one_le_exp (-1 * y), Real.exp_pos (1 * y), Real.exp_pos (-1 * y)]⟩
  have m : Measurable fun x => (C i ⬝ᵥ xc x d) * gq C b x := (Continuous.mul (by unfold xc dotProduct; fun_prop) (gq_sm C b).continuous).measurable
  have : IsB _ := ⟨⟨m, B.M.b.imp fun _ k x => (l x).trans ((le_abs_self _).trans (k x))⟩, B.i.mono' m.aestronglyMeasurable (ae_of_all _ l)⟩
  --> this : IsB fun x => C i ⬝ᵥ xc x d * gq C b x
  rw [gq_pd h]
  --> ⊢ IsB fun x => -2 * (C i ⬝ᵥ xc x d - b d i) * gq C b x
  convert ((IsM.const (-2)).mulB this).add ((IsM.const (2 * b d i)).mulB (gq_isB h b)) using 2; /-> x✝ : Conf  ⊢ -2 * (C i ⬝ᵥ xc x✝ d - b d i) * gq C b x✝ = -2 * (C i ⬝ᵥ xc x✝ d * gq C b x✝) + 2 * b d i * gq C b x✝ -/ ring
def det4 (C : ℕ → ℕ → ℝ) (a b c d p q r s : ℕ) :=
  (C a p * C b q - C a q * C b p) * (C c r * C d s - C c s * C d r) - (C a p * C b r - C a r * C b p) * (C c q * C d s - C c s * C d q) +
  (C a p * C b s - C a s * C b p) * (C c q * C d r - C c r * C d q) + (C a q * C b r - C a r * C b q) * (C c p * C d s - C c s * C d p) -
  (C a q * C b s - C a s * C b q) * (C c p * C d r - C c r * C d p) + (C a r * C b s - C a s * C b r) * (C c p * C d q - C c q * C d p)
def cof (C : ℕ → ℕ → ℝ) (i j : ℕ) := if j ≤ i then det4 C ((i+1)%5) ((i+2)%5) ((i+3)%5) ((i+4)%5) ((j+1)%5) ((j+2)%5) ((j+3)%5) ((j+4)%5) else 0
def det5 (C : ℕ → ℕ → ℝ) := ∑ j ∈ range 5, C 4 j * cof C 4 j
def inv5 (C : ℕ → ℕ → ℝ) (i j : ℕ) := cof C (max i j) (min i j) / det5 C
def toM (C : ℕ → ℕ → ℝ) : M5 := .of fun i j => C i j
def toV (b : ℕ → ℕ → ℝ) : V5 := fun d i => b d i
lemma det5_eq (C) : (toM C).det = det5 C := by
  simp [det_succ_row_zero, Fin.sum_univ_succ, toM, Fin.succAbove, det5, sum_range_succ, cof, det4]; ring
lemma inv5_eq {C : ℕ → ℕ → ℝ} (h : (toM C).PosDef) : toM C * toM (inv5 C) = 1 := by
  have n := det5_eq C ▸ h.det_pos.ne'
  --> n : det5 C ≠ 0
  have s (i j : ℕ) (a : j < i) (b : i < 5) : C i j = C j i := congrFun₂ h.1 ⟨j, by omega⟩ ⟨i, b⟩
  ext i j
  --> i j : Fin 5  ⊢ (toM C * toM (inv5 C)) i j = 1 i j
  simp only [mul_apply, toM, of_apply, inv5, ← mul_div_assoc, ← sum_div]; rw [div_eq_iff n]
  --> ⊢ ∑ i_1, C ↑i ↑i_1 * cof C (max ↑i_1 ↑j) (min ↑i_1 ↑j) = 1 i j * det5 C
  fin_cases i <;> fin_cases j <;> simp [Fin.sum_univ_five, det5, sum_range_succ, cof, det4, s 1 0, s 2 0, s 2 1, s 3 0, s 3 1, s 3 2, s 4 0, s 4 1, s 4 2, s 4 3] <;> ring
def elem (E : ℝ) (A B a b : ℕ → ℕ → ℝ) :=
  let C := fun i j => A i j + B i j
  let I := inv5 C
  let μ := fun d i => ∑ j ∈ range 5, I i j * (a d j + b d j)
  exp (∑ d ∈ range 3, ∑ i ∈ range 5, μ d i * (a d i + b d i)) / p32 (det5 C) *
  (∑ i ∈ range 5, (3 * ∑ j ∈ range 5, A i j * ∑ k ∈ range 5, I j k * B i k +
    2 * ∑ d ∈ range 3, (∑ j ∈ range 5, A i j * μ d j - a d i) * (∑ j ∈ range 5, B i j * μ d j - b d i) -
    ∑ n ∈ range 3, (nuc n).k * cou (I i i) ((μ 0 i - (nuc n).x) ^ 2 + (μ 1 i - (nuc n).y) ^ 2 + μ 2 i ^ 2) +
    ∑ j ∈ range i, cou (I j j - I j i - (I i j - I i i)) (∑ d ∈ range 3, (μ d j - μ d i) ^ 2)) - E)
def He (E : ℝ) : Nf →ₗ[ℝ] Nf →ₗ[ℝ] ℝ := Hf - (E + nuclearRepulsion nuclei) • ip.compl₁₂ nv nv
lemma He_def (E u v) : He E u v = Hf u v - (E + nuclearRepulsion nuclei) * ip (nv u) (nv v) := rfl
lemma elem_eq (E) {A B a b} (hA : (toM A).PosDef) (hB : (toM B).PosDef) {u v : Nf} (hu : (nv u).f = gq (toM A) (toV a)) (hv : (nv v).f = gq (toM B) (toV b)) :
    He E u v = kap * elem E A B a b := by
  unfold elem; extract_lets C I μ
  --> C I μ : ℕ → ℕ → ℝ  ⊢ (long)
  have h : (toM C).PosDef := hA.add hB
  have y w : toM C *ᵥ toM I *ᵥ w = w := by rw [mulVec_mulVec, inv5_eq h, one_mulVec]
  have e d : toM C *ᵥ toV μ d = (toV a + toV b) d := by
    rw [← y ((toV a + toV b) d)]; /-> ⊢ toM C *ᵥ toV μ d = toM C *ᵥ toM I *ᵥ (toV a + toV b) d -/ congr 1
  have L w R := gq_law h e (y w) R
  --> L : ∀ (w : Fin 5 → ℝ) (R : Fin 3 → ℝ), Law (gq (toM C) (toV a + toV b)) (fun x => √(∑ d, (w ⬝ᵥ xc x d - R d) ^ 2)) (gI (toM C) (toV a + toV b) (toV μ)) (w ⬝ᵥ toM I *ᵥ w) (∑ d, (w ⬝ᵥ toV μ d - R d) ^ 2)
  --> ⊢ (long)
  have pr x : nv u x * nv v x = gq (toM C) (toV a + toV b) x := by rw [hu, hv, ← gq_mul]; /-> ⊢ gq (toM A + toM B) (toV a + toV b) x = gq (toM C) (toV a + toV b) x -/ rfl
  have sy (w z) : w ⬝ᵥ toM I *ᵥ z = z ⬝ᵥ toM I *ᵥ w := by
    have := pd_sym h (toM I *ᵥ z) (toM I *ᵥ w); /-> this : toM I *ᵥ z ⬝ᵥ toM C *ᵥ toM I *ᵥ w = toM I *ᵥ w ⬝ᵥ toM C *ᵥ toM I *ᵥ z -/ rwa [y, y, dotProduct_comm, dotProduct_comm _ z] at this
  have ps {w} (n : w ≠ 0) : 0 < w ⬝ᵥ toM I *ᵥ w := by
    have := h.dotProduct_mulVec_pos (x := toM I *ᵥ w) fun z => n (by rw [← y w, z, mulVec_zero])
    --> this : 0 < star (toM I *ᵥ w) ⬝ᵥ toM C *ᵥ toM I *ᵥ w
    rwa [y, dotProduct_comm] at this
  have g := gq_int h e
  --> g : HI (gq (toM C) (toV a + toV b)) (gI (toM C) (toV a + toV b) (toV μ))  ⊢ (long)
  rw [← mul_assoc, show kap * _ = gI (toM C) (toV a + toV b) (toV μ) by simp only [gI, det5_eq, sum_range]; /-> ⊢ kap * (exp (∑ i, ∑ i_1, μ ↑i ↑i_1 * (a ↑i ↑i_1 + b ↑i ↑i_1)) / p32 (det5 C)) = kap * (exp (∑ d, toV μ d ⬝ᵥ (toV a + toV b) d) / p32 (det5 C)) -/ rfl]
  generalize gI _ _ _ = G at g L
  --> G : ℝ;  g : HI (gq (toM C) (toV a + toV b)) G
  --> L : ∀ (w : Fin 5 → ℝ) (R : Fin 3 → ℝ), Law (gq (toM C) (toV a + toV b)) … G (w ⬝ᵥ toM I *ᵥ w) (∑ d, (w ⬝ᵥ toV μ d - R d) ^ 2)
  --> ⊢ ((He E) u) v = G * (∑ i ∈ range 5, (3 * ∑ j ∈ range 5, A i j * ∑ k ∈ range 5, I j k * B i k + 2 * ∑ d ∈ range 3, (∑ j ∈ range 5, A i j * μ d j - a d i) * (∑ j ∈ range 5, B i j * μ d j - b d i) - ∑ n ∈ range 3, (nuc n).k * cou (I i i) ((μ 0 i - (nuc n).x) ^ 2 + (μ 1 i - (nuc n).y) ^ 2 + μ 2 i ^ 2) + ∑ j ∈ range i, cou (I j j - I j i - (I i j - I i i)) (∑ d ∈ range 3, (μ d j - μ d i) ^ 2)) - E)
  clear_value μ I
  rw [He_def, Hf_split, (hip _ _).uq g pr, mul_sub, mul_sum, sum_range, sum_congr rfl fun i _ => ?_]
  · rw [show ∀ x n : ℝ, x + n * G - (E + n) * G = x - G * E from fun _ _ => by ring]
  --> i : Fin 5;  x✝ : i ∈ univ
  --> ⊢ hh i u v + ∑ j < i, vv j i u v = G * (3 * ∑ j ∈ range 5, A (↑i) j * ∑ k ∈ range 5, I j k * B (↑i) k + 2 * ∑ d ∈ range 3, (∑ j ∈ range 5, A (↑i) j * μ d j - a d ↑i) * (∑ j ∈ range 5, B (↑i) j * μ d j - b d ↑i) - ∑ n ∈ range 3, (nuc n).k * cou (I ↑i ↑i) ((μ 0 ↑i - (nuc n).x) ^ 2 + (μ 1 ↑i - (nuc n).y) ^ 2 + μ 2 ↑i ^ 2) + ∑ j ∈ range ↑i, cou (I j j - I j ↑i - (I (↑i) j - I ↑i ↑i)) (∑ d ∈ range 3, (μ d j - μ d ↑i) ^ 2))
  rw [mul_add]; congr 1
  --> ⊢ hh i u v = G * (… - …)
  · refine ((hhd i u v).uq ((((L (toM A i + toM B i) fun d => a d i + b d i).sq.sub (L (toM A i - toM B i) fun d => a d i - b d i).sq).mul (1/2)).sub
      (HI.sum (range 3) fun n _ => ((L (Pi.single i 1) ((nuc n).c ·)).inv (ps (by simp))).mul (nuc n).k)) fun x => ?_).trans ?_
    --> x : Conf
    --> ⊢ hd i u v x = 1 / 2 * (gq (toM C) (toV a + toV b) x * √(∑ d, ((toM A i + toM B i) ⬝ᵥ xc x d - (a ↑d ↑i + b ↑d ↑i)) ^ 2) ^ 2 - gq (toM C) (toV a + toV b) x * √(∑ d, ((toM A i - toM B i) ⬝ᵥ xc x d - (a ↑d ↑i - b ↑d ↑i)) ^ 2) ^ 2) - ∑ i_1 ∈ range 3, (nuc i_1).k * (gq (toM C) (toV a + toV b) x * (√(∑ d, (Pi.single i 1 ⬝ᵥ xc x d - (nuc i_1).c.ofLp d) ^ 2))⁻¹)
    · rw [hd]; congr 1
      --> ⊢ 1 / 2 * ∑ d, ((nd i d) u).f x * ((nd i d) v).f x = …
      · rw [← pr]; simp only [nd_f, hu, hv, gq_pd hA, gq_pd hB]
        --> ⊢ 1 / 2 * ∑ x_1, -2 * (toM A i ⬝ᵥ xc x x_1 - toV a x_1 i) * gq (toM A) (toV a) x * (-2 * (toM B i ⬝ᵥ xc x x_1 - toV b x_1 i) * gq (toM B) (toV b) x) = 1 / 2 * (gq (toM A) (toV a) x * gq (toM B) (toV b) x * … - gq (toM A) (toV a) x * gq (toM B) (toV b) x * …)
        rw [Real.sq_sqrt (by positivity), Real.sq_sqrt (by positivity)]
        --> ⊢ … = 1 / 2 * (… * ∑ d, … - … * ∑ d, …)
        simp only [Fin.sum_univ_three, add_dotProduct, sub_dotProduct, toV]; ring
      --> ⊢ ∑ A ∈ range 3, (nuc A).k * (‖x i - (nuc A).c‖⁻¹ * ((nv u).f x * (nv v).f x)) = …
      · simp [pr, EuclideanSpace.norm_eq, xc, mul_comm]
    · rw [mul_sub G]; congr 1
      --> ⊢ 1 / 2 * (G * (3 / 2 * (toM A i + toM B i) ⬝ᵥ toM I *ᵥ (toM A i + toM B i) + ∑ d, ((toM A i + toM B i) ⬝ᵥ toV μ d - (a ↑d ↑i + b ↑d ↑i)) ^ 2) - G * (3 / 2 * (toM A i - toM B i) ⬝ᵥ toM I *ᵥ (toM A i - toM B i) + ∑ d, ((toM A i - toM B i) ⬝ᵥ toV μ d - (a ↑d ↑i - b ↑d ↑i)) ^ 2)) = G * (… + …)
      · simp only [mulVec_add, mulVec_sub, add_dotProduct, sub_dotProduct, dotProduct_add, dotProduct_sub, sy (toM B i) (toM A i), sum_range, Fin.sum_univ_three]
        simp only [dotProduct, mulVec, toM, toV, of_apply]; ring
      --> ⊢ ∑ i_1 ∈ range 3, (nuc i_1).k * (G * cou (Pi.single i 1 ⬝ᵥ toM I *ᵥ Pi.single i 1) (∑ d, (Pi.single i 1 ⬝ᵥ toV μ d - (nuc i_1).c.ofLp d) ^ 2)) = G * …
      · simp [mul_sum, Fin.sum_univ_three, toM, toV, Ga.c, show ∀ n, (nuc n).z = 0 from fun _ => rfl, mul_left_comm]
  --> ⊢ ∑ j < i, vv j i u v = G * …
  · rw [mul_sum, ← Nat.Iio_eq_range, ← Fin.map_valEmbedding_Iio, sum_map]
    --> ⊢ ∑ j < i, vv j i u v = ∑ x < i, G * cou (I (Fin.valEmbedding x) (Fin.valEmbedding x) - I (Fin.valEmbedding x) ↑i - (I (↑i) (Fin.valEmbedding x) - I ↑i ↑i)) (∑ d ∈ range 3, (μ d (Fin.valEmbedding x) - μ d ↑i) ^ 2)
    refine sum_congr rfl fun j hj => ?_
    --> j : Fin 5;  hj : j ∈ Iio i
    --> ⊢ vv j i u v = G * cou (I (Fin.valEmbedding j) (Fin.valEmbedding j) - I (Fin.valEmbedding j) ↑i - (I (↑i) (Fin.valEmbedding j) - I ↑i ↑i)) (∑ d ∈ range 3, (μ d (Fin.valEmbedding j) - μ d ↑i) ^ 2)
    have n := (mem_Iio.1 hj).ne
    --> n : j ≠ i
    refine ((hvv n u v).uq ((L (Pi.single j 1 - Pi.single i 1) 0).inv (ps fun z => by simpa [n] using congrFun z j)) fun x => ?_).trans ?_
    --> x : Conf
    --> ⊢ ‖x j - x i‖⁻¹ * ((nv u).f x * (nv v).f x) = gq (toM C) (toV a + toV b) x * (√(∑ d, ((Pi.single j 1 - Pi.single i 1) ⬝ᵥ xc x d - 0 d) ^ 2))⁻¹
    · simp [pr, EuclideanSpace.norm_eq, xc, mul_comm]
    --> ⊢ G * cou ((Pi.single j 1 - Pi.single i 1) ⬝ᵥ toM I *ᵥ (Pi.single j 1 - Pi.single i 1)) (∑ d, ((Pi.single j 1 - Pi.single i 1) ⬝ᵥ toV μ d - 0 d) ^ 2) = …
    · congr 2
      --> ⊢ (Pi.single j 1 - Pi.single i 1) ⬝ᵥ … = … - …
      · simp [mulVec_sub, toM]; /-> ⊢ I ↑j ↑j - I ↑i ↑j - (I ↑j ↑i - I ↑i ↑i) = I ↑j ↑j - I ↑j ↑i - (I ↑i ↑j - I ↑i ↑i) -/ try ring
      --> ⊢ ∑ d, … = ∑ d ∈ range 3, …
      · simp [sum_range, toV]
def Rel (σ : Equiv.Perm (Fin 5)) (u v : Nf) := ∀ x, nv v x = nv u (x ∘ σ)
lemma He_rel (E) {σ u v a b} (h : Rel σ u a) (k : Rel σ v b) : He E a b = He E u v := by
  have D {u a} (h : Rel σ u a) i d x : pd (σ i) d (nv a) x = pd i d (nv u) (x ∘ σ) := by
    refine (a.sm.ld _ d x).unique ((u.sm.ld i d (x ∘ σ)).congr_of_eventuallyEq (.of_forall fun t => ?_))
    --> t : ℝ  ⊢ (fun t => (nv a).f (x + t • dv (σ i) d)) t = (fun t => (nv u).f (x ∘ ⇑σ + t • dv i d)) t
    simp only [h _]; congr 1; funext j; /-> j : Fin 5  ⊢ ((x + t • dv (σ i) d) ∘ ⇑σ) j = (x ∘ ⇑σ + t • dv i d) j -/ simp [dv, Pi.single_apply]
  have P (x : Conf) : Sys.potential (x ∘ σ) = Sys.potential x := by
    have e (x : Conf) : ∑ i, ∑ j ∈ Iio i, ‖x j - x i‖⁻¹ = (∑ i, ∑ j, ‖x j - x i‖⁻¹) / 2 := by
      rw [pairs5 fun j i => ‖x j - x i‖⁻¹]
      --> ⊢ ‖x 0 - x 1‖⁻¹ + ‖x 0 - x 2‖⁻¹ + ‖x 1 - x 2‖⁻¹ + ‖x 0 - x 3‖⁻¹ + ‖x 1 - x 3‖⁻¹ + ‖x 2 - x 3‖⁻¹ + ‖x 0 - x 4‖⁻¹ + ‖x 1 - x 4‖⁻¹ + ‖x 2 - x 4‖⁻¹ + ‖x 3 - x 4‖⁻¹ = (∑ i, ∑ j, ‖x j - x i‖⁻¹) / 2
      simp [Fin.sum_univ_five, norm_sub_rev (x 4), norm_sub_rev _ (x 0), norm_sub_rev (x 3) (x 1), norm_sub_rev (x 3) (x 2), norm_sub_rev (x 2) (x 1)]; /-> ⊢ … = (‖x 0 - x 1‖⁻¹ + ‖x 0 - x 2‖⁻¹ + ‖x 0 - x 3‖⁻¹ + ‖x 0 - x 4‖⁻¹ + (‖x 0 - x 1‖⁻¹ + ‖x 1 - x 2‖⁻¹ + ‖x 1 - x 3‖⁻¹ + ‖x 1 - x 4‖⁻¹) + (‖x 0 - x 2‖⁻¹ + ‖x 1 - x 2‖⁻¹ + ‖x 2 - x 3‖⁻¹ + ‖x 2 - x 4‖⁻¹) + (‖x 0 - x 3‖⁻¹ + ‖x 1 - x 3‖⁻¹ + ‖x 2 - x 3‖⁻¹ + ‖x 3 - x 4‖⁻¹) + (‖x 0 - x 4‖⁻¹ + ‖x 1 - x 4‖⁻¹ + ‖x 2 - x 4‖⁻¹ + ‖x 3 - x 4‖⁻¹)) / 2 -/ ring
    simp only [pot_eq, sum_add_distrib, e]; congr 2
    --> ⊢ (∑ i, ∑ j, ‖(x ∘ ⇑σ) j - (x ∘ ⇑σ) i‖⁻¹) / 2 = (∑ i, ∑ j, ‖x j - x i‖⁻¹) / 2
    · congr 1; /-> ⊢ ∑ i, ∑ j, ‖(x ∘ ⇑σ) j - (x ∘ ⇑σ) i‖⁻¹ = ∑ i, ∑ j, ‖x j - x i‖⁻¹ -/ exact Fintype.sum_equiv σ _ _ fun i => Fintype.sum_equiv σ _ _ fun j => rfl
    --> ⊢ ∑ x_1, ∑ A ∈ range 3, -(nuc A).k * ‖(x ∘ ⇑σ) x_1 - (nuc A).c‖⁻¹ = ∑ x_1, ∑ A ∈ range 3, -(nuc A).k * ‖x x_1 - (nuc A).c‖⁻¹
    · exact Fintype.sum_equiv σ _ _ fun j => rfl
  rw [He_def, He_def, (hip (nv a) (nv b)).uq ((hip (nv u) (nv v)).comp (mp_perm σ)) fun x => by rw [h, k]; rfl]; congr 1
  --> ⊢ (Hf a) b = (Hf u) v
  refine (hHf a b).uq ((hHf u v).comp (mp_perm σ)) fun x => ?_
  --> x : Conf
  --> ⊢ 1 / 2 * ∑ i, ∑ d, pd i d (nv a).f x * pd i d (nv b).f x + Sys.potential x * ((nv a).f x * (nv b).f x) = 1 / 2 * ∑ i, ∑ d, pd i d (nv u).f (cperm σ x) * pd i d (nv v).f (cperm σ x) + Sys.potential (cperm σ x) * ((nv u).f (cperm σ x) * (nv v).f (cperm σ x))
  rw [← σ.bijective.sum_comp]; /-> ⊢ 1 / 2 * ∑ i, ∑ d, pd (σ i) d (nv a).f x * pd (σ i) d (nv b).f x + … = … -/ simp only [D h, D k, h x, k x, cperm, P]
def pm (p i : ℕ) := if i < 3 then (p + (1 + p / 3 % 2) * i) % 3 else if p < 6 then i else 7 - i
def sgn (p : ℕ) : ℝ := if (p / 3 + p / 6) % 2 = 0 then 1 else -1
lemma pm_lt : ∀ (p : Fin 12) (i : Fin 5), pm p i < 5 := by decide
def pf (p : Fin 12) (i : Fin 5) : Fin 5 := ⟨pm p i, pm_lt p i⟩
lemma pf_bij : ∀ p, (pf p).Bijective := by decide +kernel
lemma pf_mul : ∀ p q : Fin 12, ∃ r : Fin 12, (∀ i, pf r i = pf q (pf p i)) ∧ (r.1 / 3 + r / 6) % 2 = (p.1 / 3 + p / 6 + (q.1 / 3 + q / 6)) % 2 := by decide +kernel
lemma pf_inj : ∀ p q, (∀ i, pf p i = pf q i) → p = q := by decide +kernel
lemma pf_swap : ∀ i j : Fin 5, i ≠ j → (i.val < 3 ↔ j.val < 3) → ∃ p : Fin 12, (∀ k, pf p k = Equiv.swap i j k) ∧ (p.1 / 3 + p / 6) % 2 ≠ 0 := by decide +kernel
lemma sum_tri (n) (f : ℕ → ℕ → ℝ) (s : ∀ i j, f i j = f j i) : ∑ i ∈ range n, ∑ j ∈ range n, f i j = ∑ i ∈ range n, (f i i + 2 * ∑ j ∈ range i, f i j) := …  -- left out, as it's much like another proof
lemma upper {n : ℕ} {E : ℝ} {A b : ℕ → ℕ → ℕ → ℝ} {c : ℕ → ℝ} {H : ℕ → ℕ → ℝ} (s : ∀ k i j, A k i j = A k j i)
    (p : ∀ k < n, Numerics.psd 5 fun i j => A k i j - if i = j then 0.0001 else 0)
    (hH : ∀ k l, H k l = c k * c l * ∑ p ∈ range 12, sgn p * elem E (A k) (fun i j => A l (pm p i) (pm p j)) (b k) fun d i => b l d (pm p i))
    (h : ∑ k ∈ range n, (H k k + 2 * ∑ l ∈ range k, H k l) < 0) : E0 < E + nuclearRepulsion nuclei := by
  have pA k (hk : k < n) : (toM (A k)).PosDef := .of_dotProduct_mulVec_pos (by ext i j; exact s k j i) fun x n => by
    --> p : ∀ k < n✝, Numerics.psd 5 fun i j => A k i j - if i = j then 1e-4 else 0
    --> h : ∑ k ∈ range n✝, (H k k + 2 * ∑ l ∈ range k, H k l) < 0;  k : ℕ;  hk : k < n✝;  x : Fin 5 → ℝ
    --> n : x ≠ 0  ⊢ 0 < star x ⬝ᵥ toM (A k) *ᵥ x
    have := psd_fam (p k hk) univ (fun i : Fin 5 => i) (by simp) x
    --> this : 0 ≤ ∑ p, ∑ q, (A k ↑p ↑q - if ↑p = ↑q then 1e-4 else 0) * (x p * x q)
    have z : 0 < ∑ i, x i * x i := dotProduct_star_self_pos_iff.2 n
    simp [sub_mul, Fin.val_inj, ← mul_sum] at this
    --> this : 1e-4 * ∑ i, x i * x i ≤ ∑ x_1, ∑ x_2, A k ↑x_1 ↑x_2 * (x x_1 * x x_2)
    refine (lt_of_lt_of_le (by positivity) this).trans_eq ?_
    --> ⊢ ∑ x_1, ∑ x_2, A k ↑x_1 ↑x_2 * (x x_1 * x x_2) = star x ⬝ᵥ toM (A k) *ᵥ x
    simp only [dotProduct, mulVec, mul_sum, toM, of_apply, star_trivial]; /-> ⊢ ∑ x_1, ∑ x_2, A k ↑x_1 ↑x_2 * (x x_1 * x x_2) = ∑ i, ∑ i_1, x i * (A k ↑i ↑i_1 * x i_1) -/ sums
  have pB (k : Fin n) (p : Fin 12) : (toM fun i j => A k (pm p i) (pm p j)).PosDef := (pA k k.2).submatrix (pf_bij p).1
  choose u hu using fun k : Fin n => gq_nice (pA k k.2) (toV (b k))
  --> u : Fin n → Nf;  hu : ∀ (k : Fin n), (nv (u k)).f = gq (toM (A ↑k)) (toV (b ↑k))
  choose v hv using fun k p => gq_nice (pB k p) (toV fun d i => b k d (pm p i))
  --> v : Fin n → Fin 12 → Nf
  --> hv : ∀ (k : Fin n) (p : Fin 12), (nv (v k p)).f = gq (toM fun i j => A (↑k) (pm (↑p) i) (pm (↑p) j)) (toV fun d i => b (↑k) d (pm (↑p) i))
  let σ p : Equiv.Perm (Fin 5) := .ofBijective _ (pf_bij p)
  have r1 k p : Rel (σ p) (v k p) (u k) := fun x => by
    --> k : Fin n;  p : Fin 12;  x : Conf  ⊢ (nv (u k)).f x = (nv (v k p)).f (x ∘ ⇑(σ p))
    rw [hu, hv, gq, gq]; congr 1; refine sum_congr rfl fun d _ => congrArg₂ (2 * · - ·) ?_ ?_ <;> symm
    --> d : Fin 3;  x✝ : d ∈ univ
    --> ⊢ toV (fun d i => b (↑k) d (pm (↑p) i)) d ⬝ᵥ xc (x ∘ ⇑(σ p)) d = toV (b ↑k) d ⬝ᵥ xc x d
    · exact Fintype.sum_equiv (σ p) _ _ fun j => rfl
    --> d : Fin 3;  x✝ : d ∈ univ
    --> ⊢ xc (x ∘ ⇑(σ p)) d ⬝ᵥ (toM fun i j => A (↑k) (pm (↑p) i) (pm (↑p) j)) *ᵥ xc (x ∘ ⇑(σ p)) d = xc x d ⬝ᵥ toM (A ↑k) *ᵥ xc x d
    · exact Fintype.sum_equiv (σ p) _ _ fun i => congrArg₂ (· * ·) rfl ((σ p).bijective.sum_comp fun j => A k (σ p i) j * x j d)
  let Ψ (k : ℕ) : Nf := if h : k < n then c k • ∑ p : Fin 12, sgn p • v ⟨k, h⟩ p else 0
  have r2 k p : Rel (σ p) (Ψ k) (sgn p • Ψ k) := fun x => by
    --> k : ℕ;  p : Fin 12;  x : Conf  ⊢ (nv (sgn ↑p • Ψ k)).f x = (nv (Ψ k)).f (x ∘ ⇑(σ p))
    simp only [Ψ]; split_ifs with h; swap; /-> h : ¬k < n  ⊢ (nv (sgn ↑p • 0)).f x = (nv 0).f (x ∘ ⇑(σ p)) -/ · simp
    --> h : k < n
    --> ⊢ (nv (sgn ↑p • c k • ∑ p, sgn ↑p • v ⟨k, h⟩ p)).f x = (nv (c k • ∑ p, sgn ↑p • v ⟨k, h⟩ p)).f (x ∘ ⇑(σ p))
    choose r a e using pf_mul p
    --> r : Fin 12 → Fin 12;  a : ∀ (q : Fin 12) (i : Fin 5), pf (r q) i = pf q (pf p i)
    --> e : ∀ (q : Fin 12), (↑(r q) / 3 + ↑(r q) / 6) % 2 = (↑p / 3 + ↑p / 6 + (↑q / 3 + ↑q / 6)) % 2
    simp only [map_smul, map_sum, Bd.smul_f, Bd.sum_f, mul_sum]
    --> ⊢ ∑ i, sgn ↑p * (c k * (sgn ↑i * (nv (v ⟨k, h⟩ i)).f x)) = ∑ i, c k * (sgn ↑i * (nv (v ⟨k, h⟩ i)).f (x ∘ ⇑(σ p)))
    refine Fintype.sum_bijective r (Finite.injective_iff_bijective.1 fun q q' z => pf_inj _ _ ((pf_bij p).2.forall.2 fun i => by rw [← a, ← a, z])) _ _ fun q => ?_
    --> q : Fin 12
    --> ⊢ sgn ↑p * (c k * (sgn ↑q * (nv (v ⟨k, h⟩ q)).f x)) = c k * (sgn ↑(r q) * (nv (v ⟨k, h⟩ (r q))).f (x ∘ ⇑(σ p)))
    have := (r1 ⟨k, h⟩ q (x ∘ (σ q).symm)).symm.trans (r1 _ (r q) _)
    --> this : (nv (v ⟨k, h⟩ q)).f ((x ∘ ⇑(Equiv.symm (σ q))) ∘ ⇑(σ q)) = (nv (v ⟨k, h⟩ (r q))).f ((x ∘ ⇑(Equiv.symm (σ q))) ∘ ⇑(σ (r q)))
    rw [show (x ∘ (σ q).symm) ∘ σ q = x by funext; simp, show (x ∘ (σ q).symm) ∘ σ (r q) = x ∘ σ p from funext fun i => congrArg x ((σ q).symm_apply_eq.2 (a q i))] at this
    --> this : (nv (v ⟨k, h⟩ q)).f x = (nv (v ⟨k, h⟩ (r q))).f (x ∘ ⇑(σ p))
    have e := e q
    --> e : (↑(r q) / 3 + ↑(r q) / 6) % 2 = (↑p / 3 + ↑p / 6 + (↑q / 3 + ↑q / 6)) % 2
    rw [this]; unfold sgn; /-> ⊢ (if (↑p / 3 + ↑p / 6) % 2 = 0 then 1 else -1) * (c k * ((if (↑q / 3 + ↑q / 6) % 2 = 0 then 1 else -1) * …)) = c k * ((if (↑(r q) / 3 + ↑(r q) / 6) % 2 = 0 then 1 else -1) * (nv (v ⟨k, h⟩ (r q))).f (x ∘ ⇑(σ p))) -/ split_ifs <;> first | omega | ring
  have el k (hk : k < n) l (hl : l < n) : He E (Ψ k) (Ψ l) = 12 * kap * H k l := by
    have e (p : Fin 12) : sgn p * He E (v ⟨k, hk⟩ p) (Ψ l) = He E (u ⟨k, hk⟩) (Ψ l) := by
      rw [← He_rel E (r1 _ p) (r2 l p), map_smul]; unfold sgn; /-> ⊢ (if (↑p / 3 + ↑p / 6) % 2 = 0 then 1 else -1) * (if (↑p / 3 + ↑p / 6) % 2 = 0 then 1 else -1) • ((He E) (u ⟨k, hk⟩)) (Ψ l) = ((He E) (u ⟨k, hk⟩)) (Ψ l) -/ split_ifs <;> simp
    rw [show Ψ k = _ from dif_pos hk]
    --> ⊢ ((He E) (c k • ∑ p, sgn ↑p • v ⟨k, hk⟩ p)) (Ψ l) = 12 * kap * H k l
    simp only [map_smul, map_sum, LinearMap.smul_apply, LinearMap.sum_apply, smul_eq_mul, e, sum_const, card_univ, Fintype.card_fin, nsmul_eq_mul]
    --> ⊢ c k * (↑12 * ((He E) (u ⟨k, hk⟩)) (Ψ l)) = 12 * kap * H k l
    rw [show Ψ l = _ from dif_pos hl, hH, sum_range]
    --> ⊢ c k * (↑12 * ((He E) (u ⟨k, hk⟩)) (c l • ∑ p, sgn ↑p • v ⟨l, hl⟩ p)) = 12 * kap * (c k * c l * ∑ i, sgn ↑i * elem E (A k) (fun i_1 j => A l (pm (↑i) i_1) (pm (↑i) j)) (b k) fun d i_1 => b l d (pm (↑i) i_1))
    simp only [map_smul, map_sum, smul_eq_mul, mul_sum, fun p => elem_eq E (pA k hk) (pB ⟨l, hl⟩ p) (hu ⟨k, hk⟩) (hv _ _)]; /-> ⊢ ∑ i, c k * (↑12 * (c l * (sgn ↑i * (kap * …)))) = ∑ i, 12 * kap * (c k * c l * (sgn ↑i * elem E (A k) (fun i_1 j => A l (pm (↑i) i_1) (pm (↑i) j)) (b k) fun d i_1 => b l d (pm (↑i) i_1))) -/ sums
  have V := variational (∑ k ∈ range n, Ψ k) fun i j a b x => by
    --> hH : ∀ (k l : ℕ), H k l = c k * c l * ∑ p ∈ range 12, sgn p * elem E (A k) (fun i j => A l (pm p i) (pm p j)) (b✝ k) fun d i => b✝ l d (pm p i)
    --> hu : ∀ (k : Fin n), (nv (u k)).f = gq (toM (A ↑k)) (toV (b✝ ↑k))
    --> hv : ∀ (k : Fin n) (p : Fin 12), (nv (v k p)).f = gq … (toV fun d i => b✝ (↑k) d (pm (↑p) i))
    --> i j : Fin 5;  a : i ≠ j;  b : ↑i < 3 ↔ ↑j < 3;  x : Fin 5 → Space
    --> ⊢ (nv (∑ k ∈ range n, Ψ k)).f (x ∘ ⇑(Equiv.swap i j)) = -(nv (∑ k ∈ range n, Ψ k)).f x
    obtain ⟨p, e, s⟩ := pf_swap i j a b
    --> p : Fin 12;  e : ∀ (k : Fin 5), pf p k = (Equiv.swap i j) k;  s : (↑p / 3 + ↑p / 6) % 2 ≠ 0
    rw [← show ⇑(σ p) = Equiv.swap i j from funext e]
    --> ⊢ (nv (∑ k ∈ range n, Ψ k)).f (x ∘ ⇑(σ p)) = -(nv (∑ k ∈ range n, Ψ k)).f x
    simp only [map_sum, Bd.sum_f, ← r2 _ p x, sgn, if_neg s]; /-> ⊢ ∑ x_1 ∈ range n, (nv (-1 • Ψ x_1)).f x = -∑ i ∈ range n, (nv (Ψ i)).f x -/ simp
  --> V : E0 * (ip (nv (∑ k ∈ range n, Ψ k))) (nv (∑ k ∈ range n, Ψ k)) ≤ (Hf (∑ k ∈ range n, Ψ k)) (∑ k ∈ range n, Ψ k)
  have : He E (∑ k ∈ range n, Ψ k) (∑ k ∈ range n, Ψ k) < 0 := by
    refine lt_of_eq_of_lt ?_ (mul_neg_of_pos_of_neg (mul_pos (by norm_num : (0:ℝ) < 12) (show 0 < kap from gq_int0.choose_spec.1)) h)
    --> ⊢ … = 12 * kap * ∑ k ∈ range n, (H k k + 2 * ∑ l ∈ range k, H k l)
    rw [map_sum (He E), LinearMap.sum_apply]; simp only [map_sum]
    --> ⊢ ∑ x ∈ range n, ∑ x_1 ∈ range n, ((He E) (Ψ x)) (Ψ x_1) = …
    rw [sum_tri _ _ fun i j => by rw [He_def, He_def, Hf_comm, ip_comm], mul_sum]
    --> ⊢ ∑ i ∈ range n, (((He E) (Ψ i)) (Ψ i) + 2 * ∑ j ∈ range i, ((He E) (Ψ i)) (Ψ j)) = ∑ i ∈ range n, 12 * kap * (H i i + 2 * ∑ l ∈ range i, H i l)
    exact sc fun k hk => by rw [el k hk k hk, sc fun l hl => el k hk l (hl.trans hk), ← mul_sum]; /-> k : ℕ;  hk : k < n  ⊢ 12 * kap * H k k + 2 * (12 * kap * ∑ i ∈ range k, H k i) = 12 * kap * (H k k + 2 * ∑ l ∈ range k, H k l) -/ ring
  rw [He_def] at this
  --> this : (Hf (∑ k ∈ range n, Ψ k)) (∑ k ∈ range n, Ψ k) - (E + nuclearRepulsion nuclei) * (ip (nv (∑ k ∈ range n, Ψ k))) (nv (∑ k ∈ range n, Ψ k)) < 0
  exact lt_of_mul_lt_mul_right (V.trans_lt (sub_neg.1 this)) (ip_nonneg _)
end ecg
end
section
lemma f_dim (F : Facts) : (((8 : ℕ) ≤ Numerics.«zM») ∧ ((Numerics.«zM» ≤ Numerics.«zN») ∧ (Numerics.«zP» ≤ Numerics.«zN»))) := F.1
lemma f_e1 (F : Facts) : (∀ «k» : ℕ, «k» < (Numerics.«dE») → (Numerics.psd (5 : ℕ) fun «i» «j» : ℕ => ((Numerics.«zeA» «k» «i» «j») - (if («i» = «j») then (0.0001 : ℝ) else (0 : ℝ))))) := F.2.1
lemma f_e2 (F : Facts) : ((((∑ «k» ∈ Finset.range (Numerics.«dE»), (Numerics.«zeR» «k»))) < (0 : ℝ)) ∧ ((Numerics.«zEu») < (-(9 : ℝ)))) := F.2.2.1
lemma f_par (F : Facts) : (((0 : ℝ) < (Numerics.«ztT»)) ∧ (((0 : ℝ) < (Numerics.«ztU»)) ∧ (((0 : ℝ) < (Numerics.«zcL»)) ∧ (((0 : ℝ) < (Numerics.«zaH»)) ∧ (((0 : ℝ) < (Numerics.«zk0»)) ∧ (((0 : ℝ) < (Numerics.«ztg»)) ∧ (((0 : ℝ) < (Numerics.«zah»)) ∧ ((0 : ℝ) < (Numerics.«zk2»))))))))) := F.2.2.2.1
lemma f_gok (F : Facts) : (∀ «m» : ℕ, «m» < (7 : ℕ) → (((0 : ℝ) < (Numerics.«zG0» «m»)) ∧ (∀ «j» : ℕ, «j» < (Numerics.«zGn» (min «m» (3 : ℕ))) → (((0 : ℝ) ≤ (Numerics.«zGw» «m» «j»)) ∧ ((0 : ℝ) < (Numerics.«zGt» (min «m» (3 : ℕ)) «j»)))))) := F.2.2.2.2.1
lemma f_m1 (F : Facts) : (∀ «i» : ℕ, «i» < (Numerics.«dR» (0 : ℕ)) → (∀ «e» : ℕ, «e» < (2 : ℕ) → ((1 : ℝ) ≤ (((Numerics.«zGv» (0 : ℕ) (Numerics.«zx» «i»)) - ((Numerics.«zGd» (0 : ℕ) (Numerics.«zx» «i»)) * ((Numerics.«zx» («i» + «e»)) - (Numerics.«zx» «i»)))) * (((Numerics.«zx» («i» + «e»)) / (2 : ℝ)) + (Numerics.«zk2»)))))) := F.2.2.2.2.2.1
lemma f_m2 (F : Facts) : (((1 : ℝ) / (Numerics.«zG0» (0 : ℕ))) ≤ ((Numerics.«zx» (Numerics.«dR» (0 : ℕ))) / (2 : ℝ))) := F.2.2.2.2.2.2.1
lemma f_m3 (F : Facts) : (∀ «s» : ℕ, «s» < (2 : ℕ) → (((0 : ℝ) ≤ (Numerics.«zma» «s»)) ∧ ((((((1 : ℝ) / (Numerics.«zG0» ((1 : ℕ) + «s»))) + ((1 : ℝ) / (Numerics.«zG0» (Numerics.«zgm» «s» (0 : ℕ))))) + ((1 : ℝ) / (Numerics.«zG0» (Numerics.«zgm» «s» (1 : ℕ))))) ≤ ((((Numerics.«zma» «s») * … (the rest restates the numerics in Lean)
lemma f_k1 (F : Facts) : (∀ «k» : ℕ, «k» < (4 : ℕ) → (∀ «l» : ℕ, «l» < (Numerics.«zkn» «k») → ((0 : ℝ) ≤ (Numerics.«zkt» «k» «l»)))) := F.2.2.2.2.2.2.2.2.1
lemma f_k2 (F : Facts) : (((Numerics.«zkn» (3 : ℕ)) = (3 : ℕ)) ∧ (∀ «l» : ℕ, «l» < (3 : ℕ) → (((0 : ℝ) < (Numerics.«zkt» (3 : ℕ) «l»)) ∧ ((0 : ℝ) ≤ (Numerics.«zkc» (3 : ℕ) «l»))))) := F.2.2.2.2.2.2.2.2.2.1
lemma f_k3 (F : Facts) : (∀ «i» : ℕ, «i» < ((Numerics.«dR» (2 : ℕ)) + (1 : ℕ)) → (((0 : ℝ) < (Numerics.«zs» «i»)) ∧ (((0 : ℝ) < (Numerics.«ze0» «i»)) ∧ ((((|((Numerics.«zkv» (1 : ℕ) «i») - ((Numerics.«zb» «i») / (Numerics.«zs» «i»)))|) + (Numerics.«zke» (1 : ℕ) «i»)) ^ (2 : ℕ)) ≤ ((Numerics.«ze0» «i») * ((((Numerics.«zkv» (2 : ℕ) «i») - (Numerics.«zke» (2 : ℕ) «i»)) - (((Numerics.«zb» «i») ^ (2 : ℕ)) / (Numerics.«zs» «i»))) - (Numerics.«zb» «i»))))))) := F.2.2.2.2.2.2.2.2.2.2.1
lemma f_k4 (F : Facts) : ((0 : ℝ) ≤ (Numerics.«zkk»)) := F.2.2.2.2.2.2.2.2.2.2.2.1

-- Left out here: 23 repetitive declarations (f_ga, f_oa, f_nr, …, f_fin).
open Numerics
def gA (a : ℕ) : Ga := ⟨zgk a, zga a, zgx a, zgy a, zgz a⟩
def oA (k l : ℕ) : Ga := ⟨zok k l, zoa k l, zox k l, zoy k l, zoz k l⟩
def pA (k l : ℕ) : Ga := (oA k l).conv (2 * zkt 3 (l / 2))
def GM (m : ℕ) : Gm := ⟨zGn (min m 3), zG0 m, zGw m, zGt (min m 3)⟩
def Hv := lc zN fun a => (gA a).H
def phB (k : ℕ) : Bd Space := ∑ l ∈ range 6, zom (l / 2) • (pA k l).B
def kr (k : ℕ) (r : ℝ) := ∑ l ∈ range (zkn k), zkc k l * exp (-zkt k l * r ^ 2)
def orb (i : ℕ) : H1 := lc zP (fun a => (gA a).H) (zC · i)
def eH (s i : ℕ) := Hv (zCe s · i)
def c1 (m l : ℕ) : Ga := ⟨1, zca m l, zcx m l, zcy m l, zcz m l⟩
def c2 (m l : ℕ) : Ga := ⟨zck m l, zca m l, zcx m l, zcy m l, zcz m l⟩
def gem (m : ℕ) : B2 := ∑ l ∈ range zng, mulOp (isM_exp (abs_nonneg (zct m l)) (r := fun z : Space × Space => ‖z.1 - z.2‖) (by fun_prop)) (tens (c1 m l).B (c2 m l).B)
def LB (s m : ℕ) : B2 := gem m + (2:ℝ) • ∑ a ∈ range zM, ∑ b ∈ range zM, zO s a b • tens (vl (orb b)) (con (vl (orb a)) (gem m)) +
  ∑ i ∈ range zN, ∑ j ∈ range zN, zpi s m i j • tens (vl (eH s i)) (vl (eH s j))
@[reducible] def Pr (s : ℕ) : Par := ⟨zM, orb, zO s, zNk, zh s, zCp s, zJ s, zlam s, zeps s, zq, fun x => kr 3 ‖x‖, phB, LB s, zZ s, zNT s⟩
def Sf := ip.compl₁₂ vl vl
def Cf := ip.compl₁₂ vl (cs ∘ₗ vl)
def Ff (k : ℕ) := ip.compl₁₂ vl (mulOp (phB k).M ∘ₗ vl)
def FFf (k l : ℕ) := ip.compl₁₂ (mulOp (phB k).M ∘ₗ vl) (mulOp (phB l).M ∘ₗ vl)
def Gf (m : ℕ) := (GM m).F.compl₁₂ vl vl
def GLf := (GM 0).F.compl₁₂ vl (cs ∘ₗ vl)
def GLLf := (GM 0).F.compl₁₂ (cs ∘ₗ vl) (cs ∘ₗ vl)
lemma Sf_def (u v) : ip (vl u) (vl v) = Sf u v := rfl
lemma Sf_comm (u v) : Sf u v = Sf v u := ip_comm _ _
lemma Cf_comm (u v) : Cf u v = Cf v u := cs_comm _ _
lemma Ff_comm (k u v) : Ff k u v = Ff k v u := (ip_comm _ _).trans (mulOp_adj (phB k).M _ _)
lemma grid (g : ℕ → ℝ) (n) {x} (h : g 0 ≤ x) : ∃ i ≤ n, g i ≤ x ∧ (i < n → x ≤ g (i + 1)) := by
  induction n with
  | zero => exact ⟨0, le_rfl, h, by simp⟩
  | succ n ih =>
    obtain ⟨i, a, b, c⟩ := ih
    by_cases k : g (n + 1) ≤ x
    · exact ⟨_, le_rfl, k, by simp⟩
    · exact ⟨i, by omega, b, fun _ => a.lt_or_eq.elim c fun e => e ▸ (not_le.1 k).le⟩
lemma mxmn {α} (f : ℕ → ℕ → α) (h : ∀ a b, f a b = f b a) (a b) : f (max a b) (min a b) = f a b := by
  rcases le_total a b with k | k <;> simp [k, h b a]
lemma zx_nn (i) : 0 ≤ zx i := sub_nonneg.2 (Real.one_le_exp (by positivity))
lemma zy_nn (i) : 0 ≤ zy i := sub_nonneg.2 (Real.one_le_exp (by positivity))
lemma zr_nn (i) : 0 ≤ zr i := div_nonneg (sub_nonneg.2 (Real.one_le_exp (by positivity))) (by norm_num)
lemma gm_lt {s m} (a : s < 2) (b : m < 2) : zgm s m < 7 := by unfold zgm; /-> ⊢ 3 + (2 * s + m) < 7 -/ omega
section
variable (F : Facts)
include F
lemma gok (m) (h : m < 7) : (GM m).ok := f_gok F m h
lemma gp {a} (h : a < zN) : 0 < (gA a).a := f_ga F a h
lemma op {k l} (a : k < 4) (b : l < 6) : 0 < (oA k l).a := (f_oa F k a l b).1
lemma pAp {k l} (a : k < 4) (b : l < 6) : 0 < (pA k l).a := by
  have := op F a b; have := ((f_k2 F).2 (l / 2) (by omega)).1; simp only [pA, Ga.conv]; /-> this✝ : 0 < (oA k l).a;  this : 0 < zkt 3 (l / 2)  ⊢ 0 < (oA k l).a * (2 * zkt 3 (l / 2)) / ((oA k l).a + 2 * zkt 3 (l / 2)) -/ positivity
lemma phB_f {k} (a : k < 4) (x) : phB k x = ∑ l ∈ range 6, zom (l / 2) * (pA k l).ev x := by
  rw [phB, Bd.sum_f]; /-> ⊢ ∑ i ∈ range 6, (zom (i / 2) • (pA k i).B).f x = ∑ l ∈ range 6, zom (l / 2) * (pA k l).ev x -/ exact sc fun l h => by rw [Bd.smul_f, Ga.B_f (pAp F a h)]
lemma gS (x y) : dot zN x (mv zN zS y) = Sf (Hv x) (Hv y) := gram Sf (fun _ a _ b => (Ga.ip_B (gp F a) (gp F b)).symm) x y
lemma gT (x y) : dot zN x (mv zN zT y) = Tk (Hv x) (Hv y) := gram Tk (fun _ a _ b => (Ga.Tk_H (gp F a) (gp F b)).symm) x y
lemma gG (m) (h : m < 7) (x y) : dot zN x (mv zN (zG m) y) = Gf m (Hv x) (Hv y) := gram (Gf m) (fun _ a _ b => (Gm.F_B (gok F m h) (gp F a) (gp F b)).symm) x y
lemma gmul {i j} (a : i < zN) (b : j < zN) (x) : (gA i).B x * (gA j).B x = ((gA i).mul (gA j)).ev x := by
  rw [Ga.B_f (gp F a), Ga.B_f (gp F b), Ga.mul_ev (gp F a) (gp F b).le]
lemma gU (n x y) : dot zN x (mv zN (zU n) y) = Uc (nuc n).c (Hv x) (Hv y) := gram (Uc _) (fun _ a _ b =>
  ((hUc _ _ _).uq (Ga.int_inv (Ga.mul_a (gp F a) (gp F b).le) (nuc n).c) fun x => by rw [gmul F a b]).symm) x y
lemma gR (n x) : HI (fun p => ‖p - (nuc n).c‖ * (vl (Hv x) p * vl (Hv x) p)) (dot zN x (mv zN (zR n) x)) := by
  have k i (a : i ∈ range zN) j (b : j ∈ range zN) : HI (fun p => ‖p - (nuc n).c‖ * ((gA i).B p * (gA j).B p)) (zR n i j) := by
    rw [mem_range] at a b; /-> a : i < zN;  b : j < zN -/ exact (Ga.int_rad (Ga.mul_a (gp F a) (gp F b).le) (nuc n).c).cg fun x => by rw [gmul F a b]
  refine (HI.sum _ fun i a => HI.sum _ fun j b => (k i a j b).mul (x i * x j)).cv (fun p => ?_) (by rw [qf_eq]; /-> ⊢ ∑ i ∈ range zN, ∑ j ∈ range zN, x i * zR n i j * x j = ∑ i ∈ range zN, ∑ i_1 ∈ range zN, x i * x i_1 * zR n i i_1 -/ sums)
  --> p : Space
  --> ⊢ … = ∑ i ∈ range zN, ∑ i_1 ∈ range zN, x i * x i_1 * (‖p - (nuc n).c‖ * ((gA i).B.f p * (gA i_1).B.f p))
  rw [Hv, lc_map, lc_f, sum_mul_sum]; simp only [mul_sum]; /-> ⊢ ∑ x_1 ∈ range zN, ∑ i ∈ range zN, ‖p - (nuc n).c‖ * (x x_1 * (vl (gA x_1).H).f p * (x i * (vl (gA i).H).f p)) = … -/ sums
lemma gC (x y) : dot zN x (mv zN zA y) = Cf (Hv x) (Hv y) := gram Cf (fun i a j b => by
  --> ⊢ zA i j = (Cf (gA i).H) (gA j).H
  show _ = ip (gA i).B (cs (gA j).B)
  --> ⊢ zA i j = (ip (gA i).B) (cs (gA j).B)
  simp only [cs_B (gp F b), map_smul, map_add, Ga.ip_B (h := (gA j).mv _) (gp F a) (gp F b)]; rfl) x y
lemma gGL (x y) : dot zN x (mv zN zGL y) = GLf (Hv x) (Hv y) := gram GLf (fun i a j b => by
  --> ⊢ zGL i j = (GLf (gA i).H) (gA j).H
  show _ = (GM 0).F (gA i).B (cs (gA j).B)
  --> ⊢ zGL i j = ((GM 0).F (gA i).B) (cs (gA j).B)
  simp only [cs_B (gp F b), map_smul, map_add, Gm.F_B (gok F 0 (by decide)) (h := (gA j).mv _) (gp F a) (gp F b)]; rfl) x y
lemma gGLL (x y) : dot zN x (mv zN zGLL y) = GLLf (Hv x) (Hv y) := gram GLLf (fun i a j b => by
  --> ⊢ zGLL i j = (GLLf (gA i).H) (gA j).H
  show _ = (GM 0).F (cs (gA i).B) (cs (gA j).B)
  --> ⊢ zGLL i j = ((GM 0).F (cs (gA i).B)) (cs (gA j).B)
  rw [cs_B (gp F a), map_smul, map_add, LinearMap.smul_apply, LinearMap.add_apply]
  --> ⊢ zGLL i j = (1 / 2) • (((GM 0).F ((gA i).mv (-1.5)).B) (cs (gA j).B) + ((GM 0).F ((gA i).mv 1.5).B) (cs (gA j).B))
  simp only [cs_B (gp F b), map_smul, map_add, Gm.F_B (gok F 0 (by decide)) (g := (gA i).mv _) (h := (gA j).mv _) (gp F a) (gp F b)]; rfl) x y
lemma gF (k) (h : k < 4) (x y) : dot zN x (mv zN (zF k) y) = Ff k (Hv x) (Hv y) := gram (Ff k) (fun i a j b =>
  (HI.sum (range 6) fun l hl => (Ga.int2 (Ga.mul_a (gp F a) (gp F b).le) (pAp F h (mem_range.1 hl)).le).mul (zom (l / 2))).uq (hip (gA i).B (mulOp (phB k).M (gA j).B)) fun p => by
    --> ⊢ ∑ i_1 ∈ range 6, zom (i_1 / 2) * (((gA i).mul (gA j)).ev p * (pA k i_1).ev p) = (gA i).B.f p * ((mulOp ⋯) (gA j).B).f p
    simp only [mulOp_f, phB_f F h, ← gmul F a b, mul_sum, sum_mul]; sums) x y
lemma gFF (k m) (h : k < 4) (h' : m < 4) (x y) : dot zN x (mv zN (zFF k m) y) = FFf k m (Hv x) (Hv y) := gram (FFf k m) (fun i a j b => by
  --> ⊢ zFF k m i j = ((FFf k m) (gA i).H) (gA j).H
  have K {k m i j} (h : k < 4) (h' : m ≤ k) (a : i < zN) (b : j ≤ i) : HI (fun p => phB k p * phB m p * ((gA i).B p * (gA j).B p)) (zFF0 k m i j) := by
    rw [zFF0, if_pos ⟨b, h'⟩]; replace b := b.trans_lt a; replace h' := h'.trans_lt h
    --> b : j < zN;  h' : m < 4
    --> ⊢ HI … (∑ l ∈ range 6, zom (l / 2) * ∑ n ∈ range 6, zom (n / 2) * zov (zPGk i j) (zPGa i j) (zPGx i j) (zPGy i j) (zPGz i j) (zPQk k l m n) (zPQa k l m n) (zPQx k l m n) (zPQy k l m n) (zPQz k l m n))
    refine (HI.sum (range 6) fun l hl => (HI.sum (range 6) fun n hn => (Ga.int2 (Ga.mul_a (gp F a) (gp F b).le)
      (Ga.mul_a (pAp F h (mem_range.1 hl)) (pAp F h' (mem_range.1 hn)).le).le).mul (zom (n / 2))).mul (zom (l / 2))).cg fun p => ?_
    --> p : Space
    --> ⊢ … = ∑ i_1 ∈ range 6, zom (i_1 / 2) * ∑ i_2 ∈ range 6, zom (i_2 / 2) * (((gA i).mul (gA j)).ev p * ((pA k i_1).mul (pA m i_2)).ev p)
    rw [phB_f F h, phB_f F h', gmul F a b, sum_mul_sum]; simp only [sum_mul, mul_sum]
    --> ⊢ ∑ x ∈ range 6, ∑ i_1 ∈ range 6, zom (x / 2) * (pA k x).ev p * (zom (i_1 / 2) * (pA m i_1).ev p) * ((gA i).mul (gA j)).ev p = ∑ x ∈ range 6, ∑ i_1 ∈ range 6, zom (x / 2) * (zom (i_1 / 2) * (((gA i).mul (gA j)).ev p * ((pA k x).mul (pA m i_1)).ev p))
    exact sc fun l hl => sc fun n hn => by rw [Ga.mul_ev (pAp F h hl) (pAp F h' hn).le]; /-> l : ℕ;  hl : l < 6;  n : ℕ;  hn : n < 6  ⊢ zom (l / 2) * (pA k l).ev p * (zom (n / 2) * (pA m n).ev p) * ((gA i).mul (gA j)).ev p = zom (l / 2) * (zom (n / 2) * (((gA i).mul (gA j)).ev p * ((pA k l).ev p * (pA m n).ev p))) -/ ring
  refine (K (max_lt h h') min_le_max (max_lt a b) min_le_max).uq (hip (mulOp (phB k).M (gA i).B) (mulOp (phB m).M (gA j).B)) fun p => ?_
  --> p : Space
  --> ⊢ (phB (max k m)).f p * (phB (min k m)).f p * ((gA (max i j)).B.f p * (gA (min i j)).B.f p) = ((mulOp ⋯) (gA i).B).f p * ((mulOp ⋯) (gA j).B).f p
  rw [mxmn (fun k m => phB k p * phB m p) fun _ _ => mul_comm _ _, mxmn (fun i j => (gA i).B p * (gA j).B p) fun _ _ => mul_comm _ _]; simp; ring) x y
lemma multT (f u) : 2 * ip f (vl u) - (GM 0).F f f ≤ Tk u u + zk2 * Sf u u := by
  have ok := gok F 0 (by decide)
  --> ok : (GM 0).ok
  have k0 := (f_par F).2.2.2.2.2.2.2
  --> k0 : 0 < zk2
  refine mult1 ok (fun x hx => ?_) f u
  --> x : ℝ;  hx : 0 ≤ x  ⊢ 1 / (GM 0).v x ≤ x / 2 + zk2
  obtain ⟨i, a, b, c⟩ := grid zx (dR 0) (x := x) (by simpa [zx])
  --> i : ℕ;  a : i ≤ dR 0;  b : zx i ≤ x;  c : i < dR 0 → x ≤ zx (i + 1)
  rcases a.lt_or_eq with a | rfl; swap
  --> a : dR 0 ≤ dR 0;  b : zx (dR 0) ≤ x;  c : dR 0 < dR 0 → x ≤ zx (dR 0 + 1)
  · exact (one_div_le_one_div_of_le ok.1 (Gm.v_ge ok x)).trans ((f_m2 F).trans (by linarith))
  --> a : i < dR 0
  have t : zGv 0 (zx i) - zGd 0 (zx i) * (x - zx i) ≤ zGv 0 x ∧ 0 ≤ zGd 0 (zx i) := by
    have p j (h : j ∈ range (zGn (min 0 3))) : 0 ≤ zGc 0 j ∧ 0 < zGt (min 0 3) j :=
      have := ok.2 j (mem_range.1 h); ⟨mul_nonneg this.1 (p32_pos (div_pos Real.pi_pos this.2)).le, this.2⟩
    refine ⟨?_, sum_nonneg fun j h => by obtain ⟨a, b⟩ := p j h; /-> j : ℕ;  h : j ∈ range (zGn (min 0 3));  a : 0 ≤ zGc 0 j;  b : 0 < zGt (min 0 3) j  ⊢ 0 ≤ zGc 0 j * exp (-(zx i / (4 * zGt (min 0 3) j))) / (4 * zGt (min 0 3) j) -/ positivity⟩
    --> ⊢ zGv 0 (zx i) - zGd 0 (zx i) * (x - zx i) ≤ zGv 0 x
    rw [zGv, zGv, zGd, sum_mul, add_sub_assoc, ← sum_sub_distrib]; refine add_le_add le_rfl (sum_le_sum fun j h => ?_)
    --> j : ℕ;  h : j ∈ range (zGn (min 0 3))
    --> ⊢ zGc 0 j * exp (-(zx i / (4 * zGt (min 0 3) j))) - zGc 0 j * exp (-(zx i / (4 * zGt (min 0 3) j))) / (4 * zGt (min 0 3) j) * (x - zx i) ≤ zGc 0 j * exp (-(x / (4 * zGt (min 0 3) j)))
    generalize 4 * zGt (min 0 3) j = t
    --> t : ℝ
    --> ⊢ zGc 0 j * exp (-(zx i / t)) - zGc 0 j * exp (-(zx i / t)) / t * (x - zx i) ≤ zGc 0 j * exp (-(x / t))
    have := mul_le_mul_of_nonneg_left (Real.add_one_le_exp ((zx i - x) / t)) (mul_nonneg (p j h).1 (Real.exp_nonneg (-(zx i / t))))
    --> this : zGc 0 j * exp (-(zx i / t)) * ((zx i - x) / t + 1) ≤ zGc 0 j * exp (-(zx i / t)) * exp ((zx i - x) / t)
    rw [show -(x / t) = -(zx i / t) + (zx i - x) / t by ring, Real.exp_add]; /-> ⊢ … ≤ zGc 0 j * (exp (-(zx i / t)) * exp ((zx i - x) / t)) -/ refine le_trans (le_of_eq ?_) (this.trans_eq ?_) <;> ring
  have l := f_m1 F i a 0 (by decide); have r := f_m1 F i a 1 (by decide); have c := c a
  --> l : 1 ≤ (zGv 0 (zx i) - zGd 0 (zx i) * (zx (i + 0) - zx i)) * (zx (i + 0) / 2 + zk2)
  --> r : 1 ≤ (zGv 0 (zx i) - zGd 0 (zx i) * (zx (i + 1) - zx i)) * (zx (i + 1) / 2 + zk2)
  --> c : x ≤ zx (i + 1)
  rw [div_le_iff₀' (Gm.v_pos ok x)]
  --> ⊢ 1 ≤ (GM 0).v x * (x / 2 + zk2)
  refine le_trans ?_ (mul_le_mul_of_nonneg_right t.1 (by positivity))
  --> ⊢ 1 ≤ (zGv 0 (zx i) - zGd 0 (zx i) * (x - zx i)) * (x / 2 + zk2)
  rw [add_zero] at l
  --> l : 1 ≤ (zGv 0 (zx i) - zGd 0 (zx i) * (zx i - zx i)) * (zx i / 2 + zk2)
  rcases b.eq_or_lt with rfl | b; /-> hx : 0 ≤ zx i;  b : zx i ≤ zx i;  c✝ : i < dR 0 → zx i ≤ zx (i + 1);  t : zGv 0 (zx i) - zGd 0 (zx i) * (zx i - zx i) ≤ zGv 0 (zx i) ∧ 0 ≤ zGd 0 (zx i);  c : zx i ≤ zx (i + 1)  ⊢ 1 ≤ (zGv 0 (zx i) - zGd 0 (zx i) * (zx i - zx i)) * (zx i / 2 + zk2) -/ · exact l
  --> b : zx i < x
  have p := sub_pos.2 b; have q := sub_nonneg.2 c
  --> p : 0 < x - zx i;  q : 0 ≤ zx (i + 1) - x
  refine le_of_mul_le_mul_left ?_ (add_pos_of_pos_of_nonneg p q)
  --> ⊢ (x - zx i + (zx (i + 1) - x)) * 1 ≤ (x - zx i + (zx (i + 1) - x)) * (… * (x / 2 + zk2))
  linarith [mul_le_mul_of_nonneg_left l q, mul_le_mul_of_nonneg_left r p.le, mul_nonneg (mul_nonneg t.2 (mul_nonneg p.le q)) (add_nonneg p.le q)]
lemma multC {s} (hs : s < 2) (f g k u) : (2 * ip f (vl u) - (GM (1 + s)).F f f) + (2 * ip g (vl u) - (GM (zgm s 0)).F g g) + (2 * ip k (vl u) - (GM (zgm s 1)).F k k) ≤ zma s * Tk u u + zlam s * Cf u u + zmk s * Sf u u := by
  have o1 := gok F (1 + s) (by omega); have o3 := gok F _ (gm_lt hs two_pos); have o4 := gok F _ (gm_lt hs one_lt_two)
  --> o1 : (GM (1 + s)).ok;  o3 : (GM (zgm s 0)).ok;  o4 : (GM (zgm s 1)).ok
  obtain ⟨a0, e, m⟩ := f_m3 F s hs
  --> a0 : 0 ≤ zma s
  --> e : 1 / zG0 (1 + s) + 1 / zG0 (zgm s 0) + 1 / zG0 (zgm s 1) ≤ zma s * (zy (dR 1) ^ 2 / 2) - |zlam s| + zmk s
  --> m : ∀ i < dR 1, 1 / zGv (1 + s) (zy (i + 1) ^ 2) + 1 / zGv (zgm s 0) (zy (i + 1) ^ 2) + 1 / zGv (zgm s 1) (zy (i + 1) ^ 2) ≤ zma s * (zy i ^ 2 / 2) + min (zlam s) (zlam s * Real.cos (min (1.5 * zy (i + 1)) pi)) + zmk s
  refine mult2 o1 o3 o4 (fun p y h => ?_) f g k u
  --> p y : ℝ;  h : |y| ≤ p
  --> ⊢ 1 / (GM (1 + s)).v (p ^ 2) + 1 / (GM (zgm s 0)).v (p ^ 2) + 1 / (GM (zgm s 1)).v (p ^ 2) ≤ zma s * (p ^ 2 / 2) + zlam s * Real.cos (1.5 * y) + zmk s
  have p0 := (abs_nonneg y).trans h
  --> p0 : 0 ≤ p
  obtain ⟨i, a, b, c⟩ := grid zy (dR 1) (x := p) (by simpa [zy])
  --> i : ℕ;  a : i ≤ dR 1;  b : zy i ≤ p;  c : i < dR 1 → p ≤ zy (i + 1)
  have := mul_le_mul_of_nonneg_left (pow_le_pow_left₀ (zy_nn i) b 2) a0
  --> this : zma s * zy i ^ 2 ≤ zma s * p ^ 2
  rcases a.lt_or_eq with a | rfl
  --> a : i < dR 1
  · have k {G : Gm} (o : G.ok) := one_div_le_one_div_of_le (Gm.v_pos o _) (Gm.v_anti o (pow_le_pow_left₀ p0 (c a) 2))
    --> k : ∀ {G : Gm}, G.ok → 1 / G.v (p ^ 2) ≤ 1 / G.v (zy (i + 1) ^ 2)
    refine (add_le_add (add_le_add (k o1) (k o3)) (k o4)).trans ((m i a).trans (add_le_add (add_le_add (by linarith) ?_) le_rfl))
    --> ⊢ min (zlam s) (zlam s * Real.cos (min (1.5 * zy (i + 1)) pi)) ≤ zlam s * Real.cos (1.5 * y)
    rcases le_total (zlam s) 0 with l | l
    --> l : zlam s ≤ 0
    · exact (min_le_left _ _).trans (by nlinarith only [l, Real.cos_le_one (1.5 * y)])
    --> l : 0 ≤ zlam s
    refine (min_le_right _ _).trans (mul_le_mul_of_nonneg_left ?_ l)
    --> ⊢ Real.cos (min (1.5 * zy (i + 1)) pi) ≤ Real.cos (1.5 * y)
    rcases le_total (1.5 * zy (i + 1)) pi with k | k
    --> k : 1.5 * zy (i + 1) ≤ pi
    · rw [min_eq_left k, ← Real.cos_abs (_ * y)]; /-> ⊢ Real.cos (1.5 * zy (i + 1)) ≤ Real.cos |1.5 * y| -/ exact Real.cos_le_cos_of_nonneg_of_le_pi (abs_nonneg _) k (by rw [abs_mul, abs_of_pos (by norm_num)]; /-> ⊢ 1.5 * |y| ≤ 1.5 * zy (i + 1) -/ linarith [c a])
    --> k : pi ≤ 1.5 * zy (i + 1)
    · rw [min_eq_right k, Real.cos_pi]; /-> ⊢ -1 ≤ Real.cos (1.5 * y) -/ exact Real.neg_one_le_cos _
  --> a : dR 1 ≤ dR 1;  b : zy (dR 1) ≤ p;  c : dR 1 < dR 1 → p ≤ zy (dR 1 + 1)
  --> this : zma s * zy (dR 1) ^ 2 ≤ zma s * p ^ 2
  · have k {G : Gm} (o : G.ok) := one_div_le_one_div_of_le o.1 (Gm.v_ge o (p ^ 2))
    --> k : ∀ {G : Gm}, G.ok → 1 / G.v (p ^ 2) ≤ 1 / G.w0
    have l : |zlam s * Real.cos (1.5 * y)| ≤ |zlam s| := by rw [abs_mul]; /-> ⊢ |zlam s| * |Real.cos (1.5 * y)| ≤ |zlam s| -/ exact mul_le_of_le_one_right (abs_nonneg _) (Real.abs_cos_le_one _)
    exact (add_le_add (add_le_add (k o1) (k o3)) (k o4)).trans (e.trans (by linarith [(abs_le.1 l).1]))
lemma kr_M {X} [MeasureSpace X] {k} (h : k < 4) {r : X → ℝ} (m : Measurable r) : IsM fun x => kr k (r x) :=
  IsM.sum _ fun l hl => (IsM.const _).mul (isM_exp (f_k1 F k h l (mem_range.1 hl)) m)
def Qr (r A f : ℝ) := kr 0 r * A ^ 2 - 2 * (kr 1 r + 1) * A * f + (kr 2 r + r⁻¹) * f ^ 2
lemma pointwise {r : ℝ} (r0 : 0 < r) (u f g A B : ℝ) : 2 * A * (u + g) - 2 * B * g - Qr r A f - ztg * Qr r B f - (ztau * r⁻¹ + zkk) * g ^ 2 ≤
    (r⁻¹ - kr 3 r + zq) * u ^ 2 + 2 * r⁻¹ * u * f + 2 * (r⁻¹ - (zc1 - zq)) * u * g := by
  obtain ⟨-, -, -, -, k0, t0, -⟩ := f_par F
  --> k0 : 0 < zk0;  t0 : 0 < ztg
  obtain ⟨i, a, b, c⟩ := grid zr (dR 2) (x := r) (by simpa [zr] using r0.le)
  --> i : ℕ;  a : i ≤ dR 2;  b : zr i ≤ r;  c : i < dR 2 → r ≤ zr (i + 1)
  have e k (h : k < 4) : |kr k r - zkv k i| ≤ zke k i := by
    rw [kr, zkv, ← sum_sub_distrib, show zke k i = ∑ l ∈ range (zkn k), (if zkt k l = 0 then 0 else |zkc k l|) * (exp (-zkt k l * zr i ^ 2) - if i < dR 2 then exp (-zkt k l * zr (i + 1) ^ 2) else 0) by
      unfold zke zka; /-> ⊢ (∑ l ∈ range (zkn k), … * exp (-zkt k l * zr i ^ 2) - if i < dR 2 then ∑ l ∈ range (zkn k), (if zkt k l = 0 then 0 else |zkc k l|) * exp (-zkt k l * zr (i + 1) ^ 2) else 0) = ∑ l ∈ range (zkn k), (if zkt k l = 0 then 0 else |zkc k l|) * … -/ split_ifs <;> simp only [mul_sub, sum_sub_distrib, sub_zero]]
    --> ⊢ |∑ x ∈ range (zkn k), (zkc k x * exp (-zkt k x * r ^ 2) - zkc k x * exp (-zkt k x * zr i ^ 2))| ≤ ∑ l ∈ range (zkn k), (if zkt k l = 0 then 0 else |zkc k l|) * (exp (-zkt k l * zr i ^ 2) - if i < dR 2 then exp (-zkt k l * zr (i + 1) ^ 2) else 0)
    refine (abs_sum_le_sum_abs _ _).trans (sum_le_sum fun l hl => ?_)
    --> l : ℕ;  hl : l ∈ range (zkn k)
    --> ⊢ |zkc k l * exp (-zkt k l * r ^ 2) - zkc k l * exp (-zkt k l * zr i ^ 2)| ≤ …
    by_cases z : zkt k l = 0; /-> z : zkt k l = 0 -/ · simp [z]
    --> z : ¬zkt k l = 0
    rw [if_neg z]
    --> ⊢ … ≤ |zkc k l| * …
    have m {x y : ℝ} (a : 0 ≤ x) (b : x ≤ y) : exp (-zkt k l * y ^ 2) ≤ exp (-zkt k l * x ^ 2) :=
      Real.exp_le_exp.2 (mul_le_mul_of_nonpos_left (by gcongr) (neg_nonpos.2 (f_k1 F k h l (mem_range.1 hl))))
    rw [← mul_sub, abs_mul, abs_sub_comm, abs_of_nonneg (sub_nonneg.2 (m (zr_nn i) b))]
    --> ⊢ |zkc k l| * (exp (-zkt k l * zr i ^ 2) - exp (-zkt k l * r ^ 2)) ≤ …
    refine mul_le_mul_of_nonneg_left (sub_le_sub_left ?_ _) (abs_nonneg _)
    --> ⊢ (if i < dR 2 then exp (-zkt k l * zr (i + 1) ^ 2) else 0) ≤ exp (-zkt k l * r ^ 2)
    split_ifs with h; /-> h : i < dR 2  ⊢ exp (-zkt k l * zr (i + 1) ^ 2) ≤ exp (-zkt k l * r ^ 2) -/ exacts [m r0.le (c h), Real.exp_nonneg _]
  have w : 0 ≤ kr 3 r ∧ kr 3 r ≤ zw0 := by
    obtain ⟨n, p⟩ := f_k2 F; rw [kr, zw0, n]
    --> n : zkn 3 = 3;  p : ∀ l < 3, 0 < zkt 3 l ∧ 0 ≤ zkc 3 l
    --> ⊢ 0 ≤ ∑ l ∈ range 3, zkc 3 l * exp (-zkt 3 l * r ^ 2) ∧ ∑ l ∈ range 3, zkc 3 l * exp (-zkt 3 l * r ^ 2) ≤ ∑ l ∈ range 3, zkc 3 l
    exact ⟨sum_nonneg fun l h => mul_nonneg (p l (mem_range.1 h)).2 (Real.exp_nonneg _), sum_le_sum fun l h =>
      mul_le_of_le_one_right (p l (mem_range.1 h)).2 (by have := (p l (mem_range.1 h)).1; simp; /-> l : ℕ;  h : l ∈ range 3;  this : 0 < zkt 3 l  ⊢ 0 ≤ zkt 3 l * r ^ 2 -/ positivity)⟩
  obtain ⟨s0, e0, e1⟩ := f_k3 F i (by omega)
  --> s0 : 0 < zs i;  e0 : 0 < ze0 i
  --> e1 : (|zkv 1 i - zb i / zs i| + zke 1 i) ^ 2 ≤ ze0 i * (zkv 2 i - zke 2 i - zb i ^ 2 / zs i - zb i)
  have sl : zs i ≤ r⁻¹ - zb i := by
    refine sub_le_sub_right ?_ _; split_ifs with h
    --> h : i < dR 2  ⊢ 1 / zr (i + 1) ≤ r⁻¹
    · rw [one_div]; /-> ⊢ (zr (i + 1))⁻¹ ≤ r⁻¹ -/ exact inv_anti₀ r0 (c h)
    --> h : ¬i < dR 2  ⊢ 0 ≤ r⁻¹
    · positivity
  have bl : kr 3 r - zq + (kr 3 r - zc1) ^ 2 / zk0 ≤ zb i := by
    have := e 3 (by decide)
    --> this : |kr 3 r - zkv 3 i| ≤ zke 3 i
    rw [zb, ← sq_abs]; refine add_le_add (by linarith [(abs_le.1 this).2]) ?_
    --> ⊢ |kr 3 r - zc1| ^ 2 / zk0 ≤ (|zkv 3 i - zc1| + zke 3 i) ^ 2 / zk0
    gcongr; /-> ⊢ |kr 3 r - zc1| ≤ |zkv 3 i - zc1| + zke 3 i -/ linarith [abs_sub_le (kr 3 r) (zkv 3 i) zc1]
  have K (A p : ℝ) : - Qr r A f ≤ (r⁻¹ - zb i) * p ^ 2 + 2 * (r⁻¹ * f - A) * p := by
    have d : (kr 1 r - zb i / zs i) ^ 2 ≤ _ := le_trans (by
      --> ⊢ (kr 1 r - zb i / zs i) ^ 2 ≤ (|zkv 1 i - zb i / zs i| + zke 1 i) ^ 2
      rw [← sq_abs]; gcongr; linarith [abs_sub_le (kr 1 r) (zkv 1 i) (zb i / zs i), e 1 (by decide)]) e1
    --> d : (kr 1 r - zb i / zs i) ^ 2 ≤ ze0 i * (zkv 2 i - zke 2 i - zb i ^ 2 / zs i - zb i)
    have q : 0 ≤ ze0 i * A ^ 2 - 2 * (kr 1 r - zb i / zs i) * A * f + (zkv 2 i - zke 2 i - zb i ^ 2 / zs i - zb i) * f ^ 2 :=
      nonneg_of_mul_nonneg_right (by linarith [sq_nonneg (ze0 i * A - (kr 1 r - zb i / zs i) * f), mul_le_mul_of_nonneg_right d (sq_nonneg f)]) e0
    have z : 0 ≤ zs i * (p + f) ^ 2 - 2 * (A - zb i * f) * (p + f) + (A - zb i * f) ^ 2 / zs i :=
      (div_nonneg (sq_nonneg (zs i * (p + f) - (A - zb i * f))) s0.le).trans_eq (by field_simp; /-> ⊢ (zs i * (p + f) - (A - f * zb i)) ^ 2 = zs i * (p + f) * (zs i * (p + f) - (A - f * zb i) * 2) + (A - f * zb i) ^ 2 -/ ring)
    simp only [ze0, div_eq_mul_inv] at q z; rw [Qr]
    --> q : 0 ≤ (zkv 0 i - zke 0 i - 1 * (zs i)⁻¹) * A ^ 2 - 2 * (kr 1 r - zb i * (zs i)⁻¹) * A * f + (zkv 2 i - zke 2 i - zb i ^ 2 * (zs i)⁻¹ - zb i) * f ^ 2
    --> z : 0 ≤ zs i * (p + f) ^ 2 - 2 * (A - zb i * f) * (p + f) + (A - zb i * f) ^ 2 * (zs i)⁻¹
    --> ⊢ -(kr 0 r * A ^ 2 - 2 * (kr 1 r + 1) * A * f + (kr 2 r + r⁻¹) * f ^ 2) ≤ …
    linarith [mul_le_mul_of_nonneg_right sl (sq_nonneg (p + f)), mul_le_mul_of_nonneg_right (abs_le.1 (e 0 (by decide))).1 (sq_nonneg A),
      mul_le_mul_of_nonneg_right (abs_le.1 (e 2 (by decide))).1 (sq_nonneg f)]
  have k1 := K A (u + g)
  --> k1 : -Qr r A f ≤ (r⁻¹ - zb i) * (u + g) ^ 2 + 2 * (r⁻¹ * f - A) * (u + g)
  have k2 : - (ztg * Qr r B f) ≤ (r⁻¹ - zb i) * (1 / ztg * g ^ 2) - 2 * (r⁻¹ * f - B) * g := by
    rw [← mul_neg]; /-> ⊢ ztg * -Qr r B f ≤ (r⁻¹ - zb i) * (1 / ztg * g ^ 2) - 2 * (r⁻¹ * f - B) * g -/ exact (mul_le_mul_of_nonneg_left (K B (-g / ztg)) t0.le).trans_eq (by field_simp; /-> ⊢ g * ((1 - r * zb i) * g + -(ztg * 2 * (f - r * B))) = g * ((1 - r * zb i) * g - ztg * 2 * (f - r * B)) -/ ring)
  have z : 0 ≤ (kr 3 r - zc1) ^ 2 / zk0 * (u + g) ^ 2 + 2 * (kr 3 r - zc1) * (u + g) * g + zk0 * g ^ 2 :=
    (div_nonneg (sq_nonneg ((kr 3 r - zc1) * (u + g) + zk0 * g)) k0.le).trans_eq (by field_simp; /-> ⊢ ((kr 3 r - zc1) * (u + g) + g * zk0) ^ 2 = (kr 3 r - zc1) * (u + g) * ((kr 3 r - zc1) * (u + g) + g * zk0 * 2) + g ^ 2 * zk0 ^ 2 -/ ring)
  have b0 : 0 ≤ zb i + zq := by linarith [w.1, div_nonneg (sq_nonneg (kr 3 r - zc1)) k0.le]
  rw [zkk, ztau]
  --> ⊢ … - ((1 + 1 / ztg) * r⁻¹ + ((1 + 1 / ztg) * zq + zk0 + zw0 - 2 * zc1)) * g ^ 2 ≤ …
  linarith [mul_le_mul_of_nonneg_right bl (sq_nonneg (u + g)), mul_le_mul_of_nonneg_right w.2 (sq_nonneg g), mul_nonneg b0 (by positivity : 0 ≤ 1 / ztg * g ^ 2)]
lemma orb_on : ∀ a < zM, ∀ b < zM, Sf (orb a) (orb b) = if a = b then 1 else 0 := by
  have PN := (f_dim F).2.2
  --> PN : zP ≤ zN
  let e (i) : H1 := lc zP (fun a => (gA a).H) (zC0 · i)
  let w (i) := lc zM e (zGS i)
  have S i j : zS0 i j = Sf (e i) (e j) := gram (A := zS) Sf (fun _ a _ b => (Ga.ip_B (gp F (by omega)) (gp F (by omega))).symm) (zC0 · i) (zC0 · j)
  have T i j : ∑ l ∈ range zM, zS0 i l * zGS j l = Sf (e i) (w j) := by simp only [w, lc_def, map_sum, map_smul, S, smul_eq_mul, mul_comm]
  have G := gram_schmidt (n := zM) Sf Sf_comm (e := e) (w := w) (fun i hi => by
    --> i : ℕ;  hi : i < zM  ⊢ w i = e i - ∑ j ∈ range i, ((Sf (e i)) (w j) / (Sf (e j)) (w j)) • w j
    have : zGS i = (fun k => if k = i then 1 else 0) - ∑ j ∈ range i, (Sf (e i) (w j) / Sf (e j) (w j)) • zGS j := by ext k; rw [zGS]; /-> k : ℕ  ⊢ (if k = i then 1 else 0) - ∑ j ∈ range i, ((∑ l ∈ range zM, zS0 i l * zGS j l) / ∑ l ∈ range zM, zS0 j l * zGS j l) * zGS j k = ((fun k => if k = i then 1 else 0) - …) k -/ simp [T]
    show lc zM e (zGS i) = _
    --> ⊢ (lc zM e) (zGS i) = e i - ∑ j ∈ range i, ((Sf (e i)) (w j) / (Sf (e j)) (w j)) • w j
    rw [this, map_sub, map_sum]; simp only [map_smul]; congr 1; simp [lc_def, hi]) fun i hi => T i i ▸ (f_nr F i hi).ne'
  --> G : ∀ i < zM, ∀ j < zM, (Sf (w i)) (w j) = if i = j then (Sf (e i)) (w i) else 0
  have O i : orb i = (1 / √(znr i)) • w i := (map_smul _ (1 / √(znr i)) (mv zM zC0 (zGS i))).trans (by rw [lc_mv])
  intro a ha b hb
  --> a : ℕ;  ha : a < zM;  b : ℕ;  hb : b < zM
  simp only [O, map_smul, LinearMap.smul_apply, G a ha b hb, ← T, smul_eq_mul]
  --> ⊢ 1 / √(znr b) * (1 / √(znr a) * if a = b then ∑ l ∈ range zM, zS0 a l * zGS a l else 0) = if a = b then 1 else 0
  split_ifs with h
  --> h : a = b  ⊢ 1 / √(znr b) * (1 / √(znr a) * ∑ l ∈ range zM, zS0 a l * zGS a l) = 1
  · have := f_nr F a ha; rw [← h, ← znr]; field_simp; /-> this : 0 < znr a  ⊢ znr a = √(znr a) ^ 2 -/ rw [Real.sq_sqrt this.le]
  --> h : ¬a = b  ⊢ 1 / √(znr b) * (1 / √(znr a) * 0) = 0
  · simp
lemma ons (x : Conf) (c : ℕ → ℝ) : 0 ≤ c 0 * c 0 * ∑ i, ∑ j, kr 3 ‖x i - x j‖ - 2 * c 0 * ∑ k ∈ range 4, c k * ∑ i, phB k (x i) + dot 4 c (mv 4 zNk c) := by
  obtain ⟨n, p⟩ := f_k2 F
  --> n : zkn 3 = 3;  p : ∀ l < 3, 0 < zkt 3 l ∧ 0 ≤ zkc 3 l
  let g (m) (i) := (Ga.pt (2 * zkt 3 m) (x i)).B
  let R (m k) := ∑ i ∈ range 2, (oA k (2 * m + i)).B
  have t {m} (h : m < 3) y : 0 < (Ga.pt (2 * zkt 3 m) y).a := mul_pos two_pos (p m h).1
  have q {m} (h : m < 3) : 0 < p32 (pi / (2 * zkt 3 m + 2 * zkt 3 m)) := p32_pos (by have := (p m h).1; /-> m : ℕ;  h : m < 3;  this : 0 < zkt 3 m  ⊢ 0 < pi / (2 * zkt 3 m + 2 * zkt 3 m) -/ positivity)
  have e1 i j : kr 3 ‖x i - x j‖ = ∑ m ∈ range 3, zom m * ip (g m i) (g m j) := by
    rw [kr, n]; refine sc fun m h => ?_
    --> m : ℕ;  h : m < 3  ⊢ zkc 3 m * exp (-zkt 3 m * ‖x i - x j‖ ^ 2) = zom m * (ip (g m i)) (g m j)
    rw [Ga.ip_B (t h _) (t h _), show zom m = zkc 3 m / p32 (pi / (2 * zkt 3 m + 2 * zkt 3 m)) from rfl]
    --> ⊢ … = zkc 3 m / p32 (pi / (2 * zkt 3 m + 2 * zkt 3 m)) * (Ga.pt (2 * zkt 3 m) (x i)).ov (Ga.pt (2 * zkt 3 m) (x j))
    have := q h; have := (p m h).1
    --> this✝ : 0 < p32 (pi / (2 * zkt 3 m + 2 * zkt 3 m));  this : 0 < zkt 3 m
    simp only [Ga.ov, Ga.mass, Ga.mul, Ga.pt, Ga.d2, nsq, PiLp.sub_apply, neg_mul]
    --> ⊢ zkc 3 m * exp (-(zkt 3 m * (((x i).ofLp 0 - (x j).ofLp 0) ^ 2 + ((x i).ofLp 1 - (x j).ofLp 1) ^ 2 + ((x i).ofLp 2 - (x j).ofLp 2) ^ 2))) = … * (1 * 1 * exp (-(2 * zkt 3 m * (2 * zkt 3 m) / (2 * zkt 3 m + 2 * zkt 3 m) * (((x i).ofLp 0 - (x j).ofLp 0) ^ 2 + ((x i).ofLp 1 - (x j).ofLp 1) ^ 2 + ((x i).ofLp 2 - (x j).ofLp 2) ^ 2))) * p32 (pi / (2 * zkt 3 m + 2 * zkt 3 m)))
    rw [show 2 * zkt 3 m * (2 * zkt 3 m) / (2 * zkt 3 m + 2 * zkt 3 m) = zkt 3 m by field_simp; /-> ⊢ 2 = 1 + 1 -/ ring]
    --> ⊢ … = … * (1 * 1 * exp (-(zkt 3 m * …)) * …)
    generalize p32 _ = y at *; generalize exp _ = z; /-> y : ℝ;  this : 0 < y;  z : ℝ  ⊢ zkc 3 m * z = zkc 3 m / y * (1 * 1 * z * y) -/ field_simp
  have e2 k (a : k < 4) i : phB k (x i) = ∑ m ∈ range 3, zom m * ip (R m k) (g m i) := by
    have e m (h : m < 3) j (b : j < 2) : ip (oA k (2 * m + j)).B (g m i) = (pA k (2 * m + j)).ev (x i) := by
      have o := op F a (l := 2 * m + j) (by omega)
      --> o : 0 < (oA k (2 * m + j)).a
      rw [pA, show (2 * m + j) / 2 = m by omega]
      --> ⊢ (ip (oA k (2 * m + j)).B) (g m i) = ((oA k (2 * m + j)).conv (2 * zkt 3 m)).ev (x i)
      exact (hip _ _).uq (Ga.int_conv o (t h 0).le _) fun y => by rw [Ga.B_f o, Ga.B_f (t h _), Ga.pt_ev]; /-> y : Space  ⊢ (oA k (2 * m + j)).ev y * exp (-(2 * zkt 3 m) * ‖y - x i‖ ^ 2) = (oA k (2 * m + j)).ev y * exp (-(Ga.pt (2 * zkt 3 m) 0).a * ‖y - x i‖ ^ 2) -/ rfl
    simp only [R, map_sum, LinearMap.sum_apply]; rw [sc fun m h => by rw [sc (e m h)], phB_f F a]; simp [sum_range_succ]; /-> ⊢ zom 0 * (pA k 0).ev (x i) + zom 0 * (pA k 1).ev (x i) + zom 1 * (pA k 2).ev (x i) + zom 1 * (pA k 3).ev (x i) + zom 2 * (pA k 4).ev (x i) + zom 2 * (pA k 5).ev (x i) = zom 0 * ((pA k 0).ev (x i) + (pA k 1).ev (x i)) + zom 1 * ((pA k 2).ev (x i) + (pA k 3).ev (x i)) + zom 2 * ((pA k 4).ev (x i) + (pA k 5).ev (x i)) -/ ring
  have e3 k (a : k < 4) l (b : l < 4) : zNk k l = ∑ m ∈ range 3, zom m * ip (R m k) (R m l) := sc fun m h => by
    --> k : ℕ;  a : k < 4;  l : ℕ;  b : l < 4;  m : ℕ;  h : m < 3
    --> ⊢ zom m * ∑ j ∈ range 2, ∑ i ∈ range 2, zov (zok k (2 * m + i)) (zoa k (2 * m + i)) (zox k (2 * m + i)) (zoy k (2 * m + i)) (zoz k (2 * m + i)) (zok l (2 * m + j)) (zoa l (2 * m + j)) (zox l (2 * m + j)) (zoy l (2 * m + j)) (zoz l (2 * m + j)) = zom m * (ip (R m k)) (R m l)
    simp only [R, map_sum, LinearMap.sum_apply]; congr 1
    --> ⊢ … = ∑ x ∈ range 2, ∑ d ∈ range 2, (ip (oA k (2 * m + d)).B) (oA l (2 * m + x)).B
    exact sc fun j _ => sc fun i _ => (Ga.ip_B (op F a (by omega)) (op F b (by omega))).symm
  clear_value g R
  have E1 : ∑ i, ∑ j, kr 3 ‖x i - x j‖ = ∑ m ∈ range 3, zom m * ip (∑ i, g m i) (∑ i, g m i) := by
    simp only [e1, map_sum, LinearMap.sum_apply, mul_sum]; /-> ⊢ ∑ x, ∑ x_1, ∑ m ∈ range 3, zom m * (ip (g m x)) (g m x_1) = ∑ x ∈ range 3, ∑ x_1, ∑ i, zom x * (ip (g x i)) (g x x_1) -/ rw [sum_comm, s3]
  have E2 : ∑ k ∈ range 4, c k * ∑ i, phB k (x i) = ∑ m ∈ range 3, zom m * ip (lc 4 (R m) c) (∑ i, g m i) := by
    rw [sc fun k a => by simp only [e2 k a]; /-> k : ℕ;  a : k < 4  ⊢ c k * ∑ x, ∑ m ∈ range 3, zom m * (ip (R m k)) (g m x) = ?m.779 k -/ rfl]
    --> ⊢ ∑ i ∈ range 4, c i * ∑ x, ∑ m ∈ range 3, zom m * (ip (R m i)) (g m x) = …
    simp only [lc_def, map_sum, LinearMap.sum_apply, mul_sum, map_smul, LinearMap.smul_apply, smul_eq_mul]; rw [sum_comm, s3]; /-> ⊢ ∑ c_1 ∈ range 3, ∑ a, ∑ b ∈ range 4, c b * (zom c_1 * (ip (R c_1 b)) (g c_1 a)) = ∑ x ∈ range 3, ∑ x_1, ∑ i ∈ range 4, zom x * (c i * (ip (R x i)) (g x x_1)) -/ sums
  have E3 : dot 4 c (mv 4 zNk c) = ∑ m ∈ range 3, zom m * ip (lc 4 (R m) c) (lc 4 (R m) c) := by
    rw [qf_eq, sc fun k a => sc fun l b => by rw [e3 k a l b]]
    --> ⊢ ∑ i ∈ range 4, ∑ i_1 ∈ range 4, (c i * ∑ m ∈ range 3, zom m * (ip (R m i)) (R m i_1)) * c i_1 = …
    simp only [lc_def, map_sum, LinearMap.sum_apply, mul_sum, sum_mul, map_smul, LinearMap.smul_apply, smul_eq_mul]; rw [sum_comm, s3]; /-> ⊢ ∑ c_1 ∈ range 3, ∑ a ∈ range 4, ∑ b ∈ range 4, c b * (zom c_1 * (ip (R c_1 b)) (R c_1 a)) * c a = ∑ x ∈ range 3, ∑ x_1 ∈ range 4, ∑ i ∈ range 4, zom x * (c x_1 * (c i * (ip (R x i)) (R x x_1))) -/ sums
  rw [E1, E2, E3, mul_sum, mul_sum, ← sum_sub_distrib, ← sum_add_distrib]
  --> ⊢ 0 ≤ ∑ x ∈ range 3, (c 0 * c 0 * (zom x * (ip (∑ i, g x i)) (∑ i, g x i)) - 2 * c 0 * (zom x * (ip ((lc 4 (R x)) c)) (∑ i, g x i)) + zom x * (ip ((lc 4 (R x)) c)) ((lc 4 (R x)) c))
  refine sum_nonneg fun m h => ?_
  --> m : ℕ;  h : m ∈ range 3
  --> ⊢ 0 ≤ c 0 * c 0 * (zom m * (ip (∑ i, g m i)) (∑ i, g m i)) - 2 * c 0 * (zom m * (ip ((lc 4 (R m)) c)) (∑ i, g m i)) + zom m * (ip ((lc 4 (R m)) c)) ((lc 4 (R m)) c)
  rw [mem_range] at h; generalize ∑ i, g m i = a; generalize lc 4 (R m) c = b
  --> h : m < 3;  a b : Bd Space
  --> ⊢ 0 ≤ c 0 * c 0 * (zom m * (ip a) a) - 2 * c 0 * (zom m * (ip b) a) + zom m * (ip b) b
  have := mul_nonneg (show 0 ≤ zom m from div_nonneg (p m h).2 (q h).le) (ip_nonneg (c 0 • a - b))
  --> this : 0 ≤ zom m * (ip (c 0 • a - b)) (c 0 • a - b)
  simp only [map_sub, map_smul, LinearMap.sub_apply, LinearMap.smul_apply, smul_eq_mul, ip_comm a b] at this; /-> this : 0 ≤ zom m * (c 0 * (c 0 * (ip a) a - (ip b) a) - (c 0 * (ip b) a - (ip b) b)) -/ linarith
lemma pok (s) : (Pr s).Ok where
  on := orb_on F
  sm i := by
    --> ⊢ Sm ((Pr s).f i).f
    rw [show ((Pr s).f i).f = fun x => ∑ a ∈ range zP, zC a i * (gA a).B x from funext fun x => by simp only [Par.f, orb, lc_map, lc_f]]
    --> ⊢ Sm fun x => ∑ a ∈ range zP, zC a i * (gA a).B.f x
    refine ContDiff.sum fun a h => ?_
    --> a : ℕ;  h : a ∈ range zP  ⊢ ContDiff ℝ ↑⊤ fun x => zC a i * (gA a).B.f x
    rw [Ga.B_f (gp F ((mem_range.1 h).trans_le (f_dim F).2.2))]
    --> ⊢ ContDiff ℝ ↑⊤ fun x => zC a i * (gA a).ev x
    exact contDiff_const.mul (contDiff_const.mul (contDiff_const.mul ((contDiff_id.sub contDiff_const).norm_sq ℝ)).exp)
  aO a b := by simp only [zO, zO1, and_comm (a := b < 8)]; /-> ⊢ (zlO s * if a < 8 ∧ b < 8 then zOd a b - zOd b a else 0) = -(zlO s * if a < 8 ∧ b < 8 then zOd b a - zOd a b else 0) -/ split_ifs <;> ring
  aJ k a b := (neg_sub _ _).symm
  wM := kr_M F (by decide) measurable_norm
  ons := ons F
end
end
section
open Numerics
def mom (s : ℕ) (u : H1) (i : ℕ) := Sf (eH s i) u
def Wp (s : ℕ) (p : Space) := (1 + ztU) * ∑ n ∈ range 3, (nuc n).k / max ‖p - (nuc n).c‖ zaH - phB 0 p - zkU s
def bxs (s i : ℕ) := bx (zl s i) (zu s i)
lemma Hv_Ce (s n x) : Hv (mv n (zCe s) x) = lc n (eH s) x := lc_mv ..
lemma mv_diag {n} (d x : ℕ → ℝ) : dot n x (mv n (fun i j => if i = j then d i else 0) x) = ∑ i ∈ range n, x i * (d i * x i) := sc fun i h => by simp [mv, h]
lemma Sf_lc (n f x u) : Sf (lc n f x) u = dot n (fun i => Sf (f i) u) x := by simp [lc_def, dot, mul_comm]
lemma sum_tri' (n) (f : ℕ → ℕ → ℝ) (s : ∀ i j, f i j = f j i) :
    ∑ i ∈ range n, ∑ j ∈ range n, (if i = j then f i j else if j < i then 2 * f i j else 0) = ∑ i ∈ range n, ∑ j ∈ range n, f i j := by
  rw [← sub_eq_zero]; simp only [← sum_sub_distrib]
  --> ⊢ ∑ x ∈ range n, ∑ x_1 ∈ range n, ((if x = x_1 then f x x_1 else if x_1 < x then 2 * f x x_1 else 0) - f x x_1) = 0
  refine Eq.trans ?_ (fro_anti (n := n) (A := fun i j => if i = j then 0 else if j < i then 1 else -1) (fun i j => by grind) s)
  --> ⊢ … = fro n (fun i j => if i = j then 0 else if j < i then 1 else -1) f
  exact sc fun i _ => sc fun j _ => by dsimp only; /-> i : ℕ;  x✝¹ : i < n;  j : ℕ;  x✝ : j < n  ⊢ (if i = j then f i j else if j < i then 2 * f i j else 0) - f i j = (if i = j then 0 else if j < i then 1 else -1) * f i j -/ split_ifs <;> ring
section
variable (F : Facts)
include F
lemma eH_orb (s) {i} (h : i < zM) : eH s i = orb i := by simp only [eH, Hv, orb, lc_def, zCe, if_pos h, ite_smul, zero_smul, sum_lt (f_dim F).2.2]
lemma opH_eq (s A u) : (Pr s).opH A u = Hv (mv zM (zCe s) (mv zM A (mom s u))) := by
  rw [Hv_Ce]; /-> ⊢ (Pr s).opH A u = (lc zM (eH s)) (mv zM A (mom s u)) -/ exact sc fun i h => congrArg₂ (· • ·) (sc fun j k => by rw [mom, eH_orb F s k]; rfl) (eH_orb F s h).symm
lemma ph_pos {l} (h : l < 6) : 0 ≤ zom (l / 2) ∧ 0 ≤ (pA 0 l).k := by
  obtain ⟨a, b⟩ := (f_k2 F).2 (l / 2) (by omega)
  --> a : 0 < zkt 3 (l / 2);  b : 0 ≤ zkc 3 (l / 2)
  have := op F (k := 0) (by decide) h
  --> this : 0 < (oA 0 l).a
  exact ⟨div_nonneg b (p32_pos (div_pos Real.pi_pos (by positivity))).le, mul_nonneg (f_oa F 0 (by decide) l h).2 (p32_pos (by positivity)).le⟩
variable {s : ℕ} (hs : s < 2)
include hs
lemma leaf_pot {i} (h : i < znl s) {p} (k : inb (zl s i) (zu s i) p) : Wp s p ≤ zbc s i := by
  obtain ⟨-, tU, -, aH, -⟩ := f_par F
  --> tU : 0 < ztU;  aH : 0 < zaH
  have (d : Fin 3) : ∃ t < 6, zsub s i d t ≤ p d ∧ p d ≤ zsub s i d (t + 1) := by
    obtain ⟨t, a, b, c⟩ := grid (zsub s i d) 5 (x := p d) (by simpa [zsub] using (k d).1.le)
    --> t : ℕ;  a : t ≤ 5;  b : zsub s i (↑d) t ≤ p.ofLp d;  c : t < 5 → p.ofLp d ≤ zsub s i (↑d) (t + 1)
    exact ⟨t, by omega, b, a.lt_or_eq.elim c fun e => by simpa [e, zsub] using (k d).2⟩
  choose t a b using this
  --> t : Fin 3 → ℕ;  a : ∀ (d : Fin 3), t d < 6
  --> b : ∀ (d : Fin 3), zsub s i (↑d) (t d) ≤ p.ofLp d ∧ p.ofLp d ≤ zsub s i (↑d) (t d + 1)
  refine le_trans ?_ ((f_leaf F s hs i h).2.2.2 _ (a 0) _ (a 1) _ (a 2))
  --> ⊢ Wp s p ≤ zpot s i (t 0) (t 1) (t 2)
  unfold zpot; extract_lets lo up
  --> lo up : ℕ → ℝ  ⊢ (long)
  have B (d : Fin 3) : lo d ≤ p d ∧ p d ≤ up d := by fin_cases d <;> exact b _
  clear_value lo up
  rw [Wp, phB_f F (by decide)]
  refine sub_le_sub_right (sub_le_sub (mul_le_mul_of_nonneg_left (sum_le_sum fun n _ => ?_) (by positivity)) (sum_le_sum fun l hl => ?_)) _
  --> n : ℕ;  x✝ : n ∈ range 3
  --> ⊢ (nuc n).k / max ‖p - (nuc n).c‖ zaH ≤ znuk n / max (√(∑ d ∈ range 3, max 0 (max (lo d - if d = 0 then znux n else if d = 1 then znuy n else znuz n) ((if d = 0 then znux n else if d = 1 then znuy n else znuz n) - up d)) ^ 2)) zaH
  · refine div_le_div_of_nonneg_left (nuc_k n).le (lt_max_of_lt_right aH) (max_le_max ?_ le_rfl)
    --> ⊢ √… ≤ ‖p - (nuc n).c‖
    rw [EuclideanSpace.norm_eq, sum_range]; refine Real.sqrt_le_sqrt (sum_le_sum fun d _ => pow_le_pow_left₀ (le_max_left _ _) ?_ 2)
    --> d : Fin 3;  x✝ : d ∈ univ
    --> ⊢ max 0 (max (lo ↑d - if ↑d = 0 then znux n else if ↑d = 1 then znuy n else znuz n) ((if ↑d = 0 then znux n else if ↑d = 1 then znuy n else znuz n) - up ↑d)) ≤ ‖(p - (nuc n).c).ofLp d‖
    show max 0 (max (lo d - (nuc n).cc d) ((nuc n).cc d - up d)) ≤ |p d - (nuc n).c d|
    rw [Ga.c_cc]; have := B d; /-> this : lo ↑d ≤ p.ofLp d ∧ p.ofLp d ≤ up ↑d  ⊢ max 0 (max (lo ↑d - (nuc n).cc ↑d) ((nuc n).cc ↑d - up ↑d)) ≤ |p.ofLp d - (nuc n).cc ↑d| -/ grind
  --> l : ℕ;  hl : l ∈ range 6
  --> ⊢ zom (l / 2) * (zPhk 0 l * exp (-zPha 0 l * ∑ d ∈ range 3, max ((if d = 0 then zPhx 0 l else if d = 1 then zPhy 0 l else zPhz 0 l) - lo d) (up d - if d = 0 then zPhx 0 l else if d = 1 then zPhy 0 l else zPhz 0 l) ^ 2)) ≤ zom (l / 2) * (pA 0 l).ev p
  · rw [mem_range] at hl
    --> hl : l < 6
    refine mul_le_mul_of_nonneg_left (mul_le_mul_of_nonneg_left (Real.exp_le_exp.2 (mul_le_mul_of_nonpos_left ?_ (neg_nonpos.2 (pAp F (by decide) hl).le))) (ph_pos F hl).2) (ph_pos F hl).1
    --> ⊢ ‖p - (pA 0 l).c‖ ^ 2 ≤ …
    rw [EuclideanSpace.norm_sq_eq, sum_range]; refine sum_le_sum fun d _ => pow_le_pow_left₀ (norm_nonneg _) ?_ 2
    --> d : Fin 3;  x✝ : d ∈ univ
    --> ⊢ ‖(p - (pA 0 l).c).ofLp d‖ ≤ max ((if ↑d = 0 then zPhx 0 l else if ↑d = 1 then zPhy 0 l else zPhz 0 l) - lo ↑d) (up ↑d - if ↑d = 0 then zPhx 0 l else if ↑d = 1 then zPhy 0 l else zPhz 0 l)
    show |p d - (pA 0 l).c d| ≤ max ((pA 0 l).cc d - lo d) (up d - (pA 0 l).cc d)
    rw [Ga.c_cc]; have := B d; /-> this : lo ↑d ≤ p.ofLp d ∧ p.ofLp d ≤ up ↑d  ⊢ |p.ofLp d - (pA 0 l).cc ↑d| ≤ max ((pA 0 l).cc ↑d - lo ↑d) (up ↑d - (pA 0 l).cc ↑d) -/ grind
lemma boxes (u : H1) : (1 + ztU) * ∑ n ∈ range 3, (nuc n).k * Uc (nuc n).c u u - Ff 0 u u - zkU s * Sf u u - (zeta s + 12 * (1 + ztU) * zaH) * Tk u u ≤
    ∑ k ∈ range (zn0 s), zcw s k * ip (bxs s k) (vl u) ^ 2 := by
  obtain ⟨-, tU, -, aH, -⟩ := f_par F
  --> tU : 0 < ztU;  aH : 0 < zaH
  obtain ⟨-, r1, r2, eta, kU, rb⟩ := f_root F s hs
  --> r1 : zst s (zroot s) = 0;  r2 : zen s (zroot s) = zn0 s;  eta : 0 ≤ zeta s
  --> kU : (1 + ztU) / 20 ≤ zkU s;  rb : ∀ d < 3, zl s (zroot s) d ≤ -125 ∧ 125 ≤ zu s (zroot s) d
  have m : IsM (Wp s) := (((IsM.const _).mul (IsM.sum _ fun n _ => ⟨by fun_prop, (nuc n).k / zaH, fun p => by
    --> n : ℕ;  x✝ : n ∈ range 3;  p : Space  ⊢ |(nuc n).k / max ‖p - (nuc n).c‖ zaH| ≤ (nuc n).k / zaH
    have := nuc_k n; rw [abs_of_pos (by positivity)]; gcongr; exact le_max_right _ _⟩)).sub (phB 0).M).sub (.const _)
  obtain ⟨Φ, hΦ⟩ : ∃ Φ : Bd Space, ∀ p, Φ p = Wp s p * (vl u p * vl u p) - zeta s / 2 * ∑ d, dr d u p * dr d u p :=
    ⟨mulOp m (mulOp (vl u).M (vl u)) - (zeta s / 2) • ∑ d, mulOp (dr d u).M (dr d u), by simp⟩
  let S n := ∑ k ∈ range n, zcw s k * ip (bxs s k) (vl u) ^ 2
  have N i : i < zroot s + 1 → ip (bxs s i) Φ ≤ S (zen s i) - S (zst s i) := by
    induction i using Nat.strong_induction_on with | _ i ih
    --> ih : ∀ m < i, m < zroot s + 1 → (ip (bxs s m)) Φ ≤ S (zen s m) - S (zst s m)
    intro h
    --> h : i < zroot s + 1
    rcases f_node F s hs i h with l | ⟨a, b, c, e1, e2, e3, l1, l2, e4, e⟩
    --> l : i < znl s
    · obtain ⟨c0, lt, e, -⟩ := f_leaf F s hs i l
      --> c0 : 0 ≤ zbc s i
      --> lt : ∀ d < 3, zl s i d < zu s i d ∧ zbc s i * (zu s i d - zl s i d) ^ 2 ≤ 4 * zeta s
      --> e : zst s i = i ∧ zen s i = i + 1 ∨ zbc s i = 0 ∧ zst s i = zen s i
      have I (f : Bd Space) := hi ((bxs s i).M.int (f.i2 f))
      --> I : ∀ (f : Bd Space), HI (fun x => (bxs s i).f x * (f.f x * f.f x)) (∫ (x : Space), (bxs s i).f x * (f.f x * f.f x))
      have b0 p : 0 ≤ bxs s i p := by rw [bxs, bx_f]; apply prod_nonneg; /-> ⊢ ∀ i_1 ∈ univ, 0 ≤ ind (zl s i ↑i_1) (zu s i ↑i_1) (p.ofLp i_1) -/ exact fun _ _ => ind_nonneg ..
      have A := (hip (bxs s i) Φ).le (((I (vl u)).mul (zbc s i)).sub ((HI.sum univ fun d _ => I (dr d u)).mul (zeta s / 2))) fun p => by
        --> p : Space
        --> ⊢ (bxs s i).f p * Φ.f p ≤ zbc s i * ((bxs s i).f p * ((vl u).f p * (vl u).f p)) - zeta s / 2 * ∑ i_1, (bxs s i).f p * (((dr i_1) u).f p * ((dr i_1) u).f p)
        by_cases k : inb (zl s i) (zu s i) p
        --> k : inb (zl s i) (zu s i) p
        · simpa [bxs, bx_in k, hΦ] using mul_le_mul_of_nonneg_right (leaf_pot F hs l k) (mul_self_nonneg (vl u p))
        --> k : ¬inb (zl s i) (zu s i) p
        · simp [bxs, bx_out k]
      --> A : (ip (bxs s i)) Φ ≤ (zbc s i * ∫ (x : Space), (bxs s i).f x * ((vl u).f x * (vl u).f x)) - zeta s / 2 * ∑ i_1, ∫ (x : Space), (bxs s i).f x * (((dr i_1) u).f x * ((dr i_1) u).f x)
      have P := mul_le_mul_of_nonneg_left (poin_box (fun d h => (lt d h).1) u) c0
      --> P : zbc s i * ∫ (p : Space), (bx (zl s i) (zu s i)).f p * ((vl u).f p * (vl u).f p) ≤ zbc s i * ((ip (bx (zl s i) (zu s i))) (vl u) ^ 2 / vol (zl s i) (zu s i) + ∑ d, (zu s i ↑d - zl s i ↑d) ^ 2 / 8 * ∫ (p : Space), (bx (zl s i) (zu s i)).f p * (((dr d) u).f p * ((dr d) u).f p))
      have Q (d : Fin 3) := mul_le_mul_of_nonneg_right (lt d d.2).2 ((I (dr d u)).pos fun p => mul_nonneg (b0 p) (mul_self_nonneg _))
      --> Q : ∀ (d : Fin 3), zbc s i * (zu s i ↑d - zl s i ↑d) ^ 2 * ∫ (x : Space), (bxs s i).f x * (((dr d) u).f x * ((dr d) u).f x) ≤ 4 * zeta s * ∫ (x : Space), (bxs s i).f x * (((dr d) u).f x * ((dr d) u).f x)
      rw [show S (zen s i) - S (zst s i) = zbc s i * (ip (bxs s i) (vl u) ^ 2 / vol (zl s i) (zu s i)) by
        rcases e with ⟨a, b⟩ | ⟨a, b⟩ <;> simp only [a, b, S, sum_range_succ _ i, zcw, vol] <;> ring]
      --> ⊢ (ip (bxs s i)) Φ ≤ zbc s i * ((ip (bxs s i)) (vl u) ^ 2 / vol (zl s i) (zu s i))
      simp only [Fin.sum_univ_three, bxs] at A P Q ⊢; linarith [Q 0, Q 1, Q 2]
    --> a : zcl s i < i;  b : zcr s i < i;  c : zax s i < 3;  e1 : zst s (zcl s i) = zst s i
    --> e2 : zen s (zcl s i) = zst s (zcr s i);  e3 : zen s (zcr s i) = zen s i
    --> l1 : zl s i (zax s i) ≤ zu s (zcl s i) (zax s i);  l2 : zu s (zcl s i) (zax s i) ≤ zu s i (zax s i)
    --> e4 : zl s (zcr s i) (zax s i) = zu s (zcl s i) (zax s i)
    --> e : ∀ d < 3, zl s (zcl s i) d = zl s i d ∧ zu s (zcr s i) d = zu s i d ∧ (d = zax s i ∨ zu s (zcl s i) d = zu s i d ∧ zl s (zcr s i) d = zl s i d)
    · have : bxs s i = bxs s (zcl s i) + bxs s (zcr s i) := by
        ext p; simp only [bxs, Bd.add_f, bx_f]; symm
        --> p : Space
        --> ⊢ ∏ x, ind (zl s (zcl s i) ↑x) (zu s (zcl s i) ↑x) (p.ofLp x) + ∏ x, ind (zl s (zcr s i) ↑x) (zu s (zcr s i) ↑x) (p.ofLp x) = ∏ x, ind (zl s i ↑x) (zu s i ↑x) (p.ofLp x)
        refine prod_add_prod_eq (mem_univ ⟨_, c⟩) ?_ (fun d _ n => ?_) fun d _ n => ?_
        --> ⊢ ind (zl s (zcl s i) ↑⟨zax s i, c⟩) (zu s (zcl s i) ↑⟨zax s i, c⟩) (p.ofLp ⟨zax s i, c⟩) + ind (zl s (zcr s i) ↑⟨zax s i, c⟩) (zu s (zcr s i) ↑⟨zax s i, c⟩) (p.ofLp ⟨zax s i, c⟩) = ind (zl s i ↑⟨zax s i, c⟩) (zu s i ↑⟨zax s i, c⟩) (p.ofLp ⟨zax s i, c⟩)
        · simp only [(e _ c).1, (e _ c).2.1, e4, ind]; clear * - l1 l2; /-> ⊢ ((if zl s i (zax s i) < p.ofLp ⟨zax s i, c⟩ ∧ p.ofLp ⟨zax s i, c⟩ ≤ zu s (zcl s i) (zax s i) then 1 else 0) + if zu s (zcl s i) (zax s i) < p.ofLp ⟨zax s i, c⟩ ∧ p.ofLp ⟨zax s i, c⟩ ≤ zu s i (zax s i) then 1 else 0) = if zl s i (zax s i) < p.ofLp ⟨zax s i, c⟩ ∧ p.ofLp ⟨zax s i, c⟩ ≤ zu s i (zax s i) then 1 else 0 -/ grind
        --> d : Fin 3;  x✝ : d ∈ univ;  n : d ≠ ⟨zax s i, c⟩
        --> ⊢ ind (zl s (zcl s i) ↑d) (zu s (zcl s i) ↑d) (p.ofLp d) = ind (zl s i ↑d) (zu s i ↑d) (p.ofLp d)
        all_goals obtain ⟨x, y, z⟩ := e d d.2; have z := z.resolve_left fun h => n (Fin.ext h); simp only [x, y, z.1, z.2]
      have a := ih _ a (by omega); have b := ih _ b (by omega)
      --> a : (ip (bxs s (zcl s i))) Φ ≤ S (zen s (zcl s i)) - S (zst s (zcl s i))
      --> b : (ip (bxs s (zcr s i))) Φ ≤ S (zen s (zcr s i)) - S (zst s (zcr s i))
      rw [e1, e2] at a; rw [e3] at b; rw [this, map_add, LinearMap.add_apply]; /-> a : (ip (bxs s (zcl s i))) Φ ≤ S (zst s (zcr s i)) - S (zst s i);  b : (ip (bxs s (zcr s i))) Φ ≤ S (zen s i) - S (zst s (zcr s i))  ⊢ (ip (bxs s (zcl s i))) Φ + (ip (bxs s (zcr s i))) Φ ≤ S (zen s i) - S (zst s i) -/ linarith
  have R := N _ (lt_add_one _); rw [r1, r2] at R
  --> R : (ip (bxs s (zroot s))) Φ ≤ S (zn0 s) - S 0
  have L := (hi Φ.B.i).le (hip (bxs s (zroot s)) Φ) fun p => by
    --> p : Space  ⊢ Φ.f p ≤ (bxs s (zroot s)).f p * Φ.f p
    by_cases k : inb (zl s (zroot s)) (zu s (zroot s)) p
    --> k : inb (zl s (zroot s)) (zu s (zroot s)) p
    · simp [bxs, bx_in k]
    --> k : ¬inb (zl s (zroot s)) (zu s (zroot s)) p
    rw [bxs, bx_out k, zero_mul, hΦ, sub_nonpos]
    --> ⊢ Wp s p * ((vl u).f p * (vl u).f p) ≤ zeta s / 2 * ∑ d, ((dr d) u).f p * ((dr d) u).f p
    refine (mul_nonpos_of_nonpos_of_nonneg ?_ (mul_self_nonneg _)).trans (mul_nonneg (by positivity) (sum_nonneg fun _ _ => mul_self_nonneg _))
    --> ⊢ Wp s p ≤ 0
    obtain ⟨d, k⟩ := not_forall.1 k
    --> d : Fin 3;  k : ¬(zl s (zroot s) ↑d < p.ofLp d ∧ p.ofLp d ≤ zu s (zroot s) ↑d)
    have f n : 120 ≤ max ‖p - (nuc n).c‖ zaH := le_max_of_le_left (le_trans (by
      --> n : ℕ  ⊢ 120 ≤ |(p - (nuc n).c).ofLp d|
      have := rb d d.2
      --> this : zl s (zroot s) ↑d ≤ -125 ∧ 125 ≤ zu s (zroot s) ↑d
      have c : -3 ≤ (nuc n).cc d ∧ (nuc n).cc d ≤ 3 := by simp only [Ga.cc, nuc]; /-> ⊢ (-3 ≤ if ↑d = 0 then if n = 0 then -1.017 else if n = 1 then 1.865 else 2.204 else if ↑d = 1 then if n = 0 then -18e-3 else if n = 1 then 0.666 else -0.596 else 0) ∧ (if ↑d = 0 then if n = 0 then -1.017 else if n = 1 then 1.865 else 2.204 else if ↑d = 1 then if n = 0 then -18e-3 else if n = 1 then 0.666 else -0.596 else 0) ≤ 3 -/ split_ifs <;> norm_num
      rw [PiLp.sub_apply, Ga.c_cc]; clear * - this c k; grind) (coord_le _ d))
    have a : ∑ n ∈ range 3, (nuc n).k / max ‖p - (nuc n).c‖ zaH ≤ 1 / 20 :=
      (sum_le_sum fun n _ => div_le_div_of_nonneg_left (nuc_k n).le (by norm_num) (f n)).trans (by norm_num [sum_range_succ, nuc])
    have b : 0 ≤ phB 0 p := by
      rw [phB_f F (by decide)]; /-> ⊢ 0 ≤ ∑ l ∈ range 6, zom (l / 2) * (pA 0 l).ev p -/ exact sum_nonneg fun l h => mul_nonneg (ph_pos F (mem_range.1 h)).1 (mul_nonneg (ph_pos F (mem_range.1 h)).2 (Real.exp_nonneg _))
    rw [Wp]; /-> ⊢ (1 + ztU) * ∑ n ∈ range 3, (nuc n).k / max ‖p - (nuc n).c‖ zaH - (phB 0).f p - zkU s ≤ 0 -/ linarith [mul_le_mul_of_nonneg_left a (by positivity : 0 ≤ 1 + ztU)]
  --> L : ∫ (x : Space), Φ.f x ≤ (ip (bxs s (zroot s))) Φ
  have H := (((((HI.sum (range 3) fun n _ => ((hUc (nuc n).c u u).sub ((hi (u.hardy (nuc n).c).1).mul (zaH / 4))).mul (nuc n).k).mul (1 + ztU)).sub
    (hip (vl u) (mulOp (phB 0).M (vl u)))).sub ((hip (vl u) (vl u)).mul (zkU s))).sub ((HI.sum univ fun d _ => hip (dr d u) (dr d u)).mul (zeta s / 2))).le (hi Φ.B.i) fun p => by
      --> p : Space
      --> ⊢ (1 + ztU) * ∑ i ∈ range 3, (nuc i).k * (‖p - (nuc i).c‖⁻¹ * ((vl u).f p * (vl u).f p) - zaH / 4 * (‖p - (nuc i).c‖⁻¹ ^ 2 * (vl u).f p ^ 2)) - (vl u).f p * ((mulOp ⋯) (vl u)).f p - zkU s * ((vl u).f p * (vl u).f p) - zeta s / 2 * ∑ i, ((dr i) u).f p * ((dr i) u).f p ≤ Φ.f p
      have e (r : ℝ) : r⁻¹ - zaH / 4 * r⁻¹ ^ 2 ≤ (max r zaH)⁻¹ := by
        rcases max_choice r zaH with h | h <;> rw [h]
        --> h : max r zaH = r  ⊢ r⁻¹ - zaH / 4 * r⁻¹ ^ 2 ≤ r⁻¹
        · exact sub_le_self _ (by positivity)
        --> h : max r zaH = zaH  ⊢ r⁻¹ - zaH / 4 * r⁻¹ ^ 2 ≤ zaH⁻¹
        · rw [← one_div zaH, le_div_iff₀ aH]; /-> ⊢ (r⁻¹ - zaH / 4 * r⁻¹ ^ 2) * zaH ≤ 1 -/ linarith [sq_nonneg (zaH * r⁻¹ - 2)]
      have e n := mul_le_mul_of_nonneg_left (e ‖p - (nuc n).c‖) (by have := nuc_k n; positivity : 0 ≤ (1 + ztU) * (nuc n).k * vl u p ^ 2)
      --> e : ∀ (n : ℕ), (1 + ztU) * (nuc n).k * (vl u).f p ^ 2 * (‖p - (nuc n).c‖⁻¹ - zaH / 4 * ‖p - (nuc n).c‖⁻¹ ^ 2) ≤ (1 + ztU) * (nuc n).k * (vl u).f p ^ 2 * (max ‖p - (nuc n).c‖ zaH)⁻¹
      simp only [hΦ, Wp, mulOp_f, sum_range_succ, sum_range_zero, div_eq_mul_inv _ (max _ _)]; linarith [e 0, e 1, e 2]
  --> H : (1 + ztU) * ∑ i ∈ range 3, (nuc i).k * (((Uc (nuc i).c) u) u - zaH / 4 * ∫ (x : Space), ‖x - (nuc i).c‖⁻¹ ^ 2 * (vl u).f x ^ 2) - (ip (vl u)) ((mulOp ⋯) (vl u)) - zkU s * (ip (vl u)) (vl u) - zeta s / 2 * ∑ i, (ip ((dr i) u)) ((dr i) u) ≤ ∫ (x : Space), Φ.f x
  have e n := mul_le_mul_of_nonneg_left (u.hardy (nuc n).c).2 (by positivity : 0 ≤ (1 + ztU) * zaH)
  --> e : ∀ (n : ℕ), (1 + ztU) * zaH * ∫ (x : Space), ‖x - (nuc n).c‖⁻¹ ^ 2 * (vl u).f x ^ 2 ≤ (1 + ztU) * zaH * (4 * (2 * (Tk u) u))
  rw [show Ff 0 u u = ip (vl u) (mulOp (phB 0).M (vl u)) from rfl]
  --> ⊢ … - (ip (vl u)) ((mulOp ⋯) (vl u)) - zkU s * (Sf u) u - … ≤ …
  simp only [S, Tk_def, Sf_def, sum_range_succ, sum_range_zero, show (nuc 0).k = 4 from rfl, show (nuc 1).k = 1 from rfl, show (nuc 2).k = 1 from rfl] at H R ⊢
  --> H : (1 + ztU) * (0 + 4 * (((Uc (nuc 0).c) u) u - zaH / 4 * ∫ (x : Space), ‖x - (nuc 0).c‖⁻¹ ^ 2 * (vl u).f x ^ 2) + 1 * (((Uc (nuc 1).c) u) u - zaH / 4 * ∫ (x : Space), ‖x - (nuc 1).c‖⁻¹ ^ 2 * (vl u).f x ^ 2) + 1 * (((Uc (nuc 2).c) u) u - zaH / 4 * ∫ (x : Space), ‖x - (nuc 2).c‖⁻¹ ^ 2 * (vl u).f x ^ 2)) - (ip (vl u)) ((mulOp ⋯) (vl u)) - zkU s * (Sf u) u - zeta s / 2 * (2 * (Tk u) u) ≤ ∫ (x : Space), Φ.f x
  --> R : (ip (bxs s (zroot s))) Φ ≤ ∑ k ∈ range (zn0 s), zcw s k * (ip (bxs s k)) (vl u) ^ 2 - 0
  --> ⊢ (1 + ztU) * (0 + 4 * ((Uc (nuc 0).c) u) u + 1 * ((Uc (nuc 1).c) u) u + 1 * ((Uc (nuc 2).c) u) u) - (ip (vl u)) ((mulOp ⋯) (vl u)) - zkU s * (Sf u) u - … ≤ …
  linarith [e 0, e 1, e 2]
lemma boxG (u : H1) : ∃ q, ∑ k ∈ range (zn0 s), zcw s k * ip (bxs s k) (vl u) ^ 2 ≤ 2 * ip q (vl u) - (GM (1 + s)).F q q +
    dot (zn1 s) (fun j => Sf (Hv (zBp s · j)) u) fun j => Sf (Hv (zBp s · j)) u := by
  have ok := gok F (1 + s) (by omega)
  --> ok : (GM (1 + s)).ok
  have lt {k} (h : k < zn0 s) d (hd : d < 3) := ((f_leaf F s hs k (h.trans_le (f_root F s hs).1)).2.1 d hd).1
  --> lt : ∀ {k : ℕ}, k < zn0 s → ∀ d < 3, zl s k d < zu s k d
  have g0 k (a : k < zn0 s) l (b : l < zn0 s) : zG00 s k l = (GM (1 + s)).F (bxs s k) (bxs s l) := by
    rw [Gm.F_def, bxs, bxs, bx_bx, sc fun j h => by rw [bx_heat (lt a) (lt b) (ok.2 j h).2]]; /-> ⊢ zG00 s k l = (GM (1 + s)).w0 * ∏ d ∈ range 3, max (min (zu s k d) (zu s l d) - max (zl s k d) (zl s l d)) 0 + ∑ i ∈ range (GM (1 + s)).n, (GM (1 + s)).w i * ∏ d ∈ range 3, (E2 ((GM (1 + s)).t i) (zl s l d - zu s k d) - E2 ((GM (1 + s)).t i) (zu s l d - zu s k d) - (E2 ((GM (1 + s)).t i) (zl s l d - zl s k d) - E2 ((GM (1 + s)).t i) (zu s l d - zl s k d))) -/ rfl
  have g1 x y : dot (zn0 s) x (mv zN (zG0b s) y) = (GM (1 + s)).F (lc (zn0 s) (bxs s) x) (vl (Hv y)) := gram ((GM (1 + s)).F.compl₂ vl) (fun k a i b => by
    --> x y : ℕ → ℝ;  k : ℕ;  a : k < zn0 s;  i : ℕ;  b : i < zN
    --> ⊢ zG0b s k i = (((GM (1 + s)).F.compl₂ vl) (bxs s k)) (gA i).H
    have p := gp F b
    --> p : 0 < (gA i).a
    rw [LinearMap.compl₂_apply, Gm.F_def, bxs, ip_def, Ga.B_f p, bx_ga (lt a) p, sc fun j h => by
      --> j : ℕ;  h : j < (GM (1 + s)).n
      --> ⊢ (GM (1 + s)).w j * (ip (bx (zl s k) (zu s k))) ((heat ((GM (1 + s)).t j)) (vl (gA i).H)) = ?m.319 j
      have t := (ok.2 j h).2
      --> t : 0 < (GM (1 + s)).t j
      rw [ip_def, funext (heat_B t p), bx_ga (lt a) (by simp only [Ga.conv]; positivity)]]; rfl) x y
  obtain ⟨a, ha⟩ : ∃ a : ℕ → ℝ, ∀ k, a k = zcw s k * ip (bxs s k) (vl u) := ⟨_, fun _ => rfl⟩
  obtain ⟨y, hy⟩ : ∃ y, mv (zn0 s) (fun j l => zEE s l j) a = y := ⟨_, rfl⟩
  have P := psd_dot (f_box F s hs) a
  --> P : 0 ≤ dot (zn0 s) a (mv (zn0 s) (fun k l => ((if k = l then 1 / zcw s k else 0) - if k = l then zG00 s k l else if l < k then 2 * zG00 s k l else 0) + ∑ j ∈ range (zn1 s), zER s k j * zEE s l j) a)
  have d : dot (zn0 s) a (mv (zn0 s) (fun k l => if k = l then zG00 s k l else if l < k then 2 * zG00 s k l else 0) a) = (GM (1 + s)).F (lc (zn0 s) (bxs s) a) (lc (zn0 s) (bxs s) a) := by
    rw [← gram _ (fun _ _ _ _ => rfl), qf_eq, qf_eq, eq_comm, ← sum_tri' _ _ fun i j => by rw [Gm.F_comm ok]; /-> i j : ℕ  ⊢ a i * ((GM (1 + s)).F (bxs s j)) (bxs s i) * a j = a j * ((GM (1 + s)).F (bxs s j)) (bxs s i) * a i -/ ring]
    --> ⊢ (∑ i ∈ range (zn0 s), ∑ j ∈ range (zn0 s), if i = j then a i * ((GM (1 + s)).F (bxs s i)) (bxs s j) * a j else if j < i then 2 * (a i * ((GM (1 + s)).F (bxs s i)) (bxs s j) * a j) else 0) = ∑ i ∈ range (zn0 s), ∑ j ∈ range (zn0 s), (a i * if i = j then zG00 s i j else if j < i then 2 * zG00 s i j else 0) * a j
    exact sc fun k p => sc fun l q => by rw [g0 k p l q]; /-> k : ℕ;  p : k < zn0 s;  l : ℕ;  q : l < zn0 s  ⊢ (if k = l then a k * ((GM (1 + s)).F (bxs s k)) (bxs s l) * a l else if l < k then 2 * (a k * ((GM (1 + s)).F (bxs s k)) (bxs s l) * a l) else 0) = (a k * if k = l then ((GM (1 + s)).F (bxs s k)) (bxs s l) else if l < k then 2 * ((GM (1 + s)).F (bxs s k)) (bxs s l) else 0) * a l -/ split_ifs <;> ring
  have t z : dot (zn0 s) a (mv (zn1 s) (zEE s) z) = dot (zn1 s) y z := by rw [← hy, ← dot_tr]
  rw [mv_add, mv_sub, mv_mm a (zER s) fun j l => zEE s l j, hy, dot_add, dot_sub, d, mv_diag] at P
  --> P : 0 ≤ ∑ i ∈ range (zn0 s), a i * (1 / zcw s i * a i) - ((GM (1 + s)).F ((lc (zn0 s) (bxs s)) a)) ((lc (zn0 s) (bxs s)) a) + dot (zn0 s) a (mv (zn1 s) (zER s) y)
  unfold zER at P; simp only [mv_sub, mv_smul, mv_mm, dot_sub, dot_smul, t, g1] at P
  --> P : 0 ≤ … + (2 * ((GM (1 + s)).F ((lc (zn0 s) (bxs s)) a)) (vl (Hv (mv (zn1 s) (zBp s) y))) - dot (zn1 s) y (mv (zn1 s) (zG11 s) y) - dot (zn1 s) y y)
  unfold zG11 at P; rw [dot_tm] at P; unfold zGB at P; rw [mv_mm, gG F _ (by omega)] at P
  --> P : 0 ≤ … + (… - ((Gf (1 + s)) (Hv (mv (zn1 s) (zBp s) y))) (Hv (mv (zn1 s) (zBp s) y)) - dot (zn1 s) y y)
  refine ⟨lc (zn0 s) (bxs s) a - vl (Hv (mv (zn1 s) (zBp s) y)), ?_⟩
  --> ⊢ … ≤ 2 * (ip ((lc (zn0 s) (bxs s)) a - vl (Hv (mv (zn1 s) (zBp s) y)))) (vl u) - ((GM (1 + s)).F ((lc (zn0 s) (bxs s)) a - vl (Hv (mv (zn1 s) (zBp s) y)))) ((lc (zn0 s) (bxs s)) a - vl (Hv (mv (zn1 s) (zBp s) y))) + …
  have b : Sf (Hv (mv (zn1 s) (zBp s) y)) u = dot (zn1 s) (fun j => Sf (Hv (zBp s · j)) u) y := by rw [Hv, lc_mv, Sf_lc]
  have c : ip (lc (zn0 s) (bxs s) a) (vl u) = ∑ k ∈ range (zn0 s), zcw s k * ip (bxs s k) (vl u) ^ 2 := by simp [lc_def, ha, pow_two, mul_assoc]
  rw [sc (g := fun k => zcw s k * ip (bxs s k) (vl u) ^ 2) fun k _ => by
    --> k : ℕ;  x✝ : k < zn0 s  ⊢ a k * (1 / zcw s k * a k) = zcw s k * (ip (bxs s k)) (vl u) ^ 2
    rw [ha]; by_cases h : zcw s k = 0
    --> h : zcw s k = 0
    --> ⊢ zcw s k * (ip (bxs s k)) (vl u) * (1 / zcw s k * (zcw s k * (ip (bxs s k)) (vl u))) = zcw s k * (ip (bxs s k)) (vl u) ^ 2
    · simp [h]
    --> h : ¬zcw s k = 0
    --> ⊢ zcw s k * (ip (bxs s k)) (vl u) * (1 / zcw s k * (zcw s k * (ip (bxs s k)) (vl u))) = zcw s k * (ip (bxs s k)) (vl u) ^ 2
    · field_simp] at P
  --> P : 0 ≤ ∑ i ∈ range (zn0 s), zcw s i * (ip (bxs s i)) (vl u) ^ 2 - … + …
  generalize (fun j => Sf (Hv (zBp s · j)) u) = β at b ⊢
  --> β : ℕ → ℝ;  b : (Sf (Hv (mv (zn1 s) (zBp s) y))) u = dot (zn1 s) β y  ⊢ … ≤ … + dot (zn1 s) β β
  have n := dot_nonneg (n := zn1 s) (β - y)
  --> n : 0 ≤ dot (zn1 s) (β - y) (β - y)
  rw [dot_sub, dot_comm, dot_comm _ y, dot_sub, dot_sub, dot_comm y β] at n
  --> n : 0 ≤ dot (zn1 s) β β - dot (zn1 s) β y - (dot (zn1 s) β y - dot (zn1 s) y y)
  simp only [map_sub, LinearMap.sub_apply, Sf_def, b, c, Gf, LinearMap.compl₁₂_apply, Gm.F_comm ok (vl _) (lc _ _ a)] at P ⊢; linarith
omit hs in
lemma resT (χ w v f : H1) (l : ℝ) : 0 ≤ ztT * (Tk χ χ + zk2 * Sf χ χ) + 2 * (Tk w χ + zk2 * Sf w χ - Sf f χ + l * Cf χ v) +
    1 / ztT * (Tk w w + zk2 * Sf w w - 2 * Sf f w + 2 * l * Cf w v + Gf 0 f f - 2 * l * GLf f v + l ^ 2 * GLLf v v) := by
  have t := (f_par F).1
  --> t : 0 < ztT
  have := multT F (vl f - l • cs (vl v)) (ztT • χ + w)
  --> this : 2 * (ip (vl f - l • cs (vl v))) (vl (ztT • χ + w)) - ((GM 0).F (vl f - l • cs (vl v))) (vl f - l • cs (vl v)) ≤ (Tk (ztT • χ + w)) (ztT • χ + w) + zk2 * (Sf (ztT • χ + w)) (ztT • χ + w)
  refine (div_nonneg (sub_nonneg.2 this) t.le).trans_eq ?_
  --> ⊢ ((Tk (ztT • χ + w)) (ztT • χ + w) + zk2 * (Sf (ztT • χ + w)) (ztT • χ + w) - (2 * (ip (vl f - l • cs (vl v))) (vl (ztT • χ + w)) - ((GM 0).F (vl f - l • cs (vl v))) (vl f - l • cs (vl v)))) / ztT = …
  simp only [map_add, map_sub, map_smul, LinearMap.add_apply, LinearMap.sub_apply, LinearMap.smul_apply, smul_eq_mul, Tk_comm χ w, Sf_comm χ w, Sf_def,
    Cf, Gf, GLf, GLLf, LinearMap.compl₁₂_apply, LinearMap.comp_apply, ip_comm (cs _), Gm.F_comm (gok F 0 (by decide)) (cs _) (vl f)]
  field_simp; ring
omit hs in
lemma resU (χ w : H1) (n f) : 0 ≤ (nuc n).k * (ztU * Uc (nuc n).c χ χ - 2 * (Uc (nuc n).c w χ - Sf (Hv f) χ) +
    1 / ztU * (Uc (nuc n).c w w - 2 * Sf (Hv f) w + dot zN f (mv zN (zR n) f))) := by
  have t := (f_par F).2.1
  --> t : 0 < ztU
  refine mul_nonneg (nuc_k n).le (le_of_le_of_eq (integral_nonneg_of_ae ?_) ((((hUc _ χ χ).mul _).sub (((hUc _ w χ).sub (hip (vl (Hv f)) (vl χ))).mul 2)).add
    ((((hUc _ w w).sub ((hip (vl (Hv f)) (vl w)).mul 2)).add (gR F n f)).mul _)).e)
  --> ⊢ 0 ≤ᵐ[volume] fun x => ztU * (‖x - (nuc n).c‖⁻¹ * ((vl χ).f x * (vl χ).f x)) - 2 * (‖x - (nuc n).c‖⁻¹ * ((vl w).f x * (vl χ).f x) - (vl (Hv f)).f x * (vl χ).f x) + 1 / ztU * (‖x - (nuc n).c‖⁻¹ * ((vl w).f x * (vl w).f x) - 2 * ((vl (Hv f)).f x * (vl w).f x) + ‖x - (nuc n).c‖ * ((vl (Hv f)).f x * (vl (Hv f)).f x))
  filter_upwards [Measure.ae_ne volume (nuc n).c] with p h
  --> p : Space;  h : p ≠ (nuc n).c
  --> ⊢ 0 p ≤ ztU * (‖p - (nuc n).c‖⁻¹ * ((vl χ).f p * (vl χ).f p)) - 2 * (‖p - (nuc n).c‖⁻¹ * ((vl w).f p * (vl χ).f p) - (vl (Hv f)).f p * (vl χ).f p) + 1 / ztU * (‖p - (nuc n).c‖⁻¹ * ((vl w).f p * (vl w).f p) - 2 * ((vl (Hv f)).f p * (vl w).f p) + ‖p - (nuc n).c‖ * ((vl (Hv f)).f p * (vl (Hv f)).f p))
  have r := norm_sub_pos_iff.2 h
  --> r : 0 < ‖p - (nuc n).c‖
  exact (div_nonneg (sq_nonneg (vl w p - ztU * vl χ p - ‖p - (nuc n).c‖ * vl (Hv f) p)) (mul_pos t r).le).trans_eq (by field_simp; /-> ⊢ ((vl w).f p - ztU * (vl χ).f p - ‖p - (nuc n).c‖ * (vl (Hv f)).f p) ^ 2 = ztU * (vl χ).f p * (ztU * (vl χ).f p - 2 * ((vl w).f p - ‖p - (nuc n).c‖ * (vl (Hv f)).f p)) + ((vl w).f p * ((vl w).f p - ‖p - (nuc n).c‖ * (vl (Hv f)).f p * 2) + ‖p - (nuc n).c‖ ^ 2 * (vl (Hv f)).f p ^ 2) -/ ring)
omit hs in
lemma resL (χ v f : H1) (j : ℕ → H1) : 0 ≤ zcL * Sf χ χ + 2 * (Ff 0 χ v - Sf χ f) + ∑ k ∈ range 3, Ff (k + 1) χ (j k) + 1 / zcL * (FFf 0 0 v v - 2 * Ff 0 f v + Sf f f +
    ∑ k ∈ range 3, (FFf 0 (k + 1) v (j k) - Ff (k + 1) f (j k) + 1 / 4 * ∑ l ∈ range 3, FFf (k + 1) (l + 1) (j k) (j l))) := by
  have t := (f_par F).2.2.1
  --> t : 0 < zcL
  refine (div_nonneg (ip_nonneg (zcL • vl χ + mulOp (phB 0).M (vl v) - vl f + (1 / 2 : ℝ) • ∑ k ∈ range 3, mulOp (phB (k + 1)).M (vl (j k)))) t.le).trans_eq ?_
  --> ⊢ (ip (zcL • vl χ + (mulOp ⋯) (vl v) - vl f + (1 / 2) • ∑ k ∈ range 3, (mulOp ⋯) (vl (j k)))) (zcL • vl χ + (mulOp ⋯) (vl v) - vl f + (1 / 2) • ∑ k ∈ range 3, (mulOp ⋯) (vl (j k))) / zcL = …
  simp only [Sf, Ff, FFf, LinearMap.compl₁₂_apply, LinearMap.comp_apply, sum_range_succ, sum_range_zero, zero_add]
  generalize mulOp (phB 0).M (vl v) = a; generalize mulOp _ (vl (j 0)) = b; generalize mulOp _ (vl (j 1)) = c; generalize mulOp _ (vl (j 2)) = d
  --> a b c d : Bd Space  ⊢ (long)
  simp only [map_add, map_sub, map_smul, LinearMap.add_apply, LinearMap.sub_apply, LinearMap.smul_apply, smul_eq_mul]; simp only [ip_comm]
  field_simp; ring
lemma onebody (u : H1) (t : ℕ → Bd Space) : zeps s * Sf u u + dot zM (mom s u) (mv zM (zh s) (mom s u)) + ∑ m ∈ range 2, (dot zN (mom s u / zwS s m) (mom s u / zwS s m) +
    (2 * ip (t m) (vl (u - Hv (mv zN (zY s 0) (mom s u)))) - (GM (zgm s m)).F (t m) (t m))) ≤ (Pr s).Kf u := by
  have K : (Pr s).Kf u = h0 u u + 2 * h0 u (Hv (mv zM (zPO s) (mom s u))) + zlam s * Cf u u + Ff 0 u u + ∑ k ∈ range 3, Ff (k + 1) u (Hv (mv zM (zPJ s k) (mom s u))) := by
    unfold zPO zPJ; simp only [mv_mm, ← opH_eq F]; /-> ⊢ (Pr s).Kf u = (h0 u) u + 2 * (h0 u) ((Pr s).opH (zO s) u) + zlam s * (Cf u) u + ((Ff 0) u) u + ∑ x ∈ range 3, ((Ff (x + 1)) u) ((Pr s).opH (zJ s x) u) -/ rfl
  have Z : dot zN (mom s u) (mv zN (zD s 1) (mom s u)) = Sf (Hv (mv zN (zY s 1) (mom s u))) u := by unfold zY; rw [mv_mm, Hv_Ce, Sf_lc]; /-> ⊢ dot zN (mom s u) (mv zN (zD s 1) (mom s u)) = dot zN (fun i => (Sf (eH s i)) u) (mv zN (zD s 1) (mom s u)) -/ rfl
  have B : (fun j => Sf (Hv (zBp s · j)) (u - Hv (mv zN (zY s 0) (mom s u)))) = mv zN (zBx s) (mom s u) := by
    ext j; unfold zBx; rw [mv_sub, map_sub, mv_mm _ fun i a => zBp s a i, ← gS F]; unfold zSV; rw [mv_mm]; refine congrArg₂ (· - ·) ?_ rfl
    --> j : ℕ  ⊢ (Sf (Hv fun x => zBp s x j)) u = mv zN (zBd s) (mom s u) j
    exact ((congrArg (Sf · u) (Hv_Ce s zN (zBd s j))).trans (Sf_lc ..)).trans (dot_comm _ _)
  generalize mom s u = x at *
  --> x : ℕ → ℝ
  --> K : (Pr s).Kf u = (h0 u) u + 2 * (h0 u) (Hv (mv zM (zPO s) x)) + zlam s * (Cf u) u + ((Ff 0) u) u + ∑ k ∈ range 3, ((Ff (k + 1)) u) (Hv (mv zM (zPJ s k) x))
  --> Z : dot zN x (mv zN (zD s 1) x) = (Sf (Hv (mv zN (zY s 1) x))) u
  --> B : (fun j => (Sf (Hv fun x => zBp s x j)) (u - Hv (mv zN (zY s 0) x))) = mv zN (zBx s) x
  --> ⊢ zeps s * (Sf u) u + dot zM x (mv zM (zh s) x) + ∑ m ∈ range 2, (dot zN (x / zwS s m) (x / zwS s m) + (2 * (ip (t m)) (vl (u - Hv (mv zN (zY s 0) x))) - ((GM (zgm s m)).F (t m)) (t m))) ≤ (Pr s).Kf u
  have P := psd_dot (f_one F s hs).2 x
  --> P : 0 ≤ dot zN x (mv zN (fun i j => (zHq s i j - if i < zM then if j < zM then zh s i j else 0 else 0) - if i = j then 1 / zwS s 0 i ^ 2 + 1 / zwS s 1 i ^ 2 else 0) x)
  have MN := (f_dim F).2.1
  --> MN : zM ≤ zN
  rw [mv_sub, mv_sub, dot_sub, dot_sub, mv_diag, dot_cut _ _ _ MN, mv_cut _ _ MN, sc (g := fun i => (x / zwS s 0) i * (x / zwS s 0) i + (x / zwS s 1) i * (x / zwS s 1) i) fun i _ => by simp; ring, sum_add_distrib, ← dot, ← dot] at P
  --> P : 0 ≤ dot zN x (mv zN (zHq s) x) - dot zM x (mv zM (zh s) x) - (dot zN (x / zwS s 0) (x / zwS s 0) + dot zN (x / zwS s 1) (x / zwS s 1))
  have V2 : mv zN (zV2 s) x = mv zN (zY s 0) x + mv zM (zPO s) x := by unfold zV2; /-> ⊢ mv zN (fun a j => zY s 0 a j + if j < zM then zPO s a j else 0) x = mv zN (zY s 0) x + mv zM (zPO s) x -/ rw [mv_add, mv_cut _ _ MN]
  have fA : mv zN (zfA s) x = ∑ n ∈ range 3, (nuc n).k • mv zN (zY s (3 + n)) x := by unfold zfA; rw [mv_sum]; simp only [mv_smul]; /-> ⊢ ∑ x_1 ∈ range 3, znuk x_1 • mv zN (zY s (3 + x_1)) x = ∑ n ∈ range 3, (nuc n).k • mv zN (zY s (3 + n)) x -/ rfl
  have fT : mv zN (zY s 1) x = mv zN (zfT s) x + mv zN (zY s 2) x - mv zN (zfA s) x - zk2 • mv zN (zV2 s) x - zeps s • mv zN (zY s 0) x := by
    unfold zfT; simp only [mv_add, mv_sub, mv_smul]; /-> ⊢ mv zN (zY s 1) x = mv zN (zY s 1) x - mv zN (zY s 2) x + mv zN (zfA s) x + zk2 • mv zN (zV2 s) x + zeps s • mv zN (zY s 0) x + mv zN (zY s 2) x - mv zN (zfA s) x - zk2 • mv zN (zV2 s) x - zeps s • mv zN (zY s 0) x -/ abel
  have ms := @mv_sum (m := 3)
  --> ms : ∀ (n : ℕ) (x : ℕ → ℝ) (F : ℕ → ℕ → ℕ → ℝ), mv n (fun i j => ∑ k ∈ range 3, F k i j) x = ∑ k ∈ range 3, mv n (F k) x
  unfold zHq at P
  simp only [mv_add, mv_sub, mv_smul, ms, dot_add, dot_sub, dot_smul, dot_sum, dot_cut _ _ _ MN, mv_cut _ _ MN, dot_tm, Z] at P
  unfold zR0 zR2 zRT zRA zRL zRJ zSV zFJ at P
  simp only [mv_add, mv_sub, mv_smul, ms, mv_cut _ _ MN, mv_mm (m := zN)] at P
  unfold zM0 zM2 zf2 zH0 zUU at P
  simp only [mv_add, mv_sub, mv_smul, ms, dot_add, dot_sub, dot_smul, dot_sum, gS F, gT F, gU F, gC F, gGL F, gGLL F, gG F 0 (by decide), show ∀ n, znuk n = (nuc n).k from fun _ => rfl] at P
  obtain ⟨χ, hχ⟩ : ∃ χ, u - Hv (mv zN (zY s 0) x) = χ := ⟨_, rfl⟩
  rw [hχ] at B ⊢
  --> B : (fun j => (Sf (Hv fun x => zBp s x j)) χ) = mv zN (zBx s) x
  --> ⊢ … + ∑ m ∈ range 2, (dot zN (x / zwS s m) (x / zwS s m) + (2 * (ip (t m)) (vl χ) - ((GM (zgm s m)).F (t m)) (t m))) ≤ (Pr s).Kf u
  obtain ⟨q, c1⟩ := boxG F hs χ
  --> q : Bd Space
  --> c1 : ∑ k ∈ range (zn0 s), zcw s k * (ip (bxs s k)) (vl χ) ^ 2 ≤ 2 * (ip q) (vl χ) - ((GM (1 + s)).F q) q + dot (zn1 s) (fun j => (Sf (Hv fun x => zBp s x j)) χ) fun j => (Sf (Hv fun x => zBp s x j)) χ
  have c2 := boxes F hs χ
  --> c2 : (1 + ztU) * ∑ n ∈ range 3, (nuc n).k * ((Uc (nuc n).c) χ) χ - ((Ff 0) χ) χ - zkU s * (Sf χ) χ - (zeta s + 12 * (1 + ztU) * zaH) * (Tk χ) χ ≤ ∑ k ∈ range (zn0 s), zcw s k * (ip (bxs s k)) (vl χ) ^ 2
  have c3 := multC F hs q (t 0) (t 1) χ
  --> c3 : 2 * (ip q) (vl χ) - ((GM (1 + s)).F q) q + (2 * (ip (t 0)) (vl χ) - ((GM (zgm s 0)).F (t 0)) (t 0)) + (2 * (ip (t 1)) (vl χ) - ((GM (zgm s 1)).F (t 1)) (t 1)) ≤ zma s * (Tk χ) χ + zlam s * (Cf χ) χ + zmk s * (Sf χ) χ
  have r1 := resT F χ (Hv (mv zN (zV2 s) x)) (Hv (mv zN (zY s 0) x)) (Hv (mv zN (zfT s) x)) (zlam s)
  have r2 := sum_nonneg fun n (_ : n ∈ range 3) => resU F χ (Hv (mv zN (zV2 s) x)) n (mv zN (zY s (3 + n)) x)
  --> r2 : 0 ≤ ∑ i ∈ range 3, (nuc i).k * (ztU * ((Uc (nuc i).c) χ) χ - 2 * (((Uc (nuc i).c) (Hv (mv zN (zV2 s) x))) χ - (Sf (Hv (mv zN (zY s (3 + i)) x))) χ) + 1 / ztU * (((Uc (nuc i).c) (Hv (mv zN (zV2 s) x))) (Hv (mv zN (zV2 s) x)) - 2 * (Sf (Hv (mv zN (zY s (3 + i)) x))) (Hv (mv zN (zV2 s) x)) + dot zN (mv zN (zY s (3 + i)) x) (mv zN (zR i) (mv zN (zY s (3 + i)) x))))
  have r3 := resL F χ (Hv (mv zN (zY s 0) x)) (Hv (mv zN (zY s 2) x)) fun k => Hv (mv zM (zPJ s k) x)
  rw [B] at c1; rw [zma, zmk] at c3
  --> c1 : … ≤ … + dot (zn1 s) (mv zN (zBx s) x) (mv zN (zBx s) x)
  --> c3 : … ≤ (1 - ztT - zeta s - 12 * (1 + ztU) * zaH) * (Tk χ) χ + zlam s * (Cf χ) χ + (-zeps s - zcL - ztT * zk2 - zkU s) * (Sf χ) χ
  have T := add_nonneg (add_nonneg (add_nonneg P r1) (add_nonneg r2 r3)) (sub_nonneg.2 (add_le_add (c2.trans c1) c3))
  rw [K]; refine sub_nonneg.1 (T.trans_eq ?_)
  rw [sub_eq_iff_eq_add.1 hχ]
  simp (disch := decide) only [sum_range_succ, sum_range_zero, gF F, gFF F]
  simp only [fT, fA, V2, h0_def, sum_range_succ, sum_range_zero, zero_add, map_add, map_sub, map_smul, LinearMap.add_apply, LinearMap.sub_apply, LinearMap.smul_apply, smul_eq_mul]
  simp only [Sf_comm, Tk_comm, Uc_comm, Cf_comm, Ff_comm]
  rw [← sub_eq_zero]; ring_nf
end
end
section
open Numerics
def cy (m l : ℕ) (y : Space) := (c1 m l).mul (.pt (zct m l) y)
def sgm (m l : ℕ) (h : Ga) := (c2 m l).mul (((c1 m l).mul h).conv (zct m l))
def cS (m : ℕ) (y : Space) : Bd Space := ∑ l ∈ range zng, (c2 m l).ev y • (cy m l y).B
def sgB (m : ℕ) (h : Ga) : Bd Space := ∑ l ∈ range zng, (sgm m l h).B
@[fun_prop] lemma Bd.meas {X} [MeasureSpace X] (f : Bd X) : Measurable f.f := f.M.m
def dotL (n : ℕ) : (ℕ → ℝ) →ₗ[ℝ] (ℕ → ℝ) →ₗ[ℝ] ℝ := LinearMap.mk₂ ℝ (dot n) (fun a b c => by simp only [dot_comm _ c, dot_add]) (fun a b c => by simp only [dot_comm _ c, dot_smul, smul_eq_mul]) dot_add fun _ _ _ => dot_smul ..
lemma hdot {n} (A B) {G : ℕ → ℕ → ℝ} {a b : ℕ → Bd Space} (h : ∀ i < n, ∀ j < n, G i j = ip (a i) (b j)) :
    HI (fun y => dot n (mv n A (a · y)) (mv n B (b · y))) (fro n B fun i j => ∑ k ∈ range n, A i k * G k j) :=
  (hqf (fun i j => ∑ k ∈ range n, A k i * B k j) h).cv (fun y => (dot_tm ..).symm) (by
    --> ⊢ (fro n B fun i j => ∑ k ∈ range n, A i k * G k j) = fro n (fun i j => ∑ k ∈ range n, A k i * B k j) G
    simp only [fro, sum_mul, mul_sum]; conv_rhs => rw [sum_comm, s3]
    --> ⊢ ∑ x ∈ range n, ∑ x_1 ∈ range n, ∑ i ∈ range n, B x x_1 * (A x i * G i x_1) = ∑ c ∈ range n, ∑ a ∈ range n, ∑ b ∈ range n, A c b * B c a * G b a
    sums)
lemma ga_affine {E : Ga} (h : 0 < E.a) {t} (ht : 0 ≤ t) (κ : ℝ) (v : Space) :
    HI (fun y => E.ev y * exp (-t * ‖κ • (y - E.c) + v‖ ^ 2)) (E.mass * kg t (κ ^ 2 / E.a) (‖v‖ ^ 2)) := by
  by_cases k : κ = 0
  --> k : κ = 0
  · exact ((Ga.int h).mul (exp (-t * ‖v‖ ^ 2))).cv (by simp [k, mul_comm]) (by simp [k, kg, p32, mul_comm])
  --> k : ¬κ = 0
  have p : 0 ≤ t * κ ^ 2 := by positivity
  refine (Ga.int_conv h p (E.c - κ⁻¹ • v)).cv (fun y => ?_) ?_
  --> y : Space
  --> ⊢ E.ev y * exp (-t * ‖κ • (y - E.c) + v‖ ^ 2) = E.ev y * exp (-(t * κ ^ 2) * ‖y - (E.c - κ⁻¹ • v)‖ ^ 2)
  · congr 2; simp only [nsq, PiLp.add_apply, PiLp.sub_apply, PiLp.smul_apply, smul_eq_mul]; field_simp; /-> ⊢ -(t * ((κ * (y.ofLp 0 - E.c.ofLp 0) + v.ofLp 0) ^ 2 + (κ * (y.ofLp 1 - E.c.ofLp 1) + v.ofLp 1) ^ 2 + (κ * (y.ofLp 2 - E.c.ofLp 2) + v.ofLp 2) ^ 2)) = -(t * ((κ * y.ofLp 0 - (κ * E.c.ofLp 0 - v.ofLp 0)) ^ 2 + (κ * y.ofLp 1 - (κ * E.c.ofLp 1 - v.ofLp 1)) ^ 2 + (κ * y.ofLp 2 - (κ * E.c.ofLp 2 - v.ofLp 2)) ^ 2)) -/ ring
  --> ⊢ E.mass * kg t (κ ^ 2 / E.a) (‖v‖ ^ 2) = (E.conv (t * κ ^ 2)).ev (E.c - κ⁻¹ • v)
  · rw [Ga.conv_ev h p, kg, kg, show t * κ ^ 2 * (1 / E.a) = t * (κ ^ 2 / E.a) by ring]; congr 5
    --> ⊢ t * ‖v‖ ^ 2 = t * κ ^ 2 * E.d2 (Ga.pt 0 (E.c - κ⁻¹ • v))
    simp [nsq, Ga.d2, Ga.pt, Ga.c]; /-> ⊢ t * (v.ofLp 0 ^ 2 + v.ofLp 1 ^ 2 + v.ofLp 2 ^ 2) = t * κ ^ 2 * ((κ⁻¹ * v.ofLp 0) ^ 2 + (κ⁻¹ * v.ofLp 1) ^ 2 + (κ⁻¹ * v.ofLp 2) ^ 2) -/ field_simp
section
variable (F : Facts)
include F
lemma cp {m l} (a : m < 2) (b : l < zng) : 0 < (c1 m l).a ∧ 0 < (c2 m l).a ∧ 0 ≤ zct m l := ⟨(f_gem F m a l b).1, f_gem F m a l b⟩
lemma cyp {m l} (a : m < 2) (b : l < zng) (y) : 0 < (cy m l y).a := Ga.mul_a (cp F a b).1 (cp F a b).2.2
lemma sgp {m l} (a : m < 2) (b : l < zng) {h : Ga} (p : 0 ≤ h.a) : 0 < (sgm m l h).a := Ga.mul_a (cp F a b).2.1 (Ga.conv_a (Ga.mul_a (cp F a b).1 p) (cp F a b).2.2)
lemma gem_f {m} (a : m < 2) (z) : gem m z = ∑ l ∈ range zng, exp (-zct m l * ‖z.1 - z.2‖ ^ 2) * ((c1 m l).ev z.1 * (c2 m l).ev z.2) := by
  rw [gem, Bd.sum_f]; /-> ⊢ ∑ i ∈ range zng, ((mulOp ⋯) ((tens (c1 m i).B) (c2 m i).B)).f z = … -/ exact sc fun l b => by rw [mulOp_f, tens_f, abs_of_nonneg (cp F a b).2.2, Ga.B_f (cp F a b).1, Ga.B_f (cp F a b).2.1]
lemma sw_gem {m} (a : m < 2) : sw (gem m) = gem m := by
  ext z; simp only [sw_f, gem_f F a, Prod.fst_swap, Prod.snd_swap, norm_sub_rev z.2 z.1, Ga.ev, Ga.c, c1, c2]; /-> z : Space × Space  ⊢ ∑ l ∈ range zng, exp (-zct m l * ‖z.1 - z.2‖ ^ 2) * (1 * exp (-zca m l * ‖z.2 - !₂[zcx m l, zcy m l, zcz m l]‖ ^ 2) * (zck m l * exp (-zca m l * ‖z.1 - !₂[zcx m l, zcy m l, zcz m l]‖ ^ 2))) = ∑ l ∈ range zng, exp (-zct m l * ‖z.1 - z.2‖ ^ 2) * (1 * exp (-zca m l * ‖z.1 - !₂[zcx m l, zcy m l, zcz m l]‖ ^ 2) * (zck m l * exp (-zca m l * ‖z.2 - !₂[zcx m l, zcy m l, zcz m l]‖ ^ 2))) -/ sums
lemma cS_f {m} (a : m < 2) (x y) : cS m y x = gem m (x, y) := by
  rw [cS, Bd.sum_f, gem_f F a]; exact sc fun l b => by
    --> l : ℕ;  b : l < zng
    --> ⊢ ((c2 m l).ev y • (cy m l y).B).f x = exp (-zct m l * ‖(x, y).1 - (x, y).2‖ ^ 2) * ((c1 m l).ev (x, y).1 * (c2 m l).ev (x, y).2)
    rw [Bd.smul_f, Ga.B_f (cyp F a b y), cy, Ga.mul_ev (h := .pt _ y) (cp F a b).1 (cp F a b).2.2, Ga.pt_ev]; /-> ⊢ (c2 m l).ev y * ((c1 m l).ev x * exp (-zct m l * ‖x - y‖ ^ 2)) = … -/ ring
lemma cS_ga {m} (a : m < 2) {h : Ga} (p : 0 ≤ h.a) (y) : ∫ x, cS m y x * h.ev x = sgB m h y := by
  simp only [cS_f F a, gem_f F a, sgB, Bd.sum_f, sum_mul]
  --> ⊢ ∫ (x : Space), ∑ i ∈ range zng, exp (-zct m i * ‖x - y‖ ^ 2) * ((c1 m i).ev x * (c2 m i).ev y) * h.ev x = ∑ i ∈ range zng, (sgm m i h).B.f y
  refine (HI.sum _ fun l b => ?_).e
  --> l : ℕ;  b : l ∈ range zng
  --> ⊢ HI (fun x => exp (-zct m l * ‖x - y‖ ^ 2) * ((c1 m l).ev x * (c2 m l).ev y) * h.ev x) ((sgm m l h).B.f y)
  rw [mem_range] at b; obtain ⟨p1, p2, t⟩ := cp F a b
  --> b : l < zng;  p1 : 0 < (c1 m l).a;  p2 : 0 < (c2 m l).a;  t : 0 ≤ zct m l
  rw [Ga.B_f (sgp F a b p), sgm, Ga.mul_ev p2 (Ga.conv_a (Ga.mul_a p1 p) t)]
  --> ⊢ HI … ((c2 m l).ev y * (((c1 m l).mul h).conv (zct m l)).ev y)
  exact ((Ga.int_conv (Ga.mul_a p1 p) t y).mul _).cg fun x => by rw [Ga.mul_ev p1 p]; /-> x : Space  ⊢ … = (c2 m l).ev y * ((c1 m l).ev x * h.ev x * exp (-zct m l * ‖x - y‖ ^ 2)) -/ ring
lemma sg_ip {m} (a : m < 2) {h : Ga} (p : 0 ≤ h.a) {g : Ga} (q : 0 < g.a) : ip (sgB m h) g.B = ∑ l ∈ range zng, (sgm m l h).ov g := by
  rw [sgB, map_sum, LinearMap.sum_apply]; /-> ⊢ ∑ d ∈ range zng, (ip (sgm m d h).B) g.B = ∑ l ∈ range zng, (sgm m l h).ov g -/ exact sc fun l b => Ga.ip_B (sgp F a b p) q
lemma hqq {m l n k} (a : m < 2) (b : l < zng) (c : n < 2) (d : k < zng) {t} (ht : 0 ≤ t) :
    HI (fun y => (c2 m l).ev y * (cy m l y).mass * ((c2 n k).ev y * (cy n k y).mass) * exp (-t * (cy m l y).d2 (cy n k y))) (zqq m l n k t) := by
  have e {m l} (a : m < 2) (b : l < zng) : 0 < ((c2 m l).mul ((c1 m l).conv (zct m l))).a ∧ ∀ y, ((c2 m l).mul ((c1 m l).conv (zct m l))).ev y = (c2 m l).ev y * (cy m l y).mass := by
    obtain ⟨p1, p2, t⟩ := cp F a b
    --> ht : 0 ≤ t✝;  p1 : 0 < (c1 m l).a;  p2 : 0 < (c2 m l).a;  t : 0 ≤ zct m l
    refine ⟨Ga.mul_a p2 (Ga.conv_a p1 t), fun y => ?_⟩
    --> y : Space
    rw [Ga.mul_ev p2 (Ga.conv_a p1 t), (Ga.int_conv p1 t y).uq (Ga.int2 (h := .pt _ y) p1 t) fun x => by rw [Ga.pt_ev]]; /-> ⊢ (c2 m l).ev y * (c1 m l).ov (Ga.pt (zct m l) y) = (c2 m l).ev y * (cy m l y).mass -/ rfl
  have p := Ga.mul_a (e a b).1 (e c d).1.le
  --> p : 0 < (((c2 m l).mul ((c1 m l).conv (zct m l))).mul ((c2 n k).mul ((c1 n k).conv (zct n k)))).a
  have v := Ga.mul_ev (e a b).1 (e c d).1.le
  --> v : ∀ (p : Space), (((c2 m l).mul ((c1 m l).conv (zct m l))).mul ((c2 n k).mul ((c1 n k).conv (zct n k)))).ev p = ((c2 m l).mul ((c1 m l).conv (zct m l))).ev p * ((c2 n k).mul ((c1 n k).conv (zct n k))).ev p
  set E := ((c2 m l).mul ((c1 m l).conv (zct m l))).mul ((c2 n k).mul ((c1 n k).conv (zct n k)))
  have D (g h : Ga) : g.d2 h = ‖g.c - h.c‖ ^ 2 := by rw [nsq]; /-> ⊢ g.d2 h = (g.c - h.c).ofLp 0 ^ 2 + (g.c - h.c).ofLp 1 ^ 2 + (g.c - h.c).ofLp 2 ^ 2 -/ rfl
  rw [show zqq m l n k t = E.mass * kg t ((zct m l / (zca m l + zct m l) - zct n k / (zca n k + zct n k)) ^ 2 / E.a) ((cy m l E.c).d2 (cy n k E.c)) from rfl, D]
  --> ⊢ HI … (E.mass * kg t ((zct m l / (zca m l + zct m l) - zct n k / (zca n k + zct n k)) ^ 2 / E.a) (‖(cy m l E.c).c - (cy n k E.c).c‖ ^ 2))
  clear_value E
  refine (ga_affine p ht _ _).cg fun y => ?_
  --> y : Space  ⊢ … = E.ev y * exp (-t * ‖… • (y - E.c) + ((cy m l E.c).c - (cy n k E.c).c)‖ ^ 2)
  rw [v, (e a b).2, (e c d).2, D]; congr 5; generalize E.c = w
  --> w : Space  ⊢ (cy m l y).c - (cy n k y).c = … • (y - w) + ((cy m l w).c - (cy n k w).c)
  ext i; /-> i : Fin 3  ⊢ ((cy m l y).c - (cy n k y).c).ofLp i = (… + ((cy m l w).c - (cy n k w).c)).ofLp i -/ fin_cases i <;> simp [cy, Ga.mul, Ga.pt, Ga.c, c1] <;> ring
variable {s : ℕ} (hs : s < 2)
omit F in
lemma GM3 {m} : GM (zgm s m) = ⟨zGn 3, zG0 (zgm s m), zGw (zgm s m), zGt 3⟩ := by simp [GM, zgm]
include hs
lemma hGCC {m n} (a : m < 2) (c : n < 2) : HI (fun y => (GM (zgm s m)).F (cS m y) (cS n y)) (zGCC s m n) := by
  have ok := gok F _ (gm_lt hs a)
  --> ok : (GM (zgm s m)).ok
  simp only [cS, map_sum, LinearMap.sum_apply]
  --> ⊢ HI (fun y => ∑ x ∈ range zng, ∑ d ∈ range zng, ((GM (zgm s m)).F ((c2 m d).ev y • (cy m d y).B)) ((c2 n x).ev y • (cy n x y).B)) (zGCC s m n)
  refine HI.sum _ fun k d => HI.sum _ fun l b => ?_
  --> k : ℕ;  d : k ∈ range zng;  l : ℕ;  b : l ∈ range zng  ⊢ (long)
  rw [mem_range] at b d
  --> d : k < zng;  b : l < zng  ⊢ (long)
  simp only [map_smul, LinearMap.smul_apply, Gm.F_B ok (cyp F a b _) (cyp F c d _)]
  rw [GM3] at ok ⊢
  --> ok : { n := zGn 3, w0 := zG0 (zgm s m), w := zGw (zgm s m), t := zGt 3 }.ok  ⊢ (long)
  have p : 0 < zca m l + zct m l := cyp F a b 0
  have q : 0 < zca n k + zct n k := cyp F c d 0
  have o {g h : Ga} (p : 0 < g.a) (q : 0 < h.a) : g.ov h = g.mass * h.mass * exp (-(1 / (1 / g.a + 1 / h.a)) * g.d2 h) / p32 (pi * (1 / g.a + 1 / h.a)) := by
    simp only [Ga.ov, Ga.mass, Ga.mul, neg_mul]
    --> ⊢ g.k * h.k * exp (-(g.a * h.a / (g.a + h.a) * g.d2 h)) * p32 (pi / (g.a + h.a)) = g.k * p32 (pi / g.a) * (h.k * p32 (pi / h.a)) * exp (-(1 / (1 / g.a + 1 / h.a) * g.d2 h)) / p32 (pi * (1 / g.a + 1 / h.a))
    rw [show pi / (g.a + h.a) = pi / g.a * (pi / h.a) / (pi * (1 / g.a + 1 / h.a)) by field_simp; ring, p32_div _ (by positivity), p32_mul (by positivity),
      show g.a * h.a / (g.a + h.a) = 1 / (1 / g.a + 1 / h.a) by field_simp; ring]; /-> ⊢ g.k * h.k * … * (p32 (pi / g.a) * p32 (pi / h.a) / p32 (pi * (1 / g.a + 1 / h.a))) = g.k * p32 (pi / g.a) * (h.k * p32 (pi / h.a)) * exp (-(1 / (1 / g.a + 1 / h.a) * g.d2 h)) / p32 (pi * (1 / g.a + 1 / h.a)) -/ ring
  have e y : 1 / (cy m l y).a + 1 / (cy n k y).a = 1 / (zca m l + zct m l) + 1 / (zca n k + zct n k) := rfl
  have v0 := add_pos (one_div_pos.2 p) (one_div_pos.2 q)
  --> v0 : 0 < 1 / (zca m l + zct m l) + 1 / (zca n k + zct n k)  ⊢ (long)
  generalize 1 / (zca m l + zct m l) + 1 / (zca n k + zct n k) = v at *
  --> v : ℝ;  e : ∀ (y : Space), 1 / (cy m l y).a + 1 / (cy n k y).a = v;  v0 : 0 < v
  --> ⊢ HI (fun y => (c2 n k).ev y • (c2 m l).ev y • { n := zGn 3, w0 := zG0 (zgm s m), w := zGw (zgm s m), t := zGt 3 }.gg (cy m l y) (cy n k y)) (zG0 (zgm s m) / zp32 (zPI * v) * zqq m l n k (1 / v) + ∑ j ∈ range (zGn 3), zGw (zgm s m) j / zp32 (1 + zGt 3 j * v) * zqq m l n k (zGt 3 j / (1 + zGt 3 j * v)))
  refine (((hqq F a b c d (by positivity)).mul _).add (HI.sum _ fun j h => (hqq F a b c d (by
    --> j : ℕ;  h : j ∈ range (zGn 3)  ⊢ 0 ≤ zGt 3 j / (1 + zGt 3 j * v)
    have : 0 < zGt 3 j := (ok.2 j (mem_range.1 h)).2; positivity)).mul _)).cg fun y => ?_
  --> y : Space
  --> ⊢ … = zG0 (zgm s m) / zp32 (zPI * v) * ((c2 m l).ev y * (cy m l y).mass * ((c2 n k).ev y * (cy n k y).mass) * exp (-(1 / v) * (cy m l y).d2 (cy n k y))) + ∑ i ∈ range (zGn 3), zGw (zgm s m) i / zp32 (1 + zGt 3 i * v) * ((c2 m l).ev y * (cy m l y).mass * ((c2 n k).ev y * (cy n k y).mass) * exp (-(zGt 3 i / (1 + zGt 3 i * v)) * (cy m l y).d2 (cy n k y)))
  simp only [Gm.gg, o (cyp F a b y) (cyp F c d y), e, smul_eq_mul, mul_add, mul_sum, kg, show zp32 = p32 from rfl, zPI, neg_mul, div_mul_eq_mul_div]
  congr 1; /-> ⊢ (c2 n k).ev y * ((c2 m l).ev y * (zG0 (zgm s m) * ((cy m l y).mass * (cy n k y).mass * exp (-(1 * (cy m l y).d2 (cy n k y) / v)) / p32 (pi * v)))) = zG0 (zgm s m) * (… * exp (-(1 * (cy m l y).d2 (cy n k y) / v))) / p32 (pi * v) -/ · ring
  --> ⊢ ∑ i ∈ range (zGn 3), (c2 n k).ev y * ((c2 m l).ev y * ((cy m l y).mass * (cy n k y).mass * (zGw (zgm s m) i * (exp (-(zGt 3 i * (cy m l y).d2 (cy n k y) / (1 + zGt 3 i * v))) / p32 (1 + zGt 3 i * v))))) = ∑ x ∈ range (zGn 3), zGw (zgm s m) x * (… * exp (-(zGt 3 x * (cy m l y).d2 (cy n k y) / (1 + zGt 3 x * v)))) / p32 (1 + zGt 3 x * v)
  sums
lemma tail1 {m} (a : m < 2) : ∃ (t : Space → Bd Space) (ξ : Space → ℕ → ℝ), Good (fun x y => (GM (zgm s m)).F (t x) (t y) + dot zN (ξ x) (ξ y)) (zNT s m) ∧
    ∀ v y, ∫ x, LB s m (x, y) * vl v x = 2 * ip (t y) (vl (v - Hv (mv zN (zY s 0) (mom s v)))) + 2 * dot zN (mom s v / zwS s m) (ξ y) := by
  have ok := gok F _ (gm_lt hs a)
  --> ok : (GM (zgm s m)).ok
  have ok' := GM3 ▸ ok
  --> ok' : { n := zGn 3, w0 := zG0 (zgm s m), w := zGw (zgm s m), t := zGt 3 }.ok
  obtain ⟨σ, s1, s2, s3⟩ : ∃ σ : ℕ → Bd Space, (∀ y z, ip (cS m y) (vl (Hv z)) = dot zN z (σ · y)) ∧
      (∀ i < zN, ∀ j < zN, zCS m i j = ip (σ i) (gA j).B) ∧ ∀ i < zN, ∀ j < zN, zSS m i j = ip (σ i) (σ j) := by
    refine ⟨fun i => sgB m (gA i), fun y z => ?_, fun i b j c => (sg_ip F a (gp F b).le (gp F c)).symm, fun i c j d => ?_⟩
    --> y : Space;  z : ℕ → ℝ
    --> ⊢ (ip (cS m y)) (vl (Hv z)) = dot zN z fun x => ((fun i => sgB m (gA i)) x).f y
    · rw [Hv, lc_map, lc_map]; /-> ⊢ (lc zN fun i => (ip (cS m y)) (vl (gA i).H)) z = dot zN z fun x => ((fun i => sgB m (gA i)) x).f y -/ exact sc fun i b => by dsimp only; rw [ip_def, Ga.B_f (gp F b), cS_ga F a (gp F b).le]; /-> i : ℕ;  b : i < zN  ⊢ z i • (sgB m (gA i)).f y = z i * (sgB m (gA i)).f y -/ rfl
    --> i : ℕ;  c : i < zN;  j : ℕ;  d : j < zN
    --> ⊢ zSS m i j = (ip ((fun i => sgB m (gA i)) i)) ((fun i => sgB m (gA i)) j)
    rw [← mxmn (fun i j => ip (sgB m (gA i)) (sgB m (gA j))) fun _ _ => ip_comm _ _, zSS, zSS0, if_pos min_le_max, sgB.eq_1 m (gA (min i j)), map_sum]
    --> ⊢ ∑ k ∈ range zng, ∑ l ∈ range zng, zov (zSGk m l (max i j)) (zSGa m l (max i j)) (zSGx m l (max i j)) (zSGy m l (max i j)) (zSGz m l (max i j)) (zSGk m k (min i j)) (zSGa m k (min i j)) (zSGx m k (min i j)) (zSGy m k (min i j)) (zSGz m k (min i j)) = ∑ x ∈ range zng, (ip (sgB m (gA (max i j)))) (sgm m x (gA (min i j))).B
    exact sc fun k h => (sg_ip F a (gp F (max_lt c d)).le (sgp F a h (gp F (min_lt_of_left_lt c)).le)).symm
  obtain ⟨γ, g1, g2⟩ : ∃ γ : ℕ → Bd Space, (∀ y z, (GM (zgm s m)).F (cS m y) (vl (Hv z)) = dot zN (γ · y) z) ∧
      ∀ i < zN, ∀ j < zN, zGC s m i j = ip (γ i) (gA j).B := by
    refine ⟨fun i => zG0 (zgm s m) • sgB m (gA i) + ∑ j ∈ range (zGn 3), zGw (zgm s m) j • sgB m ((gA i).conv (zGt 3 j)), fun y z => ?_, fun i b j c => ?_⟩
    --> y : Space;  z : ℕ → ℝ
    --> ⊢ … = dot zN (fun x => ((fun i => zG0 (zgm s m) • sgB m (gA i) + ∑ j ∈ range (zGn 3), zGw (zgm s m) j • sgB m ((gA i).conv (zGt 3 j))) x).f y) z
    · rw [Hv, lc_map, lc_map, dot_comm]; refine sc fun i b => congrArg (z i * ·) ?_
      --> i : ℕ;  b : i < zN  ⊢ (fun i => ((GM (zgm s m)).F (cS m y)) (vl (gA i).H)) i = … i
      simp only [Gm.F_def, GM3, Bd.add_f, Bd.smul_f, Bd.sum_f]; congr 1
      --> ⊢ zG0 (zgm s m) * (ip (cS m y)) (vl (gA i).H) = zG0 (zgm s m) * (sgB m (gA i)).f y
      · rw [ip_def, Ga.B_f (gp F b), cS_ga F a (gp F b).le]
      --> ⊢ ∑ x ∈ range (zGn 3), zGw (zgm s m) x * (ip (cS m y)) ((heat (zGt 3 x)) (vl (gA i).H)) = ∑ x ∈ range (zGn 3), zGw (zgm s m) x * (sgB m ((gA i).conv (zGt 3 x))).f y
      · exact sc fun j c => by
          --> j : ℕ;  c : j < zGn 3
          --> ⊢ zGw (zgm s m) j * (ip (cS m y)) ((heat (zGt 3 j)) (vl (gA i).H)) = zGw (zgm s m) j * (sgB m ((gA i).conv (zGt 3 j))).f y
          have t : 0 < zGt 3 j := (ok'.2 j c).2
          rw [ip_def, funext (heat_B t (gp F b)), cS_ga F a (Ga.conv_a (gp F b) t.le)]
    --> i : ℕ;  b : i < zN;  j : ℕ;  c : j < zN
    --> ⊢ zGC s m i j = (ip ((fun i => zG0 (zgm s m) • sgB m (gA i) + ∑ j ∈ range (zGn 3), zGw (zgm s m) j • sgB m ((gA i).conv (zGt 3 j))) i)) (gA j).B
    · simp only [map_add, map_smul, map_sum, LinearMap.add_apply, LinearMap.smul_apply, LinearMap.sum_apply]
      --> ⊢ zGC s m i j = zG0 (zgm s m) • (ip (sgB m (gA i))) (gA j).B + ∑ x ∈ range (zGn 3), zGw (zgm s m) x • (ip (sgB m ((gA i).conv (zGt 3 x)))) (gA j).B
      rw [sg_ip F a (gp F b).le (gp F c), sc (n := zGn 3) fun k d => by rw [sg_ip F a (Ga.conv_a (t := zGt 3 k) (gp F b) (ok'.2 k d).2.le) (gp F c)]]; /-> ⊢ zGC s m i j = zG0 (zgm s m) • ∑ l ∈ range zng, (sgm m l (gA i)).ov (gA j) + ∑ i_1 ∈ range (zGn 3), zGw (zgm s m) i_1 • ∑ l ∈ range zng, (sgm m l ((gA i).conv (zGt 3 i_1))).ov (gA j) -/ rfl
  have gg : ∀ i < zN, ∀ j < zN, zS i j = ip (gA i).B (gA j).B := fun i a j b => (Ga.ip_B (gp F a) (gp F b)).symm
  have cm a y : (GM (zgm s m)).F (vl a) (cS m y) = (GM (zgm s m)).F (cS m y) (vl a) := Gm.F_comm ok _ _
  have dl (a b c) : dot zN (a + b) c = dot zN a c + dot zN b c := by simp only [dot_comm _ c, dot_add]
  let t y := (1 / 2 : ℝ) • cS m y + vl (Hv (mv zN (zd s m) fun a => (gA a).B y))
  let ξ y := mv zN (zW s m) (σ · y) + mv zN (zXi s m) fun a => (gA a).B y
  refine ⟨t, ξ, good_of ((GM (zgm s m)).F.compl₁₂ (.fst ℝ _ (ℕ → ℝ)) (.fst ℝ _ (ℕ → ℝ)) + (dotL zN).compl₁₂ (.snd ℝ _ _) (.snd ℝ _ _))
    (fun _ _ => congrArg₂ (· + ·) (Gm.F_comm ok _ _) (dot_comm _ _)) (fun a => add_nonneg ((Gm.hF ok a.1 a.1).pos fun _ => mul_nonneg (Gm.v_pos ok _).le real_inner_self_nonneg) (dot_nonneg _))
    (fun y => (t y, ξ y)) (fun _ _ => rfl) ?_ ?_, fun v y => ?_⟩
  --> ⊢ Measurable fun z => ((GM (zgm s m)).F (t z.1)) (t z.2) + dot zN (ξ z.1) (ξ z.2)
  · have M : Measurable fun z : Space × Space => (GM (zgm s m)).F (cS m z.1) (cS m z.2) := by
      simp only [cS, map_sum, LinearMap.sum_apply]
      --> ⊢ Measurable fun z => ∑ x ∈ range zng, ∑ d ∈ range zng, ((GM (zgm s m)).F ((c2 m d).ev z.1 • (cy m d z.1).B)) ((c2 m x).ev z.2 • (cy m x z.2).B)
      refine Finset.measurable_sum _ fun k d => Finset.measurable_sum _ fun l b => ?_
      --> k : ℕ;  d : k ∈ range zng;  l : ℕ;  b : l ∈ range zng
      --> ⊢ Measurable fun z => ((GM (zgm s m)).F ((c2 m l).ev z.1 • (cy m l z.1).B)) ((c2 m k).ev z.2 • (cy m k z.2).B)
      simp only [map_smul, LinearMap.smul_apply, Gm.F_B ok (cyp F a (mem_range.1 b) _) (cyp F a (mem_range.1 d) _), smul_eq_mul]
      --> ⊢ Measurable fun z => (c2 m k).ev z.2 * ((c2 m l).ev z.1 * (GM (zgm s m)).gg (cy m l z.1) (cy m k z.2))
      simp only [Gm.gg, cy, Ga.ov, Ga.mass, Ga.mul, Ga.pt, Ga.d2, kg]; apply Continuous.measurable; fun_prop
    simp only [t, ξ, dl, dot_add, map_add, map_smul, LinearMap.add_apply, LinearMap.smul_apply, smul_eq_mul, cm, g1,
      show ∀ x y, (GM (zgm s m)).F (vl (Hv x)) (vl (Hv y)) = _ from fun x y => (gG F _ (gm_lt hs a) x y).symm]
    simp only [dot, mv]
    exact ((((M.const_mul _).add (by fun_prop)).const_mul _).add (by fun_prop)).add (by fun_prop)
  --> ⊢ HI (fun y => ((GM (zgm s m)).F (t y)) (t y) + dot zN (ξ y) (ξ y)) (zNT s m)
  · refine (((((((hGCC F hs a a).mul (1 / 4)).add (hqf (zd s m) g2)).add (hdot (zd s m) (zGD s m) gg)).add (hqf (zWW s m) s3)).add ((hdot (zW s m) (zXi s m) s2).mul 2)).add
      (hdot (zXi s m) (zXi s m) gg)).cg fun y => ?_
    --> y : Space  ⊢ (long)
    unfold zWW zGD
    simp only [dot_tm _ _ (zW s m), mv_mm _ (zG _), gG F _ (gm_lt hs a), ← g1]
    simp only [t, ξ, dl, dot_add, dot_comm (mv zN (zXi _ _) _) (mv zN (zW _ _) _), map_add, map_smul, LinearMap.add_apply, LinearMap.smul_apply, smul_eq_mul, cm, Gf, LinearMap.compl₁₂_apply]; ring
  --> v : H1;  y : Space
  have x4 : ∫ x, LB s m (x, y) * vl v x = ip (cS m y) (vl v) + 2 * ip (cS m y) (vl (Hv (mv zM (zPO s) (mom s v)))) + dot zN (mom s v) (mv zN (zpi s m) fun j => vl (eH s j) y) := by
    refine ((((hip (cS m y) (vl v)).add ((HI.sum (range zM) fun a _ => HI.sum (range zM) fun b _ => (hip (vl (orb b)) (vl v)).mul (zO s a b * con (vl (orb a)) (gem m) y)).mul 2)).add
      (HI.sum (range zN) fun i _ => HI.sum (range zN) fun j _ => (hip (vl (eH s i)) (vl v)).mul (zpi s m i j * vl (eH s j) y))).cv (fun x => ?_) ?_).e
    --> x : Space
    --> ⊢ (LB s m).f (x, y) * (vl v).f x = (cS m y).f x * (vl v).f x + 2 * ∑ i ∈ range zM, ∑ i_1 ∈ range zM, zO s i i_1 * (con (vl (orb i)) (gem m)).f y * ((vl (orb i_1)).f x * (vl v).f x) + ∑ i ∈ range zN, ∑ i_1 ∈ range zN, zpi s m i i_1 * (vl (eH s i_1)).f y * ((vl (eH s i)).f x * (vl v).f x)
    · simp only [LB, Bd.add_f, Bd.smul_f, Bd.sum_f, tens_f, cS_f F a, add_mul, mul_assoc (2:ℝ), sum_mul]; congr 1; congr 2; /-> ⊢ ∑ x_1 ∈ range zM, ∑ i ∈ range zM, zO s x_1 i * ((vl (orb i)).f x * (con (vl (orb x_1)) (gem m)).f y) * (vl v).f x = … -/ all_goals sums
    --> ⊢ … = (ip (cS m y)) (vl v) + 2 * ∑ i ∈ range zM, ∑ i_1 ∈ range zM, zO s i i_1 * (con (vl (orb i)) (gem m)).f y * (ip (vl (orb i_1))) (vl v) + ∑ i ∈ range zN, ∑ i_1 ∈ range zN, zpi s m i i_1 * (vl (eH s i_1)).f y * (ip (vl (eH s i))) (vl v)
    · unfold zPO; rw [mv_mm, ← opH_eq F, qf_eq]; congr 1; congr 2
      --> ⊢ (ip (cS m y)) (vl ((Pr s).opH (zO s) v)) = …
      · have k f : ip (cS m y) f = con f (gem m) y := by simp only [ip_def, con_f, cS_f F a, mul_comm]
        simp only [Par.opH, lc_def, map_sum, map_smul, mv, smul_eq_mul, sum_mul, Par.f]; simp only [k]; /-> ⊢ ∑ x ∈ range zM, ∑ x_1 ∈ range zM, zO s x x_1 * (ip (vl (orb x_1))) (vl v) * (con (vl (orb x)) (gem m)).f y = … -/ sums
      --> ⊢ ∑ i ∈ range zN, ∑ j ∈ range zN, mom s v i * zpi s m i j * (vl (eH s j)).f y = …
      · simp only [mom, Sf_def]; /-> ⊢ ∑ i ∈ range zN, ∑ j ∈ range zN, (Sf (eH s i)) v * zpi s m i j * (vl (eH s j)).f y = ∑ i ∈ range zN, ∑ i_1 ∈ range zN, zpi s m i i_1 * (vl (eH s i_1)).f y * (Sf (eH s i)) v -/ sums
  have x6 : (fun j => vl (eH s j) y) = mv zN (fun j b => zCe s b j) fun a => (gA a).B y := by ext j; rw [eH, Hv, lc_map, lc_f]; /-> j : ℕ  ⊢ ∑ i ∈ range zN, zCe s i j * (vl (gA i).H).f y = mv zN (fun j b => zCe s b j) (fun a => (gA a).B.f y) j -/ rfl
  simp only [x4, x6, t, ξ]
  --> ⊢ (ip (cS m y)) (vl v) + 2 * (ip (cS m y)) (vl (Hv (mv zM (zPO s) (mom s v)))) + dot zN (mom s v) (mv zN (zpi s m) (mv zN (fun j b => zCe s b j) fun a => (gA a).B.f y)) = 2 * (ip ((1 / 2) • cS m y + vl (Hv (mv zN (zd s m) fun a => (gA a).B.f y)))) … + 2 * dot zN (mom s v / zwS s m) ((mv zN (zW s m) fun x => (σ x).f y) + mv zN (zXi s m) fun a => (gA a).B.f y)
  generalize (fun a => (gA a).B y) = g
  --> g : ℕ → ℝ
  --> ⊢ … + dot zN (mom s v) (mv zN (zpi s m) (mv zN (fun j b => zCe s b j) g)) = 2 * (ip ((1 / 2) • cS m y + vl (Hv (mv zN (zd s m) g)))) … + 2 * dot zN (mom s v / zwS s m) ((mv zN (zW s m) fun x => (σ x).f y) + mv zN (zXi s m) g)
  generalize hx : mom s v = x
  --> x : ℕ → ℝ;  hx : mom s v = x
  --> ⊢ (ip (cS m y)) (vl v) + 2 * (ip (cS m y)) (vl (Hv (mv zM (zPO s) x))) + dot zN x … = 2 * … (vl (v - Hv (mv zN (zY s 0) x))) + 2 * dot zN (x / zwS s m) …
  have sc' X z : dot zN (x / zwS s m) (mv zN (fun i a => zwS s m i * X i a) z) = dot zN x (mv zN X z) := by
    rw [qf_eq, qf_eq]; /-> ⊢ ∑ i ∈ range zN, ∑ j ∈ range zN, (x / zwS s m) i * (zwS s m i * X i j) * z j = ∑ i ∈ range zN, ∑ j ∈ range zN, x i * X i j * z j -/ exact sc fun i b => sc fun j _ => by have := (f_one F s hs).1 m a i b; rw [Pi.div_apply]; /-> i : ℕ;  b : i < zN;  j : ℕ;  x✝ : j < zN;  this : 0 < zwS s m i  ⊢ x i / zwS s m i * (zwS s m i * X i j) * z j = x i * X i j * z j -/ field_simp
  rw [dot_add]; unfold zW zXi
  --> ⊢ … = … + 2 * (dot zN (x / zwS s m) (mv zN (fun i a => zwS s m i * (zV2 s a i - 1 / 2 * zY s 0 a i)) fun x => (σ x).f y) + dot zN (x / zwS s m) (mv zN (fun i b => zwS s m i * (∑ a ∈ range zN, zSV s a i * zd s m a b - zde s m i b + 1 / 2 * ∑ j ∈ range zN, zpi s m i j * zCe s b j)) g))
  rw [sc', sc', dot_tr x _ fun a i => zV2 s a i - 1 / 2 * zY s 0 a i]; unfold zV2
  --> ⊢ … = … + 2 * ((dot zN (mv zN (fun a i => (zY s 0 a i + if i < zM then zPO s a i else 0) - 1 / 2 * zY s 0 a i) x) fun x => (σ x).f y) + dot zN x (mv zN (fun i b => … + …) g))
  simp only [mv_add, mv_sub, mv_smul, mv_mm, mv_cut _ _ (f_dim F).2.1, dot_add, dot_sub, dot_smul, dot_tr x _ (zSV s), ← s1]
  --> ⊢ … = … + 2 * ((ip (cS m y)) (vl (Hv (mv zN (zY s 0) x + mv zM (zPO s) x - (1 / 2) • mv zN (zY s 0) x))) + (dot zN (mv zN (zSV s) x) (mv zN (zd s m) g) - dot zN x (mv zN (zde s m) g) + 1 / 2 * dot zN x (mv zN (zpi s m) (mv zN (fun j b => zCe s b j) g))))
  unfold zSV; rw [mv_mm, dot_comm (mv zN zS _), gS F]
  --> ⊢ … = … + 2 * (… + ((Sf (Hv (mv zN (zd s m) g))) (Hv (mv zN (zY s 0) x)) - dot zN x (mv zN (zde s m) g) + …))
  rw [show dot zN x (mv zN (zde s m) g) = Sf (Hv (mv zN (zd s m) g)) v by unfold zd; rw [mv_mm, Hv_Ce, Sf_lc, ← hx]; /-> ⊢ dot zN (mom s v) (mv zN (zde s m) g) = dot zN (fun i => (Sf (eH s i)) v) (mv zN (zde s m) g) -/ rfl]
  --> ⊢ … = … + 2 * (… + (… - (Sf (Hv (mv zN (zd s m) g))) v + …))
  simp only [map_add, map_sub, map_smul, LinearMap.add_apply, LinearMap.smul_apply, smul_eq_mul, Sf_def]; /-> ⊢ … = 2 * (1 / 2 * (ip (cS m y)) (vl v) + (Sf (Hv (mv zN (zd s m) g))) v - (1 / 2 * (ip (cS m y)) (vl (Hv (mv zN (zY s 0) x))) + …)) + 2 * ((ip (cS m y)) (vl (Hv (mv zN (zY s 0) x))) + (ip (cS m y)) (vl (Hv (mv zM (zPO s) x))) - 1 / 2 * (ip (cS m y)) (vl (Hv (mv zN (zY s 0) x))) + ((Sf (Hv (mv zN (zd s m) g))) (Hv (mv zN (zY s 0) x)) - (Sf (Hv (mv zN (zd s m) g))) v + …)) -/ ring
lemma tail : (Pr s).TailB := by
  choose! t ξ G e using fun m => tail1 F hs (m := m)
  --> t : ℕ → Space → Bd Space;  ξ : ℕ → Space → ℕ → ℝ
  --> G : ∀ m < 2, Good (fun x y => ((GM (zgm s m)).F (t m x)) (t m y) + dot zN (ξ m x) (ξ m y)) (zNT s m)
  --> e : ∀ m < 2, ∀ (v : H1) (y : Space), ∫ (x : Space), (LB s m).f (x, y) * (vl v).f x = 2 * (ip (t m y)) (vl (v - Hv (mv zN (zY s 0) (mom s v)))) + 2 * dot zN (mom s v / zwS s m) (ξ m y)
  refine ⟨_, G, fun v T y z => ?_⟩
  --> v : H1;  T : Finset (Fin 5);  y : Conf;  z : ℕ → Fin 5 → ℝ
  --> ⊢ (Pr s).eps * (ip (vl v)) (vl v) + (ip (vl v)) (vl ((Pr s).opH (Pr s).h v)) ≤ (Pr s).Kf v + ∑ k ∈ range 2, ∑ j ∈ T, ((z k j * ∫ (x : Space), ((Pr s).L k).f (x, y j) * (vl v).f x) + ∑ l ∈ T, z k j * z k l * (((GM (zgm s k)).F (t k (y j))) (t k (y l)) + dot zN (ξ k (y j)) (ξ k (y l))))
  have O := onebody F hs v fun m => - ∑ j ∈ T, z m j • t m (y j)
  --> O : zeps s * (Sf v) v + dot zM (mom s v) (mv zM (zh s) (mom s v)) + ∑ m ∈ range 2, (dot zN (mom s v / zwS s m) (mom s v / zwS s m) + (2 * (ip (-∑ j ∈ T, z m j • t m (y j))) (vl (v - Hv (mv zN (zY s 0) (mom s v)))) - ((GM (zgm s m)).F (-∑ j ∈ T, z m j • t m (y j))) (-∑ j ∈ T, z m j • t m (y j)))) ≤ (Pr s).Kf v
  have h : ip (vl v) (vl ((Pr s).opH (zh s) v)) = dot zM (mom s v) (mv zM (zh s) (mom s v)) := by rw [opH_eq F, Hv_Ce, ip_comm, Sf_def, Sf_lc]; /-> ⊢ dot zM (fun i => (Sf (eH s i)) v) (mv zM (zh s) (mom s v)) = dot zM (mom s v) (mv zM (zh s) (mom s v)) -/ rfl
  refine le_trans ?_ (add_le_add O le_rfl)
  --> ⊢ … ≤ zeps s * (Sf v) v + dot zM (mom s v) (mv zM (zh s) (mom s v)) + ∑ m ∈ range 2, (dot zN (mom s v / zwS s m) (mom s v / zwS s m) + (2 * (ip (-∑ j ∈ T, z m j • t m (y j))) (vl (v - Hv (mv zN (zY s 0) (mom s v)))) - ((GM (zgm s m)).F (-∑ j ∈ T, z m j • t m (y j))) (-∑ j ∈ T, z m j • t m (y j)))) + …
  rw [add_assoc, ← sum_add_distrib]; refine le_add_of_le_of_nonneg (add_le_add le_rfl h.le) (sum_nonneg fun m a => ?_)
  --> m : ℕ;  a : m ∈ range 2
  --> ⊢ 0 ≤ … + … + ∑ j ∈ T, ((z m j * ∫ (x : Space), ((Pr s).L m).f (x, y j) * (vl v).f x) + ∑ l ∈ T, z m j * z m l * (((GM (zgm s m)).F (t m (y j))) (t m (y l)) + dot zN (ξ m (y j)) (ξ m (y l))))
  simp only [e m (mem_range.1 a)]; generalize vl (v - _) = χ; generalize mom s v / _ = x
  --> χ : Bd Space;  x : ℕ → ℝ
  --> ⊢ 0 ≤ dot zN x x + (2 * (ip (-∑ j ∈ T, z m j • t m (y j))) χ - …) + ∑ x_1 ∈ T, (z m x_1 * (2 * (ip (t m (y x_1))) χ + 2 * dot zN x (ξ m (y x_1))) + ∑ l ∈ T, z m x_1 * z m l * (((GM (zgm s m)).F (t m (y x_1))) (t m (y l)) + dot zN (ξ m (y x_1)) (ξ m (y l))))
  refine (dot_nonneg (n := zN) (x + ∑ j ∈ T, z m j • ξ m (y j))).trans_eq ?_
  --> ⊢ dot zN (x + ∑ j ∈ T, z m j • ξ m (y j)) (x + ∑ j ∈ T, z m j • ξ m (y j)) = …
  have k {V : Type} [AddCommGroup V] [Module ℝ V] (B : V →ₗ[ℝ] V →ₗ[ℝ] ℝ) (f : Fin 5 → V) : ∑ j ∈ T, ∑ l ∈ T, z m j * z m l * B (f j) (f l) = B (∑ j ∈ T, z m j • f j) (∑ j ∈ T, z m j • f j) := by
    rw [map_sum B, LinearMap.sum_apply]; simp only [map_sum, map_smul, LinearMap.smul_apply, smul_eq_mul]; /-> ⊢ ∑ j ∈ T, ∑ l ∈ T, z m j * z m l * (B (f j)) (f l) = ∑ x ∈ T, ∑ x_1 ∈ T, z m x_1 * (z m x * (B (f x)) (f x_1)) -/ sums
  simp only [mul_add, sum_add_distrib, show ∀ a b, dot zN a b = dotL zN a b from fun _ _ => rfl, k (GM (zgm s m)).F fun j => t m (y j), k (dotL zN) fun j => ξ m (y j), mul_left_comm (z _ _) 2, ← mul_sum]
  --> ⊢ ((dotL zN) (x + ∑ j ∈ T, z m j • ξ m (y j))) (x + ∑ j ∈ T, z m j • ξ m (y j)) = ((dotL zN) x) x + … + (2 * ∑ i ∈ T, z m i * (ip (t m (y i))) χ + 2 * ∑ i ∈ T, z m i * ((dotL zN) x) (ξ m (y i)) + (((GM (zgm s m)).F (∑ j ∈ T, z m j • t m (y j))) (∑ j ∈ T, z m j • t m (y j)) + ((dotL zN) (∑ j ∈ T, z m j • ξ m (y j))) (∑ j ∈ T, z m j • ξ m (y j))))
  rw [show ∑ j ∈ T, z m j * ip (t m (y j)) χ = ip (∑ j ∈ T, z m j • t m (y j)) χ by simp, show ∑ j ∈ T, z m j * dotL zN x (ξ m (y j)) = dotL zN x (∑ j ∈ T, z m j • ξ m (y j)) by simp]
  --> ⊢ … = … + (2 * (ip (∑ j ∈ T, z m j • t m (y j))) χ + 2 * ((dotL zN) x) (∑ j ∈ T, z m j • ξ m (y j)) + …)
  simp only [map_add, map_neg, LinearMap.add_apply, LinearMap.neg_apply, show dotL zN (∑ j ∈ T, z m j • ξ m (y j)) x = dotL zN x _ from dot_comm _ _]; ring
end
end
section
open Numerics
def kz (k : ℕ) (z : Space × Space) := kr k ‖z.1 - z.2‖
lemma kz_sw (k) (z : Space × Space) : kz k z.swap = kz k z := by simp [kz, norm_sub_rev]
lemma htwo {g h : Ga} (p : 0 < g.a) (q : 0 < h.a) {t} (ht : 0 ≤ t) : HI (fun z : Space × Space => exp (-t * ‖z.1 - z.2‖ ^ 2) * (g.ev z.1 * h.ev z.2)) (g.two h t) := by
  have I := hi ((isM_exp ht (r := fun z : Space × Space => ‖z.1 - z.2‖) (by fun_prop)).int ((Ga.int p).prod (Ga.int q)).i)
  --> I : HI (fun x => exp (-t * ‖x.1 - x.2‖ ^ 2) * (g.ev x.1 * h.ev x.2)) (∫ (x : Space × Space), exp (-t * ‖x.1 - x.2‖ ^ 2) * (g.ev x.1 * h.ev x.2))
  refine ⟨I.i, (I.fst.uq (Ga.int2 p (Ga.conv_a q ht)) fun x => ?_).trans (Ga.ov_conv p q ht)⟩
  --> x : Space
  --> ⊢ ∫ (y : Space), exp (-t * ‖(x, y).1 - (x, y).2‖ ^ 2) * (g.ev (x, y).1 * h.ev (x, y).2) = g.ev x * (h.conv t).ev x
  exact (((Ga.int_conv q ht x).mul _).cg fun y => by simp only [norm_sub_rev x]; ring).e
lemma hcou {g h : Ga} (p : 0 < g.a) (q : 0 < h.a) : HI (fun z => Vr z * (g.ev z.1 * h.ev z.2)) (g.mass * h.mass * cou (1 / g.a + 1 / h.a) (g.d2 h)) := by
  have L : Law (fun z : Space × Space => (Ga.pt g.a g.c).ev z.1 * (Ga.pt h.a h.c).ev z.2) (fun z => ‖z.1 - z.2‖) ((Ga.pt g.a g.c).mass * (Ga.pt h.a h.c).mass) (1 / g.a + 1 / h.a) (g.d2 h) :=
    ⟨fun z => by simp only [Ga.pt_ev]; positivity, fun _ => norm_nonneg _, by fun_prop, by fun_prop, by positivity, fun t ht =>
      (htwo (g := .pt g.a g.c) (h := .pt h.a h.c) p q ht).cg fun _ => mul_comm _ _⟩
  exact ((L.inv (by positivity)).mul (g.k * h.k)).cv (fun z => by simp only [Ga.pt_ev]; simp only [Ga.ev, Vr]; ring) (by simp only [Ga.mass, Ga.pt]; /-> ⊢ g.k * p32 (pi / g.a) * (h.k * p32 (pi / h.a)) * cou (1 / g.a + 1 / h.a) (g.d2 h) = g.k * h.k * (1 * p32 (pi / g.a) * (1 * p32 (pi / h.a)) * cou (1 / g.a + 1 / h.a) (g.d2 h)) -/ ring)
def KI (w : Space × Space → ℝ) (a b : B2) (v : ℝ) := HI (fun z => w z * (a z * b z)) v
lemma KI.lc {w n m} {a b : ℕ → B2} {A} (h : ∀ i < n, ∀ j < m, KI w (a i) (b j) (A i j)) (x y) : KI w (lc n a x) (lc m b y) (dot n x (mv m A y)) :=
  (HI.sum _ fun i p => HI.sum _ fun j q => HI.mul (h i (mem_range.1 p) j (mem_range.1 q)) (x i * y j)).cv
    (fun z => by rw [lc_f, lc_f, sum_mul_sum]; simp only [mul_sum]; sums) (by rw [qf_eq]; /-> ⊢ ∑ i ∈ range n, ∑ j ∈ range m, x i * A i j * y j = ∑ i ∈ range n, ∑ i_1 ∈ range m, x i * y i_1 * A i i_1 -/ sums)
def oo (a b : ℕ) : B2 := tens (vl (orb a)) (vl (orb b))
@[simp] lemma sw_oo (a b) : sw (oo a b) = oo b a := sw_tens _ _
def EB (t i : ℕ) : B2 := oo (zp1 t i) (zp2 t i) + zsg t • oo (zp2 t i) (zp1 t i)
def hB (j : ℕ) : B2 := lc 8 (oo · (j % zM)) (zO1 · (j / zM))
def yy (m : ℕ → ℕ → ℝ) (t i : ℕ) := zal t * m (zp1 t i) (zp2 t i) + zsg t * m (zp2 t i) (zp1 t i)
def ex (t : ℕ) (v : ℕ → ℝ) (a b : ℕ) := ∑ e ∈ range (zne t), zcf t e a b * v (zps t e a b)
def ex2 (t u : ℕ) (A : ℕ → ℕ → ℝ) (a b c d : ℕ) := ex t (fun i => ex u (A i) c d) a b
lemma orb_f (i x) : vl (orb i) x = ∑ a ∈ range zP, zC a i * (gA a).B x := by rw [orb, lc_map, lc_f]
lemma fro4_mm (n W m) : fro4 n W (mm m) = fro n (fun a b => fro n (W a b) m) m := by simp only [fro4, fro, mm, sum_mul]; /-> ⊢ ∑ a ∈ range n, ∑ b ∈ range n, ∑ i ∈ range n, ∑ j ∈ range n, W a b i j * (m a b * m i j) = ∑ x ∈ range n, ∑ j ∈ range n, ∑ x_1 ∈ range n, ∑ i ∈ range n, W x j x_1 i * m x_1 i * m x j -/ sums
lemma fro_sum (n k) (A : ℕ → ℕ → ℕ → ℝ) (m) : fro n (fun a b => ∑ t ∈ range k, A t a b) m = ∑ t ∈ range k, fro n (A t) m := by simp only [fro, sum_mul]; exact s3 ..
lemma sum_dm {V} [AddCommMonoid V] (k n : ℕ) (f : ℕ → ℕ → V) : ∑ j ∈ range (k * n), f (j / n) (j % n) = ∑ a ∈ range k, ∑ b ∈ range n, f a b := by
  induction k with
  | zero => simp
  | succ k ih =>
    rw [Nat.succ_mul, sum_range_add, ih, sum_range_succ]; congr 1
    exact sc fun b h => by rw [mul_comm, Nat.mul_add_div (by omega), Nat.mul_add_mod, Nat.div_eq_of_lt h, Nat.mod_eq_of_lt h]; rfl
section
variable (F : Facts)
include F
lemma hk2e {k} (hk : k < 4) {g h : Ga} (p : 0 < g.a) (q : 0 < h.a) {t} (ht : 0 ≤ t) : HI (fun z => kz k z * (exp (-t * ‖z.1 - z.2‖ ^ 2) * (g.ev z.1 * h.ev z.2)))
    (g.mass * h.mass * ∑ l ∈ range (zkn k), zkc k l * kg (t + zkt k l) (1 / g.a + 1 / h.a) (g.d2 h)) :=
  (HI.sum _ fun l hl => (htwo p q (add_nonneg ht (f_k1 F k hk l (mem_range.1 hl)))).mul (zkc k l)).cv
    (fun z => by simp only [kz, kr, sum_mul, neg_add, add_mul, Real.exp_add]; sums) (by simp only [mul_sum, Ga.two]; /-> ⊢ ∑ i ∈ range (zkn k), g.mass * h.mass * (zkc k i * kg (t + zkt k i) (1 / g.a + 1 / h.a) (g.d2 h)) = ∑ i ∈ range (zkn k), zkc k i * (g.mass * h.mass * kg (t + zkt k i) (1 / g.a + 1 / h.a) (g.d2 h)) -/ sums)
lemma four {w : Space × Space → ℝ} (ws : ∀ z : Space × Space, w z.swap = w z) {J : Ga → Ga → ℝ} (hJ : ∀ g h : Ga, 0 < g.a → 0 < h.a → HI (fun z => w z * (g.ev z.1 * h.ev z.2)) (J g h))
    {I : ℕ → ℕ → ℝ} {T2 : ℕ → ℕ → ℕ → ℝ} {T3 T4 : ℕ → ℕ → ℕ → ℕ → ℝ}
    (e1 : ∀ p q, q ≤ p → I p q = J ((gA (zia p)).mul (gA (zib p))) ((gA (zia q)).mul (gA (zib q))))
    (e2 : ∀ p i j, i ≤ j → T2 p i j = ∑ b ∈ range zP, zC b j * ∑ a ∈ range zP, zC a i * I (max (zix a b) p) (min (zix a b) p))
    (e3 : ∀ i j b m, i ≤ j → T3 i j b m = ∑ a ∈ range zP, zC a m * T2 (zix a b) i j)
    (e4 : ∀ i j m n, i ≤ j ∧ m ≤ n → T4 i j m n = ∑ b ∈ range zP, zC b n * T3 i j b m) (a b c d) :
    KI w (oo a b) (oo c d) (T4 (min a c) (max a c) (min b d) (max b d)) := by
  have PN := (f_dim F).2.2
  --> PN : zP ≤ zN
  let Q p := (gA (zia p)).mul (gA (zib p))
  have q {a b} (x : a ∈ range zP) (y : b ∈ range zP) : 0 < (Q (zix a b)).a ∧ ∀ x, (Q (zix a b)).ev x = (gA a).B x * (gA b).B x := by
    rw [mem_range] at x y; simp only [Q, f_ix F a x b y]
    --> x : a < zP;  y : b < zP
    --> ⊢ 0 < ((gA (max a b)).mul (gA (min a b))).a ∧ ∀ (x : Space), ((gA (max a b)).mul (gA (min a b))).ev x = (gA a).B.f x * (gA b).B.f x
    exact ⟨Ga.mul_a (gp F (by omega)) (gp F (by omega)).le, fun p => (gmul F (by omega) (by omega) p).symm.trans (mxmn (fun a b => (gA a).B p * (gA b).B p) (fun _ _ => mul_comm _ _) a b)⟩
  have h1 {p r} (x : 0 < (Q p).a) (y : 0 < (Q r).a) : HI (fun z => w z * (Q r).ev z.2 * (Q p).ev z.1) (I (max p r) (min p r)) := by
    rw [e1 _ _ min_le_max]
    --> ⊢ HI … (J ((gA (zia (max p r))).mul (gA (zib (max p r)))) ((gA (zia (min p r))).mul (gA (zib (min p r)))))
    rcases le_total p r with l | l
    --> l : p ≤ r
    · rw [max_eq_right l, min_eq_left l]; /-> ⊢ HI … (J ((gA (zia r)).mul (gA (zib r))) ((gA (zia p)).mul (gA (zib p)))) -/ exact ((hJ _ _ y x).comp (g := Prod.swap) Measure.measurePreserving_swap).cg fun z => by rw [ws, mul_assoc]; /-> z : Space × Space  ⊢ w z * ((Q r).ev z.2 * (Q p).ev z.1) = w z * ((Q r).ev z.swap.1 * (Q p).ev z.swap.2) -/ rfl
    --> l : r ≤ p
    · rw [max_eq_left l, min_eq_right l]; /-> ⊢ HI … (J ((gA (zia p)).mul (gA (zib p))) ((gA (zia r)).mul (gA (zib r)))) -/ exact (hJ _ _ x y).cg fun z => by ring
  have tr {v : Space × Space → ℝ} {π : Space × Space → Space} {T : ℕ → ℝ} (h : ∀ p, 0 < (Q p).a → HI (fun z => v z * (Q p).ev (π z)) (T p)) i j :
      HI (fun z => v z * (vl (orb i) (π z) * vl (orb j) (π z))) (∑ b ∈ range zP, zC b j * ∑ a ∈ range zP, zC a i * T (zix a b)) :=
    (HI.sum _ fun b y => (HI.sum _ fun a x => (h _ (q x y).1).mul _).mul _).cg fun z => by
      --> v : Space × Space → ℝ;  π : Space × Space → Space;  T : ℕ → ℝ
      --> h : ∀ (p : ℕ), 0 < (Q p).a → HI (fun z => v z * (Q p).ev (π z)) (T p);  i j : ℕ;  z : Space × Space
      --> ⊢ v z * ((vl (orb i)).f (π z) * (vl (orb j)).f (π z)) = ∑ i_1 ∈ range zP, zC i_1 j * ∑ i_2 ∈ range zP, zC i_2 i * (v z * (Q (zix i_2 i_1)).ev (π z))
      simp only [orb_f, mul_sum, sum_mul]; /-> ⊢ ∑ x ∈ range zP, ∑ i_1 ∈ range zP, v z * (zC i_1 i * (gA i_1).B.f (π z) * (zC x j * (gA x).B.f (π z))) = ∑ x ∈ range zP, ∑ i_1 ∈ range zP, zC x j * (zC i_1 i * (v z * (Q (zix i_1 x)).ev (π z))) -/ exact sum_congr rfl fun b y => sum_congr rfl fun a x => by rw [(q x y).2]; /-> y : b ∈ range zP;  x : a ∈ range zP  ⊢ v z * (zC a i * (gA a).B.f (π z) * (zC b j * (gA b).B.f (π z))) = zC b j * (zC a i * (v z * ((gA a).B.f (π z) * (gA b).B.f (π z)))) -/ ring
  rw [e4 _ _ _ _ ⟨min_le_max, min_le_max⟩]; simp only [e3 _ _ _ _ min_le_max]
  --> ⊢ KI w (oo a b) (oo c d) (∑ x ∈ range zP, zC x (max b d) * ∑ a_1 ∈ range zP, zC a_1 (min b d) * T2 (zix a_1 x) (min a c) (max a c))
  refine (tr (v := fun z => w z * (vl (orb a) z.1 * vl (orb c) z.1)) (π := Prod.snd) (T := fun p => T2 p (min a c) (max a c)) (fun r y => ?_) _ _).cg fun z => ?_
  --> r : ℕ;  y : 0 < (Q r).a
  --> ⊢ HI (fun z => w z * ((vl (orb a)).f z.1 * (vl (orb c)).f z.1) * (Q r).ev z.2) (T2 r (min a c) (max a c))
  · rw [e2 _ _ _ min_le_max]; refine (tr (fun p x => h1 x y) _ _).cg fun z => ?_
    --> z : Space × Space
    --> ⊢ … = w z * (Q r).ev z.2 * ((vl (orb (min a c))).f z.1 * (vl (orb (max a c))).f z.1)
    rw [mxmn (fun a b => vl (orb b) z.1 * vl (orb a) z.1) fun _ _ => mul_comm _ _]; /-> ⊢ … = w z * (Q r).ev z.2 * ((vl (orb c)).f z.1 * (vl (orb a)).f z.1) -/ ring
  --> z : Space × Space
  --> ⊢ w z * ((oo a b).f z * (oo c d).f z) = w z * ((vl (orb a)).f z.1 * (vl (orb c)).f z.1) * ((vl (orb (min b d))).f z.2 * (vl (orb (max b d))).f z.2)
  · rw [mxmn (fun a b => vl (orb b) z.2 * vl (orb a) z.2) fun _ _ => mul_comm _ _]; simp only [oo, tens_f]; /-> ⊢ w z * ((vl (orb a)).f z.1 * (vl (orb b)).f z.2 * ((vl (orb c)).f z.1 * (vl (orb d)).f z.2)) = … * ((vl (orb d)).f z.2 * (vl (orb b)).f z.2) -/ ring
lemma hk0 {k} (hk : k < 4) (g h : Ga) (p : 0 < g.a) (q : 0 < h.a) : HI (fun z => kz k z * (g.ev z.1 * h.ev z.2))
    (g.mass * h.mass * ∑ l ∈ range (zkn k), zkc k l * kg (zkt k l) (1 / g.a + 1 / h.a) (g.d2 h)) := by simpa using hk2e F hk p q le_rfl
lemma K2oo (a b c d) : KI (fun z => kz 2 z + Vr z) (oo a b) (oo c d) (zK2 a b c d) :=
  four F (I := zI2) (T2 := zT22) (T3 := zT32) (T4 := zT42) (by simp only [kz_sw, Vr_sw, implies_true]) (fun g h p q => ((hk0 F (k := 2) (by decide) g h p q).add (hcou p q)).cg fun _ => add_mul _ _ _)
    (fun _ _ h => if_pos h) (fun _ _ _ h => if_pos h) (fun _ _ _ _ h => if_pos h) (fun _ _ _ _ h => if_pos h) a b c d
def Kb (k : ℕ) (h : k < 4 := by decide) : B2 →ₗ[ℝ] B2 →ₗ[ℝ] ℝ := ip.compl₂ (mulOp (w := kz k) (kr_M F h (by fun_prop))) + (k : ℝ) • ip
lemma hKb (k h a b) : KI (kz k) a b (Kb F k h a b - k * ip a b) :=
  (hip a (mulOp (w := kz k) (kr_M F h (by fun_prop)) b)).cv (fun z => mul_left_comm _ _ _) (add_sub_cancel_right _ _)
lemma Kb_eq {k h a b v} (I : KI (kz k) a b v) : Kb F k h a b = v + k * ip a b := sub_eq_iff_eq_add.1 (HI.uq (hKb F k h a b) I fun _ => rfl)
lemma Kb_comm (k h a b) : Kb F k h a b = Kb F k h b a := by
  rw [Kb_eq F (a := a) (b := b) (HI.cg (hKb F k h b a) fun _ => by ring), ip_comm]; /-> ⊢ ((Kb F k h) b) a - ↑k * (ip a) b + ↑k * (ip a) b = ((Kb F k h) b) a -/ ring
lemma Kb_sw (k h a b) : Kb F k h a (sw b) = Kb F k h (sw a) b := by
  rw [Kb_eq F (a := a) (b := sw b) ((HI.comp (g := Prod.swap) (hKb F k h (sw a) b) Measure.measurePreserving_swap).cg fun _ => by rw [kz_sw]; rfl), sw_adj]; /-> ⊢ ((Kb F k h) (sw a)) b - ↑k * (ip (sw a)) b + ↑k * (ip (sw a)) b = ((Kb F k h) (sw a)) b -/ ring
lemma K0oo (a b c d) : Kb F 0 (by decide) (oo a b) (oo c d) = zK0 a b c d :=
  (Kb_eq F (four F (I := zI0) (T2 := zT20) (T3 := zT30) (T4 := zT40) (kz_sw 0) (hk0 F (by decide))
    (fun _ _ h => if_pos h) (fun _ _ _ h => if_pos h) (fun _ _ _ _ h => if_pos h) (fun _ _ _ _ h => if_pos h) a b c d)).trans (by simp [zK0])
lemma K1oo {a b c d} (p : a < zM) (q : b < zM) (r : c < zM) (s : d < zM) : Kb F 1 (by decide) (oo a b) (oo c d) = zK1p a b c d :=
  (Kb_eq F (four F (I := zI1) (T2 := zT21) (T3 := zT31) (T4 := zT41) (kz_sw 1) (hk0 F (by decide))
    (fun _ _ h => if_pos h) (fun _ _ _ h => if_pos h) (fun _ _ _ _ h => if_pos h) (fun _ _ _ _ h => if_pos h) a b c d)).trans (by
      --> ⊢ zT41 (min a c) (max a c) (min b d) (max b d) + ↑1 * (ip (oo a b)) (oo c d) = zK1p a b c d
      rw [oo, oo, ip_tt, Sf_def, Sf_def, orb_on F a p c r, orb_on F b q d s, Nat.cast_one, one_mul]; /-> ⊢ (… + (if a = c then 1 else 0) * if b = d then 1 else 0) = zK1p a b c d -/ rfl)
lemma Kgo (k h) {m} (hm : m < 2) (i j) : (Kb F k h (gem m) - (k : ℝ) • ip (gem m)) (oo i j) = zCP k m i j := by
  refine (gram (A := zCK k m) ((tens.compl₁₂ vl vl).compr₂ (Kb F k h (gem m) - (k : ℝ) • ip (gem m))) (fun a x b y => ?_) (zC · i) (zC · j)).symm
  --> a : ℕ;  x : a < zP;  b : ℕ;  y : b < zP
  --> ⊢ zCK k m a b = (((tens.compl₁₂ vl vl).compr₂ ((Kb F k h) (gem m) - ↑k • ip (gem m))) (gA a).H) (gA b).H
  have x := gp F (x.trans_le (f_dim F).2.2); have y := gp F (y.trans_le (f_dim F).2.2)
  --> x : 0 < (gA a).a;  y : 0 < (gA b).a
  refine Eq.symm (sub_eq_iff_eq_add.2 (Kb_eq F (h := h) (a := gem m) (b := tens (gA a).B (gA b).B) ((HI.sum (range zng) fun l hl => hk2e F h (Ga.mul_a (cp F hm (mem_range.1 hl)).1 x.le)
    (Ga.mul_a (cp F hm (mem_range.1 hl)).2.1 y.le) (cp F hm (mem_range.1 hl)).2.2).cg fun z => ?_)))
  --> z : Space × Space
  --> ⊢ kz k z * ((gem m).f z * ((tens (gA a).B) (gA b).B).f z) = ∑ i ∈ range zng, kz k z * (exp (-zct m i * ‖z.1 - z.2‖ ^ 2) * (((c1 m i).mul (gA a)).ev z.1 * ((c2 m i).mul (gA b)).ev z.2))
  rw [gem_f F hm, sum_mul, mul_sum]
  --> ⊢ ∑ i ∈ range zng, kz k z * (exp (-zct m i * ‖z.1 - z.2‖ ^ 2) * ((c1 m i).ev z.1 * (c2 m i).ev z.2) * ((tens (gA a).B) (gA b).B).f z) = …
  exact sc fun l hl => by rw [Ga.mul_ev (cp F hm hl).1 x.le, Ga.mul_ev (cp F hm hl).2.1 y.le, tens_f, Ga.B_f x, Ga.B_f y]; /-> l : ℕ;  hl : l < zng  ⊢ kz k z * (exp (-zct m l * ‖z.1 - z.2‖ ^ 2) * ((c1 m l).ev z.1 * (c2 m l).ev z.2) * ((gA a).ev z.1 * (gA b).ev z.2)) = kz k z * (exp (-zct m l * ‖z.1 - z.2‖ ^ 2) * ((c1 m l).ev z.1 * (gA a).ev z.1 * ((c2 m l).ev z.2 * (gA b).ev z.2))) -/ ring
lemma Kgg {m n} (a : m < 2) (b : n < 2) : Kb F 0 (by decide) (gem m) (gem n) = zCC m n := by
  refine (Kb_eq F (v := zCC m n) ?_).trans (by simp)
  --> ⊢ KI (kz 0) (gem m) (gem n) (zCC m n)
  simp only [KI, gem_f F a, gem_f F b, mul_sum, sum_mul]
  --> ⊢ HI (fun z => ∑ x ∈ range zng, ∑ i ∈ range zng, kz 0 z * (exp (-zct m i * ‖z.1 - z.2‖ ^ 2) * ((c1 m i).ev z.1 * (c2 m i).ev z.2) * (exp (-zct n x * ‖z.1 - z.2‖ ^ 2) * ((c1 n x).ev z.1 * (c2 n x).ev z.2)))) (zCC m n)
  refine HI.sum _ fun k x => HI.sum _ fun l y => ?_
  --> k : ℕ;  x : k ∈ range zng;  l : ℕ;  y : l ∈ range zng
  --> ⊢ HI (fun z => kz 0 z * (exp (-zct m l * ‖z.1 - z.2‖ ^ 2) * ((c1 m l).ev z.1 * (c2 m l).ev z.2) * (exp (-zct n k * ‖z.1 - z.2‖ ^ 2) * ((c1 n k).ev z.1 * (c2 n k).ev z.2)))) (zCCl m l n k)
  obtain ⟨p1, p2, p3⟩ := cp F a (mem_range.1 y); obtain ⟨q1, q2, q3⟩ := cp F b (mem_range.1 x)
  --> p1 : 0 < (c1 m l).a;  p2 : 0 < (c2 m l).a;  p3 : 0 ≤ zct m l;  q1 : 0 < (c1 n k).a
  --> q2 : 0 < (c2 n k).a;  q3 : 0 ≤ zct n k
  exact (hk2e F (k := 0) (by decide) (Ga.mul_a p1 q1.le) (Ga.mul_a p2 q2.le) (add_nonneg p3 q3)).cg fun z => by
    --> z : Space × Space
    --> ⊢ … = kz 0 z * (exp (-(zct m l + zct n k) * ‖z.1 - z.2‖ ^ 2) * (((c1 m l).mul (c1 n k)).ev z.1 * ((c2 m l).mul (c2 n k)).ev z.2))
    rw [Ga.mul_ev p1 q1.le, Ga.mul_ev p2 q2.le, neg_add, add_mul, Real.exp_add]; /-> ⊢ … = kz 0 z * (exp (-zct m l * ‖z.1 - z.2‖ ^ 2) * exp (-zct n k * ‖z.1 - z.2‖ ^ 2) * ((c1 m l).ev z.1 * (c1 n k).ev z.1 * ((c2 m l).ev z.2 * (c2 n k).ev z.2))) -/ ring
lemma fro_ex {t} (h : t < 8) (v m) : fro zM (ex t v) m = dot (zsz t) (yy m t) v := by
  obtain ⟨-, p, q⟩ := f_map F t h
  --> p : ∀ e < zne t, ∀ a < zM, ∀ b < zM, zps t e a b < zsz t
  --> q : ∀ i < zsz t, zp1 t i < zM ∧ zp2 t i < zM ∧ ∀ a < zM, ∀ b < zM, (∑ e ∈ range (zne t), if zps t e a b = i then zcf t e a b else 0) = (if a = zp1 t i then if b = zp2 t i then zal t else 0 else 0) + if a = zp2 t i then if b = zp1 t i then zsg t else 0 else 0
  have e i (hi : i < zsz t) : yy m t i = fro zM (fun a b => ∑ e ∈ range (zne t), if zps t e a b = i then zcf t e a b else 0) m := by
    obtain ⟨x, y, z⟩ := q i hi
    --> x : zp1 t i < zM;  y : zp2 t i < zM
    --> z : ∀ a < zM, ∀ b < zM, (∑ e ∈ range (zne t), if zps t e a b = i then zcf t e a b else 0) = (if a = zp1 t i then if b = zp2 t i then zal t else 0 else 0) + if a = zp2 t i then if b = zp1 t i then zsg t else 0 else 0
    rw [fro, sc fun a ha => sc fun b hb => by rw [z a ha b hb]]; /-> ⊢ yy m t i = ∑ i_1 ∈ range zM, ∑ i_2 ∈ range zM, ((if i_1 = zp1 t i then if i_2 = zp2 t i then zal t else 0 else 0) + if i_1 = zp2 t i then if i_2 = zp1 t i then zsg t else 0 else 0) * m i_1 i_2 -/ simp [add_mul, sum_add_distrib, x, y, yy]
  rw [dot, sc fun i hi => by rw [e i hi]]; simp only [fro, ex, sum_mul]; rw [← s3 _ _ (range (zsz t))]
  --> ⊢ ∑ x ∈ range zM, ∑ j ∈ range zM, ∑ i ∈ range (zne t), zcf t i x j * v (zps t i x j) * m x j = ∑ a ∈ range zM, ∑ b ∈ range zM, ∑ c ∈ range (zsz t), ∑ i ∈ range (zne t), (if zps t i a b = c then zcf t i a b else 0) * m a b * v c
  refine sc fun a ha => sc fun b hb => Eq.trans (sc fun e he => ?_) sum_comm
  --> a : ℕ;  ha : a < zM;  b : ℕ;  hb : b < zM;  e : ℕ;  he : e < zne t
  --> ⊢ zcf t e a b * v (zps t e a b) * m a b = ∑ y ∈ range (zsz t), (if zps t e a b = y then zcf t e a b else 0) * m a b * v y
  simp [p e he a ha b hb]; /-> ⊢ zcf t e a b * v (zps t e a b) * m a b = zcf t e a b * m a b * v (zps t e a b) -/ ring
lemma fro_ex2 {t u} (h : t < 8) (k : u < 8) (A m) : fro zM (fun a b => fro zM (ex2 t u A a b) m) m = dot (zsz t) (yy m t) (mv (zsz u) A (yy m u)) := by
  rw [← fro_ex F h]; congr 1; ext a b
  --> a b : ℕ  ⊢ fro zM (ex2 t u A a b) m = ex t (mv (zsz u) A (yy m u)) a b
  show fro zM (fun c d => ∑ e ∈ range (zne t), zcf t e a b * ex u (A (zps t e a b)) c d) m = _
  --> ⊢ fro zM (fun c d => ∑ e ∈ range (zne t), zcf t e a b * ex u (A (zps t e a b)) c d) m = ex t (mv (zsz u) A (yy m u)) a b
  rw [fro_sum]; /-> ⊢ ∑ t_1 ∈ range (zne t), fro zM (fun c d => zcf t t_1 a b * ex u (A (zps t t_1 a b)) c d) m = ex t (mv (zsz u) A (yy m u)) a b -/ exact sc fun e _ => by rw [fro_smul, fro_ex F k, dot_comm]; /-> e : ℕ;  x✝ : e < zne t  ⊢ zcf t e a b * dot (zsz u) (A (zps t e a b)) (yy m u) = zcf t e a b * mv (zsz u) A (yy m u) (zps t e a b) -/ rfl
lemma bazley (s) (Λ : B2 →ₗ[ℝ] ℝ) (r : ℕ → ℕ → ℝ) (h : ∀ t < 4, ∀ i < zsz t, Λ (EB t i) = r t i) :
    ∃ A : B2, (∀ u v, ip A ((Pr s).gq u + sw ((Pr s).gq v)) = 0) ∧ ∑ t ∈ range 4, dot (zsz t) (r t) (mv (zsz t) (zXb t) (r t)) ≤ 2 * Λ A - Kb F 0 (by decide) A A := by
  have KE t u i j : zKE t u i j = Kb F 0 (by decide) (EB t i) (EB u j) := by
    have e a b c d : zK0 b a c d = zK0 a b d c := by rw [← K0oo F, ← K0oo F, ← sw_oo a, ← Kb_sw, sw_oo]
    simp only [EB, map_add, map_smul, LinearMap.add_apply, LinearMap.smul_apply, smul_eq_mul, K0oo F, zKE, e (zp1 t i) (zp2 t i)]; /-> ⊢ (1 + zsg t * zsg u) * zK0 (zp1 t i) (zp2 t i) (zp1 u j) (zp2 u j) + (zsg t + zsg u) * zK0 (zp1 t i) (zp2 t i) (zp2 u j) (zp1 u j) = zK0 (zp1 t i) (zp2 t i) (zp1 u j) (zp2 u j) + zsg t * zK0 (zp1 t i) (zp2 t i) (zp2 u j) (zp1 u j) + zsg u * (zK0 (zp1 t i) (zp2 t i) (zp2 u j) (zp1 u j) + zsg t * zK0 (zp1 t i) (zp2 t i) (zp1 u j) (zp2 u j)) -/ ring
  have Kb' t : zKb t = fun i j => zKE t t i j + if i = j then 0.000000001 else 0 := by
    ext i j; /-> i j : ℕ  ⊢ zKb t i j = zKE t t i j + if i = j then 1e-9 else 0 -/ rw [zKb, mxmn (zKE t t) fun _ _ => by rw [KE, KE, Kb_comm]]
  have := fun t (h : t < 4) => inv_trick (n := zsz t) (K := zKb t) (X := zX t) (fun i j => by simp only [zKb, max_comm, min_comm, eq_comm]) (f_inv F t h).1 (f_inv F t h).2.1 (f_inv F t h).2.2 (r t)
  --> this : ∀ t < 4, ∃ F, dot (zsz t) (r t) (mv (zsz t) (zX t) (r t)) / (1 + ztr) ≤ 2 * dot (zsz t) F (r t) - dot (zsz t) F (mv (zsz t) (zKb t) F)
  choose! c hc using this
  --> c : ℕ → ℕ → ℝ
  --> hc : ∀ t < 4, dot (zsz t) (r t) (mv (zsz t) (zX t) (r t)) / (1 + ztr) ≤ 2 * dot (zsz t) (c t) (r t) - dot (zsz t) (c t) (mv (zsz t) (zKb t) (c t))
  refine ⟨∑ t ∈ range 4, lc (zsz t) (EB t) (c t), fun u v => ?_, ?_⟩
  --> u v : B2  ⊢ (ip (∑ t ∈ range 4, (lc (zsz t) (EB t)) (c t))) ((Pr s).gq u + sw ((Pr s).gq v)) = 0
  · simp only [lc_def, map_sum, LinearMap.sum_apply]
    --> ⊢ ∑ x ∈ range 4, ∑ d ∈ range (zsz x), (ip (c x d • EB x d)) ((Pr s).gq u + sw ((Pr s).gq v)) = 0
    refine sum_eq_zero fun t a => sum_eq_zero fun i b => ?_
    --> t : ℕ;  a : t ∈ range 4;  i : ℕ;  b : i ∈ range (zsz t)
    --> ⊢ (ip (c t i • EB t i)) ((Pr s).gq u + sw ((Pr s).gq v)) = 0
    rw [mem_range] at a b; obtain ⟨x, y, -⟩ := (f_map F t (by omega)).2.2 i b
    --> a : t < 4;  b : i < zsz t;  x : zp1 t i < zM;  y : zp2 t i < zM
    have z u a {b} (h : b < zM) : ip (oo a b) ((Pr s).gq u) = 0 := Par.t_gq (pok F s) u _ h
    simp [EB, sw_adj, z _ _ x, z _ _ y]
  --> ⊢ … ≤ 2 * Λ (∑ t ∈ range 4, (lc (zsz t) (EB t)) (c t)) - ((Kb F 0 ⋯) (∑ t ∈ range 4, (lc (zsz t) (EB t)) (c t))) (∑ t ∈ range 4, (lc (zsz t) (EB t)) (c t))
  have g t u := gram (n := zsz t) (m := zsz u) _ (fun i _ j _ => KE t u i j) (c t) (c u)
  --> g : ∀ (t u : ℕ), dot (zsz t) (c t) (mv (zsz u) (zKE t u) (c u)) = ((Kb F 0 ⋯) ((lc (zsz t) (EB t)) (c t))) ((lc (zsz u) (EB u)) (c u))
  have d t (a : t < 4) : dot (zsz t) (r t) (mv (zsz t) (zXb t) (r t)) ≤ 2 * Λ (lc (zsz t) (EB t) (c t)) - (dot (zsz t) (c t) (mv (zsz t) (zKE t t) (c t)) + 0.000000001 * dot (zsz t) (c t) (c t)) := by
    unfold zXb; rw [mv_smul, dot_smul, one_div, inv_mul_eq_div]; refine (hc t a).trans_eq ?_
    --> ⊢ 2 * dot (zsz t) (c t) (r t) - dot (zsz t) (c t) (mv (zsz t) (zKb t) (c t)) = …
    rw [Kb', mv_add, dot_add, mv_diag, lc_map]; congr 2
    --> ⊢ dot (zsz t) (c t) (r t) = (lc (zsz t) fun i => Λ (EB t i)) (c t)
    · exact sc fun i b => by simp [h t a i b]
    --> ⊢ ∑ i ∈ range (zsz t), c t i * (1e-9 * c t i) = 1e-9 * dot (zsz t) (c t) (c t)
    · rw [dot, mul_sum]; /-> ⊢ ∑ i ∈ range (zsz t), c t i * (1e-9 * c t i) = ∑ i ∈ range (zsz t), 1e-9 * (c t i * c t i) -/ sums
  have o t (a : t ∈ range 4) u (b : u ∈ range 4) : (if t = u then 0 else dot (zsz t) (c t) (mv (zsz u) (zKE t u) (c u))) ≤ 1e-10 * (dot (zsz t) (c t) (c t) + dot (zsz u) (c u) (c u)) := by
    rw [mem_range] at a b; have p := dot_nonneg (n := zsz t) (c t); have q := dot_nonneg (n := zsz u) (c u)
    --> a : t < 4;  b : u < 4;  p : 0 ≤ dot (zsz t) (c t) (c t);  q : 0 ≤ dot (zsz u) (c u) (c u)
    split_ifs with n; /-> n : t = u  ⊢ 0 ≤ 1e-10 * (dot (zsz t) (c t) (c t) + dot (zsz u) (c u) (c u)) -/ · positivity
    --> n : ¬t = u
    --> ⊢ dot (zsz t) (c t) (mv (zsz u) (zKE t u) (c u)) ≤ 1e-10 * (dot (zsz t) (c t) (c t) + dot (zsz u) (c u) (c u))
    rw [qf_eq]; refine (sum_le_sum fun i x => sum_le_sum (g := fun j => 5e-14 * (c t i * c t i + c u j * c u j)) fun j y => ?_).trans ?_
    --> i : ℕ;  x : i ∈ range (zsz t);  j : ℕ;  y : j ∈ range (zsz u)
    --> ⊢ c t i * zKE t u i j * c u j ≤ 5e-14 * (c t i * c t i + c u j * c u j)
    · obtain ⟨l, r⟩ := abs_le.1 ((f_off F t a u b i (mem_range.1 x) j (mem_range.1 y)).resolve_left n)
      --> h : ∀ t < 4, ∀ i < zsz t, Λ (EB t i) = r✝ t i
      --> hc : ∀ t < 4, dot (zsz t) (r✝ t) (mv (zsz t) (zX t) (r✝ t)) / (1 + ztr) ≤ 2 * dot (zsz t) (c t) (r✝ t) - …
      --> d : ∀ t < 4, dot (zsz t) (r✝ t) (mv (zsz t) (zXb t) (r✝ t)) ≤ …;  l : -1e-13 ≤ zKE t u i j
      --> r : zKE t u i j ≤ 1e-13
      linarith [mul_le_mul_of_nonneg_right l (sq_nonneg (c t i - c u j)), mul_le_mul_of_nonneg_right r (sq_nonneg (c t i + c u j))]
    --> ⊢ ∑ i ∈ range (zsz t), ∑ i_1 ∈ range (zsz u), 5e-14 * (c t i * c t i + c u i_1 * c u i_1) ≤ …
    have z t (a : t < 4) : (zsz t : ℝ) ≤ 2000 := by exact_mod_cast (f_map F t (by omega)).1
    simp only [← mul_sum]; simp only [sum_add_distrib, sum_const, card_range, nsmul_eq_mul, dot] at p q ⊢; simp only [← mul_sum]
    --> p : 0 ≤ ∑ i ∈ range (zsz t), c t i * c t i;  q : 0 ≤ ∑ i ∈ range (zsz u), c u i * c u i
    --> ⊢ 5e-14 * (↑(zsz u) * ∑ i ∈ range (zsz t), c t i * c t i + ↑(zsz t) * ∑ x ∈ range (zsz u), c u x * c u x) ≤ 1e-10 * (∑ i ∈ range (zsz t), c t i * c t i + ∑ x ∈ range (zsz u), c u x * c u x)
    linarith [mul_le_mul_of_nonneg_right (z t a) q, mul_le_mul_of_nonneg_right (z u b) p]
  have O := sum_le_sum fun t a => sum_le_sum (o t a)
  --> O : (∑ i ∈ range 4, ∑ i_1 ∈ range 4, if i = i_1 then 0 else dot (zsz i) (c i) (mv (zsz i_1) (zKE i i_1) (c i_1))) ≤ ∑ i ∈ range 4, ∑ i_1 ∈ range 4, 1e-10 * (dot (zsz i) (c i) (c i) + dot (zsz i_1) (c i_1) (c i_1))
  have D := sum_le_sum fun t a => d t (mem_range.1 a)
  --> D : ∑ i ∈ range 4, dot (zsz i) (r i) (mv (zsz i) (zXb i) (r i)) ≤ ∑ i ∈ range 4, (2 * Λ ((lc (zsz i) (EB i)) (c i)) - (dot (zsz i) (c i) (mv (zsz i) (zKE i i) (c i)) + 1e-9 * dot (zsz i) (c i) (c i)))
  have N := sum_nonneg fun t (_ : t ∈ range 4) => dot_nonneg (n := zsz t) (c t)
  --> N : 0 ≤ ∑ i ∈ range 4, dot (zsz i) (c i) (c i)
  simp +decide only [g, sum_range_succ, sum_range_zero, zero_add, map_add, LinearMap.add_apply, if_true, if_false] at O D N ⊢
  --> N : 0 ≤ dot (zsz 0) (c 0) (c 0) + dot (zsz 1) (c 1) (c 1) + dot (zsz 2) (c 2) (c 2) + dot (zsz 3) (c 3) (c 3)
  --> ⊢ (long)
  linarith only [O, D, N]
lemma f1_eq (s u) : (Pr s).f1 u = zlO s • lc (8 * zM) hB fun j => (Pr s).m u (j / zM) (j % zM) := by
  have M := (f_dim F).1
  --> M : 8 ≤ zM
  simp only [lc_def, hB]
  --> ⊢ (Pr s).f1 u = zlO s • ∑ i ∈ range (8 * zM), (Pr s).m u (i / zM) (i % zM) • ∑ i_1 ∈ range 8, zO1 i_1 (i / zM) • oo i_1 (i % zM)
  rw [sum_dm 8 zM fun b c => (Pr s).m u b c • ∑ o ∈ range 8, zO1 o b • oo o c]
  --> ⊢ (Pr s).f1 u = zlO s • ∑ a ∈ range 8, ∑ b ∈ range zM, (Pr s).m u a b • ∑ o ∈ range 8, zO1 o a • oo o b
  simp only [smul_sum]; rw [s3, Par.f1, ← sum_lt M]; refine sc fun a _ => ?_
  --> a : ℕ;  x✝ : a < (Pr s).M
  --> ⊢ ∑ b ∈ range (Pr s).M, (Pr s).O a b • (tens ((Pr s).f a)) ((lc (Pr s).M (Pr s).f) ((Pr s).m u b)) = if a < 8 then ∑ a_1 ∈ range 8, ∑ b ∈ range zM, zlO s • (Pr s).m u a_1 b • zO1 a a_1 • oo a b else 0
  split_ifs with x; swap; /-> x : ¬a < 8  ⊢ ∑ b ∈ range (Pr s).M, (Pr s).O a b • (tens ((Pr s).f a)) ((lc (Pr s).M (Pr s).f) ((Pr s).m u b)) = 0 -/ · simp [zO, zO1, x]
  --> x : a < 8
  --> ⊢ ∑ b ∈ range (Pr s).M, (Pr s).O a b • (tens ((Pr s).f a)) ((lc (Pr s).M (Pr s).f) ((Pr s).m u b)) = ∑ a_1 ∈ range 8, ∑ b ∈ range zM, zlO s • (Pr s).m u a_1 b • zO1 a a_1 • oo a b
  rw [← sum_lt M]; refine sc fun b _ => ?_
  --> b : ℕ;  x✝ : b < (Pr s).M
  --> ⊢ … = if b < 8 then ∑ b_1 ∈ range zM, zlO s • (Pr s).m u b b_1 • zO1 a b • oo a b_1 else 0
  split_ifs with y; swap; /-> y : ¬b < 8  ⊢ (Pr s).O a b • (tens ((Pr s).f a)) ((lc (Pr s).M (Pr s).f) ((Pr s).m u b)) = 0 -/ · simp [zO, zO1, y]
  --> y : b < 8
  --> ⊢ (Pr s).O a b • (tens ((Pr s).f a)) ((lc (Pr s).M (Pr s).f) ((Pr s).m u b)) = ∑ b_1 ∈ range zM, zlO s • (Pr s).m u b b_1 • zO1 a b • oo a b_1
  simp only [lc_def, map_sum, map_smul, smul_sum, smul_smul, zO]; /-> ⊢ ∑ x ∈ range zM, (zlO s * zO1 a b * (Pr s).m u b x) • (tens ((Pr s).f a)) ((Pr s).f x) = ∑ x ∈ range zM, (zlO s * ((Pr s).m u b x * zO1 a b)) • oo a x -/ exact sc fun c _ => congrArg₂ (· • ·) (by ring) rfl
lemma twobody (s) {u V} (hV : (Pr s).VI u V) (z : ℕ → ℝ) :
    fro4 zM (zW0 s) (mm ((Pr s).m u)) + ∑ k ∈ range 2, z k * (2 * (ip (gem k) (u + (Pr s).O1 u + sw ((Pr s).O1 (sw u))) + zlO s * fro zM (ex 4 (zC1 k)) ((Pr s).m u) -
      ∑ t ∈ range 4, (fro zM (ex t (zXC t k)) ((Pr s).m u) + zlO s * fro zM (ex (4 + t % 2) (zOXC t k)) ((Pr s).m u))) -
      ∑ n ∈ range 2, (zCC k n - ∑ t ∈ range 4, zCXC t k n) * z n) - fro zM (zCp s) ((Pr s).pq u) - fro zM (zCp s) ((Pr s).pq (sw u)) ≤ V + zq * ip u u := by
  obtain ⟨-, -, -, -, -, t0, a0, -⟩ := f_par F
  --> t0 : 0 < ztg;  a0 : 0 < zah
  have M := (f_dim F).1
  --> M : 8 ≤ zM
  have τ0 : 0 ≤ ztau := by unfold ztau; /-> ⊢ 0 ≤ 1 + 1 / ztg -/ positivity
  have k0 := f_k4 F
  --> k0 : 0 ≤ zkk
  have hg := Par.gq_bound (pok F s) (τ := 2 * ztau) (k := 2 * zkk) (by positivity) (by positivity) a0 fun r v e => by
    --> r : ℕ → ℝ;  v : H1;  e : v = (lc (Pr s).M (Pr s).φ) (mv (Pr s).M (Pr s).O r)
    --> ⊢ 2 * ztau * (zah * (2 * (Tk v) v) + 1 / (4 * zah) * (ip (vl v)) (vl v)) + 2 * zkk * (ip (vl v)) (vl v) = dot (Pr s).M r (mv (Pr s).M (Pr s).Cp r)
    have : v = Hv (mv zM (zPO s) r) := by unfold zPO; rw [mv_mm, Hv_Ce, e]; /-> ⊢ (lc (Pr s).M (Pr s).φ) (mv (Pr s).M (Pr s).O r) = (lc zM (eH s)) (mv zM (zO s) r) -/ exact sc fun i h => by rw [eH_orb F s h]
    show _ = dot zM r (mv zM (zCp s) r)
    --> ⊢ … = dot zM r (mv zM (zCp s) r)
    unfold zCp; rw [dot_tm]; unfold zCq; simp only [mv_add, mv_smul, mv_mm, dot_add, dot_smul, gS F, gT F, ← this, Sf_def]; /-> ⊢ 2 * ztau * (zah * (2 * (Tk v) v) + 1 / (4 * zah) * (Sf v) v) + 2 * zkk * (Sf v) v = 2 * ztau * (zah * 2) * (Tk v) v + (2 * ztau * (1 / (4 * zah)) + 2 * zkk) * (Sf v) v -/ ring
  --> hg : ∀ (u : B2), ∃ v, HI (fun z => (2 * ztau * Vr z + 2 * zkk) * ((Pr s).gq u).f z ^ 2) v ∧ v ≤ fro (Pr s).M (Pr s).Cp ((Pr s).pq u)
  obtain ⟨f, ef⟩ : ∃ f, f = (Pr s).f1 u + sw ((Pr s).f1 (sw u)) := ⟨_, rfl⟩
  have mo a b : ip u (oo a b) = (Pr s).m u a b := ip_comm _ _
  have e : f = zlO s • (lc (8 * zM) hB (yy ((Pr s).m u) 6) + sw (lc (8 * zM) hB (yy ((Pr s).m u) 7))) := by
    rw [ef, f1_eq F, f1_eq F, map_smul, smul_add]; unfold yy; /-> ⊢ (zlO s • (lc (8 * zM) hB) fun j => (Pr s).m u (j / zM) (j % zM)) + zlO s • sw ((lc (8 * zM) hB) fun j => (Pr s).m (sw u) (j / zM) (j % zM)) = (zlO s • (lc (8 * zM) hB) fun i => zal 6 * (Pr s).m u (zp1 6 i) (zp2 6 i) + zsg 6 * (Pr s).m u (zp2 6 i) (zp1 6 i)) + zlO s • sw ((lc (8 * zM) hB) fun i => zal 7 * (Pr s).m u (zp1 7 i) (zp2 7 i) + zsg 7 * (Pr s).m u (zp2 7 i) (zp1 7 i)) -/ simp [zal, zsg, zp1, zp2, Par.m_sw]
  generalize (Pr s).m u = m at *
  --> m : ℕ → ℕ → ℝ;  mo : ∀ (a b : ℕ), (ip u) (oo a b) = m a b
  --> e : f = zlO s • ((lc (8 * zM) hB) (yy m 6) + sw ((lc (8 * zM) hB) (yy m 7)))
  --> ⊢ fro4 zM (zW0 s) (mm m) + ∑ k ∈ range 2, z k * (2 * (… + zlO s * fro zM (ex 4 (zC1 k)) m - ∑ t ∈ range 4, (fro zM (ex t (zXC t k)) m + zlO s * fro zM (ex (4 + t % 2) (zOXC t k)) m)) - …) - fro zM (zCp s) ((Pr s).pq u) - fro zM (zCp s) ((Pr s).pq (sw u)) ≤ V + zq * (ip u) u
  have sz t : zsz (4 + t) = 8 * zM := by simp [zsz]
  have K1f t (A : B2) (h : sw A = zsg (t % 2) • A) : Kb F 1 (by decide) A f = zlO s * dot (8 * zM) (fun j => Kb F 1 (by decide) A (hB j)) (yy m (4 + t % 2)) := by
    have : yy m (4 + t % 2) = yy m 6 + zsg (t % 2) • yy m 7 := by ext j; /-> j : ℕ  ⊢ yy m (4 + t % 2) j = (yy m 6 + zsg (t % 2) • yy m 7) j -/ rcases Nat.mod_two_eq_zero_or_one t with h | h <;> simp [h, yy, zal, zsg, zp1, zp2]
    rw [e, map_smul, map_add, Kb_sw, h, map_smul, LinearMap.smul_apply, lc_map, lc_map, this, dot_add, dot_smul, dot_comm, dot_comm _ (yy m 7)]; /-> ⊢ zlO s • ((lc (8 * zM) fun i => ((Kb F 1 ⋯) A) (hB i)) (yy m 6) + zsg (t % 2) • (lc (8 * zM) fun i => ((Kb F 1 ⋯) A) (hB i)) (yy m 7)) = zlO s * ((dot (8 * zM) (yy m 6) fun j => ((Kb F 1 ⋯) A) (hB j)) + zsg (t % 2) * dot (8 * zM) (yy m 7) fun j => ((Kb F 1 ⋯) A) (hB j)) -/ rfl
  have K1E t (a : t < 4) i (b : i < zsz t) : Kb F 1 (by decide) (EB t i) f = zlO s * mv (8 * zM) (zBO t) (yy m (4 + t % 2)) i := by
    obtain ⟨x, y, -⟩ := (f_map F t (by omega)).2.2 i b
    --> x : zp1 t i < zM;  y : zp2 t i < zM
    rw [K1f t _ (by interval_cases t <;> simp [EB, zsg, add_comm])]; congr 2; ext j
    --> j : ℕ  ⊢ ((Kb F 1 ⋯) (EB t i)) (hB j) = zBO t i j
    rw [hB, lc_map]; refine sc fun o h => ?_
    --> o : ℕ;  h : o < 8
    --> ⊢ (fun x => zO1 x (j / zM)) o • (fun i_1 => ((Kb F 1 ⋯) (EB t i)) (oo i_1 (j % zM))) o = zO1 o (j / zM) * (zK1p (zp1 t i) (zp2 t i) o (j % zM) + zsg t * zK1p (zp2 t i) (zp1 t i) o (j % zM))
    have d := Nat.mod_lt j (show 0 < zM by omega)
    --> d : j % zM < zM
    simp only [EB, map_add, map_smul, LinearMap.add_apply, LinearMap.smul_apply, smul_eq_mul, K1oo F x y (h.trans_le M) d, K1oo F y x (h.trans_le M) d]
  have K1g k (a : k < 2) : Kb F 1 (by decide) (gem k) f = zlO s * fro zM (ex 4 (zC1 k)) m + ip (gem k) f := by
    have h y : (Kb F 1 (by decide) (gem k) - ((1 : ℕ) : ℝ) • ip (gem k)) (lc (8 * zM) hB y) = dot (zsz 4) (zC1 k) y := by
      rw [dot_comm]; simp only [hB, lc_map, Kgo F _ _ a]; /-> ⊢ (lc (8 * zM) fun i => (lc 8 fun i_1 => zCP 1 k i_1 (i % zM)) fun x => zO1 x (i / zM)) y = dot (zsz 4) y (zC1 k) -/ rfl
    rw [fro_ex F (by decide), dot_comm, show yy m 4 = yy m 6 + yy m 7 by ext; simp [yy, zal, zsg, zp1, zp2], dot_add, ← h, ← h, e]
    --> ⊢ ((Kb F 1 ⋯) (gem k)) (zlO s • ((lc (8 * zM) hB) (yy m 6) + sw ((lc (8 * zM) hB) (yy m 7)))) = zlO s * (((Kb F 1 ⋯) (gem k) - ↑1 • ip (gem k)) ((lc (8 * zM) hB) (yy m 6)) + ((Kb F 1 ⋯) (gem k) - ↑1 • ip (gem k)) ((lc (8 * zM) hB) (yy m 7))) + (ip (gem k)) (zlO s • ((lc (8 * zM) hB) (yy m 6) + sw ((lc (8 * zM) hB) (yy m 7))))
    simp [Kb_sw, sw_adj, sw_gem F a]; ring
  have K0g k (a : k < 2) i j : Kb F 0 (by decide) (gem k) (oo i j) = zCP 0 k i j := by simpa using Kgo F 0 (by decide) a i j
  obtain ⟨k2, I, w11⟩ : ∃ k2, KI (fun z => kz 2 z + Vr z) f f k2 ∧ k2 = zlO s ^ 2 * (dot (8 * zM) (yy m 6) (mv (8 * zM) zKd (yy m 6)) +
      dot (8 * zM) (yy m 7) (mv (8 * zM) zKd (yy m 7)) + 2 * dot (8 * zM) (yy m 6) (mv (8 * zM) zKx (yy m 7))) := by
    have d := KI.lc (n := 8 * zM) (m := 8 * zM) (a := hB) (b := hB) (A := zKd) fun i _ j _ => KI.lc (fun o _ p _ => K2oo F o (i % zM) p (j % zM)) _ _
    --> d : ∀ (x y : ℕ → ℝ), KI (fun z => kz 2 z + Vr z) ((lc (8 * zM) hB) x) ((lc (8 * zM) hB) y) (dot (8 * zM) x (mv (8 * zM) zKd y))
    have x := KI.lc (w := fun z => kz 2 z + Vr z) (n := 8 * zM) (m := 8 * zM) (a := hB) (b := fun j => sw (hB j)) (A := zKx) (fun i _ j _ => by
      --> i : ℕ;  x✝¹ : i < 8 * zM;  j : ℕ;  x✝ : j < 8 * zM
      --> ⊢ KI (fun z => kz 2 z + Vr z) (hB i) (sw (hB j)) (zKx i j)
      simp only [hB, lc_map, sw_oo]; exact KI.lc (fun o _ p _ => K2oo F o (i % zM) (j % zM) p) _ _) (yy m 6) (yy m 7)
    --> x : KI (fun z => kz 2 z + Vr z) ((lc (8 * zM) hB) (yy m 6)) ((lc (8 * zM) fun j => sw (hB j)) (yy m 7)) (dot (8 * zM) (yy m 6) (mv (8 * zM) zKx (yy m 7)))
    rw [← lc_map] at x
    --> x : KI (fun z => kz 2 z + Vr z) ((lc (8 * zM) hB) (yy m 6)) (sw ((lc (8 * zM) hB) (yy m 7))) …
    exact ⟨_, (((HI.add (d (yy m 6) (yy m 6)) (HI.comp (g := Prod.swap) (d (yy m 7) (yy m 7)) Measure.measurePreserving_swap)).add (HI.mul x 2)).mul (zlO s ^ 2)).cg fun z => by
      --> z : Space × Space
      --> ⊢ (fun z => kz 2 z + Vr z) z * (f.f z * f.f z) = zlO s ^ 2 * ((fun z => kz 2 z + Vr z) z * (((lc (8 * zM) hB) (yy m 6)).f z * ((lc (8 * zM) hB) (yy m 6)).f z) + (fun z => kz 2 z + Vr z) z.swap * (((lc (8 * zM) hB) (yy m 7)).f z.swap * ((lc (8 * zM) hB) (yy m 7)).f z.swap) + 2 * ((fun z => kz 2 z + Vr z) z * (((lc (8 * zM) hB) (yy m 6)).f z * (sw ((lc (8 * zM) hB) (yy m 7))).f z)))
      simp only [e, Bd.add_f, Bd.smul_f, sw_f, kz_sw, Vr_sw]; ring, rfl⟩
  have Q A : HI (fun z : Space × Space => Qr ‖z.1 - z.2‖ (A z) (f z)) (Kb F 0 (by decide) A A - 2 * Kb F 1 (by decide) A f + k2) :=
    ((HI.sub (hKb F 0 (by decide) A A) ((HI.add (hKb F 1 (by decide) A f) (hip A f)).mul 2)).add I).cv (fun z => by simp only [Qr, kz, Vr]; ring) (by simp)
  let b t := mv (8 * zM) (zBO t) (yy m (4 + t % 2))
  obtain ⟨A, oA, lA⟩ := bazley F s (ip u + (Kb F 1).flip f - z 0 • Kb F 0 (by decide) (gem 0) - z 1 • Kb F 0 (by decide) (gem 1))
    (fun t => yy m t + zlO s • b t - z 0 • (zCE t · 0) - z 1 • (zCE t · 1)) fun t x i y => by
      --> t : ℕ;  x : t < 4;  i : ℕ;  y : i < zsz t
      --> ⊢ (ip u + (Kb F 1 ⋯).flip f - z 0 • (Kb F 0 ⋯) (gem 0) - z 1 • (Kb F 0 ⋯) (gem 1)) (EB t i) = ((yy m t + zlO s • b t - z 0 • fun x => zCE t x 0) - z 1 • fun x => zCE t x 1) i
      simp only [LinearMap.add_apply, LinearMap.sub_apply, LinearMap.smul_apply, LinearMap.flip_apply, K1E t x i y]
      --> ⊢ (ip u) (EB t i) + zlO s * mv (8 * zM) (zBO t) (yy m (4 + t % 2)) i - z 0 • ((Kb F 0 ⋯) (gem 0)) (EB t i) - z 1 • ((Kb F 0 ⋯) (gem 1)) (EB t i) = …
      simp [EB, mo, K0g, yy, zal, show t ≠ 7 by omega, zCE, b]
  --> A : B2;  oA : ∀ (u v : B2), (ip A) ((Pr s).gq u + sw ((Pr s).gq v)) = 0
  --> lA : ∑ t ∈ range 4, dot (zsz t) ((yy m t + zlO s • b t - z 0 • fun x => zCE t x 0) - z 1 • fun x => zCE t x 1) (mv (zsz t) (zXb t) ((yy m t + zlO s • b t - z 0 • fun x => zCE t x 0) - z 1 • fun x => zCE t x 1)) ≤ 2 * (ip u + (Kb F 1 ⋯).flip f - z 0 • (Kb F 0 ⋯) (gem 0) - z 1 • (Kb F 0 ⋯) (gem 1)) A - ((Kb F 0 ⋯) A) A
  obtain ⟨B, oB, lB⟩ := bazley F s ((Kb F 1).flip f) (fun t => zlO s • b t) K1E
  --> B : B2;  oB : ∀ (u v : B2), (ip B) ((Pr s).gq u + sw ((Pr s).gq v)) = 0
  --> lB : ∑ t ∈ range 4, dot (zsz t) (zlO s • b t) (mv (zsz t) (zXb t) (zlO s • b t)) ≤ 2 * ((Kb F 1 ⋯).flip f) B - ((Kb F 0 ⋯) B) B
  have C := Par.core (pok F s) (Q := fun z => Qr ‖z.1 - z.2‖) (t := ztg) (c := zc1 - zq) hg τ0 k0 (fun z n => pointwise F (norm_sub_pos_iff.2 n)) hV ef rfl (Q (A + z 0 • gem 0 + z 1 • gem 1)) (Q B)
  rw [show u + (Pr s).O1 u + sw ((Pr s).O1 (sw u)) = u + ((Pr s).gq u + sw ((Pr s).gq (sw u))) + f by simp only [ef, Par.gq, map_sub]; /-> ⊢ … = u + ((Pr s).O1 u - (Pr s).f1 u + (sw ((Pr s).O1 (sw u)) - sw ((Pr s).f1 (sw u)))) + ((Pr s).f1 u + sw ((Pr s).f1 (sw u))) -/ abel]
  --> ⊢ fro4 zM (zW0 s) (mm m) + ∑ k ∈ range 2, z k * (2 * ((ip (gem k)) (u + ((Pr s).gq u + sw ((Pr s).gq (sw u))) + f) + zlO s * fro zM (ex 4 (zC1 k)) m - …) - …) - fro zM (zCp s) ((Pr s).pq u) - fro zM (zCp s) ((Pr s).pq (sw u)) ≤ V + zq * (ip u) u
  have oA := oA u (sw u); have oB := oB u (sw u)
  --> oA : (ip A) ((Pr s).gq u + sw ((Pr s).gq (sw u))) = 0
  --> oB : (ip B) ((Pr s).gq u + sw ((Pr s).gq (sw u))) = 0
  generalize (Pr s).gq u + sw ((Pr s).gq (sw u)) = g at *
  --> g : B2
  --> C : 2 * (ip (A + z 0 • gem 0 + z 1 • gem 1)) (u + g) - 2 * (ip B) g - (((Kb F 0 ⋯) (A + z 0 • gem 0 + z 1 • gem 1)) (A + z 0 • gem 0 + z 1 • gem 1) - 2 * ((Kb F 1 ⋯) (A + z 0 • gem 0 + z 1 • gem 1)) f + k2) - ztg * (((Kb F 0 ⋯) B) B - 2 * ((Kb F 1 ⋯) B) f + k2) - fro (Pr s).M (Pr s).Cp ((Pr s).pq u) - fro (Pr s).M (Pr s).Cp ((Pr s).pq (sw u)) ≤ V + (Pr s).q * (ip u) u
  --> oA : (ip A) g = 0;  oB : (ip B) g = 0
  --> ⊢ fro4 zM (zW0 s) (mm m) + ∑ k ∈ range 2, z k * (2 * ((ip (gem k)) (u + g + f) + zlO s * fro zM (ex 4 (zC1 k)) m - …) - …) - fro zM (zCp s) ((Pr s).pq u) - fro zM (zCp s) ((Pr s).pq (sw u)) ≤ V + zq * (ip u) u
  obtain ⟨X, hX, sX⟩ : ∃ X : ℕ → (ℕ → ℝ) →ₗ[ℝ] (ℕ → ℝ) →ₗ[ℝ] ℝ, (∀ t x y, dot (zsz t) x (mv (zsz t) (zXb t) y) = X t x y) ∧ ∀ t x y, X t x y = X t y x := by
    refine ⟨fun t => ∑ i ∈ range (zsz t), ∑ j ∈ range (zsz t), zXb t i j • (LinearMap.mul ℝ ℝ).compl₁₂ (LinearMap.proj i) (LinearMap.proj j), fun t x y => ?_, fun t x y => ?_⟩
    --> t : ℕ;  x y : ℕ → ℝ
    --> ⊢ … = (((fun t => ∑ i ∈ range (zsz t), ∑ j ∈ range (zsz t), zXb t i j • (LinearMap.mul ℝ ℝ).compl₁₂ (LinearMap.proj i) (LinearMap.proj j)) t) x) y
    · simp [qf_eq]; /-> ⊢ ∑ i ∈ range (zsz t), ∑ j ∈ range (zsz t), x i * zXb t i j * y j = ∑ x_1 ∈ range (zsz t), ∑ x_2 ∈ range (zsz t), zXb t x_1 x_2 * (x x_1 * y x_2) -/ sums
    --> t : ℕ;  x y : ℕ → ℝ
    --> ⊢ (((fun t => ∑ i ∈ range (zsz t), ∑ j ∈ range (zsz t), zXb t i j • (LinearMap.mul ℝ ℝ).compl₁₂ (LinearMap.proj i) (LinearMap.proj j)) t) x) y = (((fun t => ∑ i ∈ range (zsz t), ∑ j ∈ range (zsz t), zXb t i j • (LinearMap.mul ℝ ℝ).compl₁₂ (LinearMap.proj i) (LinearMap.proj j)) t) y) x
    · simp; rw [sum_comm]; /-> ⊢ ∑ y_1 ∈ range (zsz t), ∑ x_1 ∈ range (zsz t), zXb t x_1 y_1 * (x x_1 * y y_1) = ∑ x_1 ∈ range (zsz t), ∑ x_2 ∈ range (zsz t), zXb t x_1 x_2 * (y x_1 * x x_2) -/ exact sc fun i _ => sc fun j _ => by simp only [zXb, zX, max_comm j, min_comm j, eq_comm (a := j), mul_comm (x j)]
  have x1 t k : fro zM (ex t (zXC t k)) m = X t (yy m t) (zCE t · k) ∨ ¬ t < 8 := or_iff_not_imp_right.2 fun h => (fro_ex F (not_not.1 h) _ _).trans (hX _ _ _)
  have x2 t k : fro zM (ex (4 + t % 2) (zOXC t k)) m = X t (b t) (zCE t · k) := by rw [fro_ex F (by omega), sz, ← hX, ← dot_tr]; /-> ⊢ dot (8 * zM) (yy m (4 + t % 2)) (zOXC t k) = dot (8 * zM) (yy m (4 + t % 2)) (mv (zsz t) (fun i j => zBO t j i) (mv (zsz t) (zXb t) fun x => zCE t x k)) -/ rfl
  have x3 t k n : zCXC t k n = X t (zCE t · k) (zCE t · n) := hX _ _ _
  have xo t y : mv (8 * zM) (fun i j => zXO t j i) y = mv (zsz t) (zXb t) (mv (8 * zM) (zBO t) y) := mv_mm ..
  have w : fro4 zM (zW0 s) (mm m) = ∑ t ∈ range 4, X t (yy m t) (yy m t) + zlO s * (2 * ∑ t ∈ range 4, X t (yy m t) (b t) + (1 + ztg) * zlO s * ∑ t ∈ range 4, X t (b t) (b t)) - (1 + ztg) * k2 := by
    rw [fro4_mm, show zW0 s = fun a b c d => ∑ t ∈ range 4, ex2 t t (zXb t) a b c d + zlO s * (2 * ∑ t ∈ range 4, ex2 (4 + t % 2) t (zXO t) a b c d + (1 + ztg) * zlO s *
      (∑ t ∈ range 4, ex2 (4 + t % 2) (4 + t % 2) (zOXO t) a b c d - (ex2 6 6 zKd a b c d + ex2 7 7 zKd a b c d + 2 * ex2 6 7 zKx a b c d))) from rfl]
    --> ⊢ fro zM (fun a b => fro zM ((fun a b c d => ∑ t ∈ range 4, ex2 t t (zXb t) a b c d + zlO s * (2 * ∑ t ∈ range 4, ex2 (4 + t % 2) t (zXO t) a b c d + (1 + ztg) * zlO s * (∑ t ∈ range 4, ex2 (4 + t % 2) (4 + t % 2) (zOXO t) a b c d - (ex2 6 6 zKd a b c d + ex2 7 7 zKd a b c d + 2 * ex2 6 7 zKx a b c d)))) a b) m) m = …
    simp only [fro_add, fro_sub, fro_smul, fro_sum]
    rw [sc (g := fun t => X t (yy m t) (yy m t)) fun t h => by rw [fro_ex2 F (by omega) (by omega), hX],
      sc (f := fun t => fro zM (fun a b => fro zM (ex2 (4 + t % 2) t (zXO t) a b) m) m) (g := fun t => X t (yy m t) (b t)) fun t h => by
        --> t : ℕ;  h : t < 4
        --> ⊢ fro zM (fun a b => fro zM (ex2 (4 + t % 2) t (zXO t) a b) m) m = ((X t) (yy m t)) (b t)
        rw [fro_ex2 F (by omega) (by omega), sz, dot_tr _ _ fun i j => zXO t j i, xo, dot_comm, hX],
      sc (f := fun t => fro zM (fun a b => fro zM (ex2 (4 + t % 2) (4 + t % 2) (zOXO t) a b) m) m) (g := fun t => X t (b t) (b t)) fun t h => by
        --> t : ℕ;  h : t < 4
        --> ⊢ fro zM (fun a b => fro zM (ex2 (4 + t % 2) (4 + t % 2) (zOXO t) a b) m) m = ((X t) (b t)) (b t)
        rw [fro_ex2 F (by omega) (by omega), sz]; unfold zOXO; /-> ⊢ dot (8 * zM) (yy m (4 + t % 2)) (mv (8 * zM) (fun i j => ∑ k ∈ range (zsz t), zBO t k i * zXO t j k) (yy m (4 + t % 2))) = ((X t) (b t)) (b t) -/ rw [dot_tm, xo, hX]]
    --> ⊢ ∑ i ∈ range 4, ((X i) (yy m i)) (yy m i) + zlO s * (2 * ∑ i ∈ range 4, ((X i) (yy m i)) (b i) + (1 + ztg) * zlO s * (∑ i ∈ range 4, ((X i) (b i)) (b i) - (fro zM (fun a b => fro zM (ex2 6 6 zKd a b) m) m + fro zM (fun a b => fro zM (ex2 7 7 zKd a b) m) m + 2 * fro zM (fun a b => fro zM (ex2 6 7 zKx a b) m) m))) = …
    simp (disch := decide) only [fro_ex2 F, w11, show zsz 6 = 8 * zM from rfl, show zsz 7 = 8 * zM from rfl]; ring
  have lB := mul_le_mul_of_nonneg_left lB t0.le
  --> lB : ztg * … ≤ ztg * (2 * ((Kb F 1 ⋯).flip f) B - ((Kb F 0 ⋯) B) B)
  have x1 t (h : t < 8) k := (x1 t k).resolve_right (not_not.2 h)
  --> x1 : ∀ t < 8, ∀ (k : ℕ), fro zM (ex t (zXC t k)) m = ((X t) (yy m t)) fun x => zCE t x k
  simp only [w, x2, x3]
  clear_value b
  simp (disch := decide) only [hX, x1, sum_range_succ, sum_range_zero, map_add, map_sub, map_smul, LinearMap.add_apply, LinearMap.sub_apply, LinearMap.smul_apply, LinearMap.flip_apply,
    smul_eq_mul, oA, oB, ip_comm u A, Kgg F, K1g, Kb_comm F 0 _ A (gem _)] at C lA lB ⊢
  --> lB : ztg * (0 + zlO s * (zlO s * ((X 0) (b 0)) (b 0)) + zlO s * (zlO s * ((X 1) (b 1)) (b 1)) + zlO s * (zlO s * ((X 2) (b 2)) (b 2)) + zlO s * (zlO s * ((X 3) (b 3)) (b 3))) ≤ ztg * (2 * ((Kb F 1 ⋯) B) f - ((Kb F 0 ⋯) B) B)
  --> ⊢ (long)
  simp only [sX] at lA lB ⊢
  linarith only [C, lA, lB]
end
end
section
open Numerics
lemma psd4 {n} {K : ℕ → ℕ → ℕ → ℕ → ℝ} (h : psd (n * n) fun i j => K (i / n) (i % n) (j / n) (j % n)) (m) : 0 ≤ fro4 n K (mm m) := by
  refine (h fun i => m (i / n) (i % n)).trans_eq ?_
  --> ⊢ ∑ i ∈ range (n * n), ∑ j ∈ range (n * n), m (i / n) (i % n) * (fun i j => K (i / n) (i % n) (j / n) (j % n)) i j * m (j / n) (j % n) = fro4 n K (mm m)
  rw [fro4, ← sum_dm n n]; refine sc fun i _ => ?_
  --> i : ℕ;  x✝ : i < n * n  ⊢ … = fro n (K (i / n) (i % n)) (mm m (i / n) (i % n))
  rw [fro, ← sum_dm n n]; unfold mm; /-> ⊢ … = ∑ j ∈ range (n * n), K (i / n) (i % n) (j / n) (j % n) * (m (i / n) (i % n) * m (j / n) (j % n)) -/ sums
def cert (s : ℕ) : Cert := ⟨dG, zBD s, zgi, zBJ s, zDD s, zUm s, zW0 s, zW1 s, znv s, zmu s, dF, zFD s, zfi⟩
section
variable (F : Facts)
include F
lemma pair1 {s} (hs : s < 2) : (Pr s).PairB 1 (zW1 s) := by
  intro u V hV
  --> u : B2;  V : ℝ;  hV : (Pr s).VI u V
  --> ⊢ 1 * (Pr s).tl u + 1 * (Pr s).tl (sw u) - (Pr s).q * (ip u) u + fro4 (Pr s).M (zW1 s) (mm ((Pr s).m u)) - fro (Pr s).M (Pr s).Cp ((Pr s).pq u) - fro (Pr s).M (Pr s).Cp ((Pr s).pq (sw u)) ≤ V
  obtain ⟨z, hz⟩ : ∃ z : ℕ → ℝ, ∀ k, fro zM (zZ s k) ((Pr s).m u) = z k := ⟨_, fun _ => rfl⟩
  have c := twobody F s hV z
  have zs k : fro zM (zZ s k) ((Pr s).m (sw u)) = z k := by rw [← hz, fro, sum_comm]; /-> ⊢ ∑ y ∈ range zM, ∑ x ∈ range zM, zZ s k x y * (Pr s).m (sw u) x y = fro zM (zZ s k) ((Pr s).m u) -/ simp only [fro, Par.m_sw, zZ, max_comm, min_comm]
  have l k u : ip (LB s k) u = ip (gem k) u + 2 * ip (gem k) ((Pr s).O1 u) + fro zN (zpi s k) fun i j => ip (tens (vl (eH s i)) (vl (eH s j))) u := by
    simp only [LB, Par.O1, map_add, map_smul, map_sum, LinearMap.add_apply, LinearMap.smul_apply, LinearMap.sum_apply, smul_eq_mul, fro]; congr 3
    --> ⊢ ∑ x ∈ range zM, ∑ x_1 ∈ range zM, zO s x x_1 * (ip ((tens (vl (orb x_1))) (con (vl (orb x)) (gem k)))) u = ∑ x ∈ range zM, ∑ x_1 ∈ range zM, zO s x x_1 * (ip (gem k)) ((tens ((Pr s).f x)) (con ((Pr s).f x_1) u))
    exact sc fun a _ => sc fun b _ => by rw [ip_comm (gem k), ip_tens, ip_tens, ip_comm]; /-> a : ℕ;  x✝¹ : a < zM;  b : ℕ;  x✝ : b < zM  ⊢ zO s a b * (ip (con (vl (orb b)) u)) (con (vl (orb a)) (gem k)) = zO s a b * (ip (con ((Pr s).f b) u)) (con ((Pr s).f a) (gem k)) -/ rfl
  have p k : fro zN (zpi s k) (fun i j => ip (tens (vl (eH s i)) (vl (eH s j))) (sw u)) =
      - fro zN (zpi s k) (fun i j => ip (tens (vl (eH s i)) (vl (eH s j))) u) - 2 * fro zM (fun a b => zpp s k a b / 2 + zpp s k b a / 2) ((Pr s).m u) := by
    have : fro zM (fun a b => zpp s k a b / 2 + zpp s k b a / 2) ((Pr s).m u) =
        fro zN (fun a b => if a < zM then if b < zM then zpp s k a b / 2 + zpp s k b a / 2 else 0 else 0) fun i j => ip (tens (vl (eH s i)) (vl (eH s j))) u := by
      simp only [fro, ite_mul, zero_mul, sum_ite_irrel, sum_const_zero, sum_lt (f_dim F).2.1]
      --> ⊢ ∑ x ∈ range zM, ∑ x_1 ∈ range zM, (zpp s k x x_1 / 2 + zpp s k x_1 x / 2) * (Pr s).m u x x_1 = ∑ i ∈ range zM, ∑ i_1 ∈ range zM, (zpp s k i i_1 / 2 + zpp s k i_1 i / 2) * (ip ((tens (vl (eH s i))) (vl (eH s i_1)))) u
      exact sc fun i a => sc fun j b => by rw [eH_orb F s a, eH_orb F s b]; /-> i : ℕ;  a : i < zM;  j : ℕ;  b : j < zM  ⊢ (zpp s k i j / 2 + zpp s k j i / 2) * (Pr s).m u i j = (zpp s k i j / 2 + zpp s k j i / 2) * (ip ((tens (vl (orb i))) (vl (orb j)))) u -/ rfl
    rw [this, fro, sum_comm]; simp only [fro, mul_sum, ← sum_neg_distrib, ← sum_sub_distrib, sw_adj, sw_tens, zpi]
    exact sc fun i _ => sc fun j _ => by split_ifs <;> ring
  have w : fro4 zM (zW1 s) (mm ((Pr s).m u)) = fro4 zM (zW0 s) (mm ((Pr s).m u)) + ∑ k ∈ range 2, fro zM (zBz s k) ((Pr s).m u) * z k := by
    unfold zW1; simp only [fro4_mm, fro_add, fro_sum, fro_smul]; /-> ⊢ fro zM (fun a b => fro zM (zW0 s a b) ((Pr s).m u)) ((Pr s).m u) + ∑ t ∈ range 2, fro zM (fun a b => zZ s t a b * fro zM (zBz s t) ((Pr s).m u)) ((Pr s).m u) = fro zM (fun a b => fro zM (zW0 s a b) ((Pr s).m u)) ((Pr s).m u) + … -/ simp only [mul_comm (zZ _ _ _ _), fro_smul, hz]
  have B k : fro zM (zBz s k) ((Pr s).m u) = 2 * (fro zM (fun a b => zpp s k a b / 2 + zpp s k b a / 2) ((Pr s).m u) + zlO s * fro zM (ex 4 (zC1 k)) ((Pr s).m u) -
      ∑ t ∈ range 4, (fro zM (ex t (zXC t k)) ((Pr s).m u) + zlO s * fro zM (ex (4 + t % 2) (zOXC t k)) ((Pr s).m u))) - ∑ n ∈ range 2, (zCC k n - ∑ t ∈ range 4, zCXC t k n) * z n - 2 * zNT s k * z k := by
    unfold zBz ex; simp only [fro_add, fro_sub, fro_sum, fro_smul, hz]
  have g k (h : k < 2) v : ip (gem k) (sw v) = ip (gem k) v := by rw [sw_adj, sw_gem F h]
  simp (disch := decide) only [Par.tl, Par.zz, l, zs, hz, w, B, p, sum_range_succ _ 1, sum_range_one, map_add, map_smul, smul_eq_mul, g] at c ⊢
  linarith only [c]
lemma cok {s} (hs : s < 2) : (cert s).Ok (Pr s) where
  ix := f_gi F
  G := f_G F s hs
  BJ a b c d := by simp only [cert, zBJ, zNJ, mul_sum]; /-> ⊢ ∑ k ∈ range 3, ∑ i ∈ range 3, zJ s k a b * (zNk (k + 1) (i + 1) / 2 * zJ s i c d) = ∑ x ∈ range 3, ∑ x_1 ∈ range 3, zNk (x + 1) (x_1 + 1) / 2 * zJ s x a b * zJ s x_1 c d -/ sums
  n0 := by have := (f_dim F).1; /-> this : 8 ≤ zM  ⊢ 0 < (cert s).n -/ exact (Nat.zero_le _).trans_lt (f_gi F 0 two_pos 0 (by omega) 0 (by omega))
  fi := f_fi F
  F := f_F F s hs
  tb := tail F hs
  b0 u V hV := by have := twobody F s hV 0; simp only [Pi.zero_apply, zero_mul, sum_const_zero, cert] at this ⊢; /-> this : fro4 zM (zW0 s) (mm ((Pr s).m u)) + 0 - fro zM (zCp s) ((Pr s).pq u) - fro zM (zCp s) ((Pr s).pq (sw u)) ≤ V + zq * (ip u) u  ⊢ 0 + 0 - zq * (ip u) u + fro4 zM (zW0 s) (mm ((Pr s).m u)) - fro zM (zCp s) ((Pr s).pq u) - fro zM (zCp s) ((Pr s).pq (sw u)) ≤ V -/ linarith
  b1 := pair1 F hs
  p0 e he m an := by
    --> ⊢ 0 ≤ fro4 (Pr s).M ((cert s).K (cert s).W0 e e) (mm m)
    refine (psd4 (f_p0 F s hs e he) fun a b => if b < a then m a b else 0).trans_eq ?_
    --> ⊢ fro4 zM (zKa s e) (mm fun a b => if b < a then m a b else 0) = …
    have k A : fro zM A m = fro zM (fun a b => A a b - A b a) fun a b => if b < a then m a b else 0 := by
      simp only [fro, sub_mul, sum_sub_distrib]; rw [sum_comm (f := fun a b => A b a * _)]; simp only [← sum_sub_distrib]
      --> ⊢ ∑ i ∈ range zM, ∑ j ∈ range zM, A i j * m i j = ∑ x ∈ range zM, ∑ x_1 ∈ range zM, ((A x x_1 * if x_1 < x then m x x_1 else 0) - A x x_1 * if x < x_1 then m x_1 x else 0)
      refine sc fun a _ => sc fun b _ => ?_
      --> a : ℕ;  x✝¹ : a < zM;  b : ℕ;  x✝ : b < zM
      --> ⊢ A a b * m a b = (A a b * if b < a then m a b else 0) - A a b * if a < b then m b a else 0
      rcases lt_trichotomy a b with h | rfl | h
      --> h : a < b
      · simp [h, h.not_gt, an a b]
      --> ⊢ A a a * m a a = (A a a * if a < a then m a a else 0) - A a a * if a < a then m a a else 0
      · simp [show m a a = 0 by linarith [an a a]]
      --> h : b < a
      · simp [h, h.not_gt]
    show _ = fro4 zM (zKK0 s e e) _
    --> ⊢ fro4 zM (zKa s e) (mm fun a b => if b < a then m a b else 0) = fro4 zM (zKK0 s e e) (mm m)
    rw [fro4_mm, fro4_mm, k]; refine sc fun a _ => sc fun b _ => ?_
    --> a : ℕ;  x✝¹ : a < zM;  b : ℕ;  x✝ : b < zM
    --> ⊢ (fun a b => fro zM (zKa s e a b) …) a b * (fun a b => if b < a then m a b else 0) a b = (fun a b => fro zM (zKK0 s e e a b) m - fro zM (zKK0 s e e b a) m) a b * (fun a b => if b < a then m a b else 0) a b
    by_cases h : b < a; swap; /-> h : ¬b < a -/ · simp [h]
    --> h : b < a
    dsimp only; rw [k, k, ← fro_sub]; congr 1; refine sc fun c _ => sc fun d _ => ?_
    --> c : ℕ;  x✝¹ : c < zM;  d : ℕ;  x✝ : d < zM
    --> ⊢ zKa s e a b c d * … c d = (fun a_1 b_1 => zKK0 s e e a b a_1 b_1 - zKK0 s e e a b b_1 a_1 - (zKK0 s e e b a a_1 b_1 - zKK0 s e e b a b_1 a_1)) c d * … c d
    by_cases h2 : d < c <;> simp [zKa, h, h2]
  p1 := psd4 (K := zKK1 s 0 1) (f_p1 F s hs)
  q := f_q F s hs
  sU e t a b := by simp only [cert, zUm, max_comm, min_comm]
  o := f_o F s hs
lemma E0_lt : E0 < zEu + nuclearRepulsion nuclei :=
  upper (A := zeA) (b := zeb) (c := zec) (H := zeH) (fun _ _ _ => by simp only [zeA, max_comm, min_comm]) (f_e1 F) (fun _ _ => rfl) (f_e2 F).1
lemma side {s} (hs : s < 2) : ∃ ε > 0, ∀ ψ, Sys.IsState ψ → Sys.energy ψ ≤ E0 + ε → zBnd s ≤ zlam s * autocorrelation sv ψ := by
  refine near (pok F s) (fun u χ c p n h => Par.lower (pok F s) (cok F hs) c p n (fun x y => congrArg (kr 3) (norm_sub_rev x y)) h) ?_
  --> ⊢ zBnd s < 5 * (Pr s).eps - (cert s).BD 0 0 - 10 * (Pr s).q - 3 * (cert s).mu 0 - 2 * (cert s).mu 1 - ((Pr s).N 0 0 + 5 * (Pr s).w 0) / 2 + nuclearRepulsion nuclei - E0
  have := E0_lt F
  --> this : E0 < zEu + nuclearRepulsion nuclei
  simp only [zBnd, cert, show kr 3 ‖(0 : Space)‖ = zw0 by simp [kr, zw0]]; /-> ⊢ 5 * zeps s - zBD s 0 0 - 10 * zq - 3 * zmu s 0 - 2 * zmu s 1 - (zNk 0 0 + 5 * zw0) / 2 - zEu < 5 * zeps s - zBD s 0 0 - 10 * zq - 3 * zmu s 0 - 2 * zmu s 1 - (zNk 0 0 + 5 * zw0) / 2 + nuclearRepulsion nuclei - E0 -/ linarith
lemma final {lo up : ℝ} (h : 0 < zlam 0 ∧ zlam 1 < 0 ∧ lo ≤ zBnd 0 / zlam 0 ∧ zBnd 1 / zlam 1 < up) : Claim lo ∧ ¬ Claim up := by
  obtain ⟨a, b, c, d⟩ := h
  --> a : 0 < zlam 0;  b : zlam 1 < 0;  c : lo ≤ zBnd 0 / zlam 0;  d : zBnd 1 / zlam 1 < up
  obtain ⟨ε, e, h⟩ := side F (s := 0) (by decide); obtain ⟨δ, f, k⟩ := side F (s := 1) (by decide)
  --> ε : ℝ;  e : ε > 0
  --> h : ∀ (ψ : (Fin 5 → Space) → ℝ), Sys.IsState ψ → Sys.energy ψ ≤ E0 + ε → zBnd 0 ≤ zlam 0 * autocorrelation sv ψ
  --> δ : ℝ;  f : δ > 0
  --> k : ∀ (ψ : (Fin 5 → Space) → ℝ), Sys.IsState ψ → Sys.energy ψ ≤ E0 + δ → zBnd 1 ≤ zlam 1 * autocorrelation sv ψ
  refine conclude ?_ d ⟨ε, e, fun ψ x y => c.trans ((div_le_iff₀' a).2 (h ψ x y))⟩ ⟨δ, f, fun ψ x y => (le_div_iff_of_neg' b).2 (k ψ x y)⟩
  --> ⊢ E0 < 0
  have : nuclearRepulsion nuclei ≤ 4 * 1 + 4 * 1 + 1 * 1 := by
    simp only [nuclearRepulsion, nuclei, List.map, List.sum_cons, List.sum_nil, add_zero]
    --> ⊢ 4 * 1 / ‖!₂[-1.017, -18e-3, 0] - !₂[1.865, 0.666, 0]‖ + 4 * 1 / ‖!₂[-1.017, -18e-3, 0] - !₂[2.204, -0.596, 0]‖ + 1 * 1 / ‖!₂[1.865, 0.666, 0] - !₂[2.204, -0.596, 0]‖ ≤ 4 * 1 + 4 * 1 + 1 * 1
    refine add_le_add (add_le_add ?_ ?_) ?_ <;> refine div_le_self (by norm_num) ((one_le_sq_iff₀ (norm_nonneg _)).1 ?_) <;> rw [nsq] <;> simp <;> norm_num
  linarith [E0_lt F, (f_e2 F).2]
end
end
end BH
theorem main : Facts → Claim (2.027345) ∧ ¬Claim (2.515156) :=
  fun F => BH.final F (BH.f_fin F)
```
